# Onsager's nematic liquid crystal: bounds proved in Lean

## Problem

I want a rigorous lower bound on the free energy per rod of a liquid crystal of long, thin hard rods, in Onsager's theory. If the rods' directions u have the density f(u) relative to the uniform distribution on the sphere, the part of the free energy that depends on f is, in units of kT, ⟨f ln f⟩ + (4c/π) ⟨⟨f(u) f(v) sin γ⟩⟩. Here γ is the angle between u and v, the brackets are uniform means over the sphere, and c is the number density times πL²D/4, for rods of length L and diameter D. I take c = 4.5, where the rods align. The functional isn't convex, and the bound must hold for every f, with no symmetry assumed. The known value, from my own numerical minimisation, is 4.1356755798.

## Result

The exact value is 4.135675579839574800095532562423228484231448984639660306845036466238730191576145… The proved lower and upper bounds agree to 20337 decimal places. The bounds differ by 5.1e-20339 of the upper one. The known value quoted above is only approximate.

## The claim in Lean 4

```lean
import Mathlib

open MeasureTheory

abbrev Space := EuclideanSpace ℝ (Fin 3)

/-- The number of rods per unit volume, times their second virial coefficient when they are isotropic. -/
noncomputable def concentration : ℝ := 4.5

/-- The mean of `f` over the unit vectors, taken as the directions of the points of a ball. -/
noncomputable def mean (f : Space → ℝ) : ℝ :=
  ⨍ r in Metric.ball (0 : Space) 1, f (‖r‖⁻¹ • r)

/-- The free energy per rod, if the rods' directions have the density `f`. The first term is the loss
of entropy from aligning them, and the second comes from the volume that one denies to another. -/
noncomputable def freeEnergy (f : Space → ℝ) : ℝ :=
  mean (fun u => f u * Real.log (f u)) + 4 * concentration / Real.pi *
    mean fun u => mean fun v => f u * f v * √(1 - inner ℝ u v ^ 2)

/-- Every distribution of directions has a free energy of at least `bound`. -/
def Claim (bound : ℝ) : Prop :=
  ∀ f : Space → ℝ, Continuous f → (∀ u, 0 < f u) → mean f = 1 → bound ≤ freeEnergy f
```

## Numerical facts

These assertions were checked in ball arithmetic. The proof assumes them, as the proposition `Facts` about exact real numbers, with their definitions in the namespace `Numerics`. A body of `...` stands for an array in the certificate.

```python
bits = 12271

# Part 1. The global argument. The data are short, and nothing here needs high precision.
lam = 4 * real(4.5) / pi
def sizes(k: Nat) -> Nat: ...
def consts(k: Nat) -> Real: ...
nb = sizes(0)
nc = sizes(1)
deg = sizes(2)
npoly = sizes(3)
root = sizes(4)
target = real(4.13625812530517578125)
off = consts(1)
eta = consts(2)
rmax = consts(3)

# Quadratic majorants of exp, one for each range of the largest value of a random variable.
def bn(k: Nat, j: Nat) -> Real: ...
def curve(x: Real) -> Real:
    return (exp(x) - 1 - x) / x ** 2
assert bn(0, 0) == 0 and 1 <= 0.07 * bn(nb, 0) and all(
    0 <= bn(k, 0) and bn(k, 1) < bn(k + 1, 0) and 0 <= bn(k, 3) and bn(k, 3) <= 1
    and exp(bn(k, 1)) * (1 - bn(k, 1) + bn(k, 1) ** 2 * curve(bn(k + 1, 0) - bn(k, 1))) <= exp(bn(k, 2)) * (1 + bn(k, 3) * 0.07 * bn(k, 0) ** 2 - bn(k, 2))
    and exp(bn(k, 1)) * curve(bn(k + 1, 0) - bn(k, 1)) <= exp(bn(k, 2)) * ((1.615 + (1 - bn(k, 3)) * 28 / 45) / 4)
    for k in range(nb))

# Cells in z = |cos(theta)|, and y = z^2.
def gz(i: Nat) -> Real: ...
def gy(i: Nat) -> Real:
    return gz(i) ** 2
def wt(i: Nat) -> Real:
    return gz(i + 1) - gz(i)
assert 0 < lam and gz(0) == 0 and gz(nc) == 1 and all(gz(i) < gz(i + 1) for i in range(nc))

# Polynomials in y. Number 0 fixes the axis, 1 shifts the features with m = 1, and 2 is the centre of the convex region.
# Kind 0 is the polynomial, 1 its potential under the kernel 1 - sin(gamma), and 2 and 3 are their derivatives.
def poly(j: Nat, n: Nat) -> Real: ...
@table(deg, deg)
def cheb(n: Nat, k: Nat) -> Real:
    return (-1) ** (n + k) * real(4) ** k * (choose(n + k, 2 * k) + choose(n + k - 1, 2 * k)) / 2 if k <= n else 0
@table(deg)
def catr(n: Nat) -> Real:
    return 1 if n == 0 else catr(n - 1) * (4 * real(n) - 2) / (real(n) + 1)
@table(2 * deg + 2)
def hil(m: Nat) -> Real:
    return 1 / (2 * real(m) + 1)
def kcr(n: Nat, k: Nat) -> Real:
    return catr(n) * (1 if k == 0 else -2 * catr(k - 1)) * ((2 * real(n - k) + 1) * (real(n - k) + 1) * catr(n - k)) if k <= n else 0
@table(deg, deg)
def tmat(n: Nat, k: Nat) -> Real:
    return (hil(n) if k == 0 else 0) - pi / 4 * (kcr(n, k) / real(16) ** n)
@table(npoly, deg)
def dens(j: Nat, k: Nat) -> Real:
    return sum(poly(j, n) * cheb(n, k) for n in range(deg))
@table(npoly, deg)
def pot(j: Nat, k: Nat) -> Real:
    return sum(dens(j, n) * tmat(n, k) for n in range(deg))
@table(npoly, 4, deg)
def coef(j: Nat, s: Nat, k: Nat) -> Real:
    return dens(j, k) if s == 0 else pot(j, k) if s == 1 else (real(k) + 1) * (dens(j, k + 1) if s == 2 else pot(j, k + 1)) if k + 1 < deg else 0
@table(npoly, 4, deg)
def dcoef(j: Nat, s: Nat, k: Nat) -> Real:
    return (real(k) + 1) * coef(j, s, k + 1) if k + 1 < deg else 0
@table(npoly, 4, 2 * deg)
def sqc(j: Nat, s: Nat, m: Nat) -> Real:
    return sum(dcoef(j, s, k) * dcoef(j, s, m - k) if k <= m and m - k < deg else 0 for k in range(deg)) / (real(m) + 1)
def evalc(n: Nat, j: Nat, s: Nat, y: Real) -> Real:
    return 0 if n == 0 else coef(j, s, deg - n) + y * evalc(n - 1, j, s, y)
def evals(n: Nat, j: Nat, s: Nat, y: Real) -> Real:
    return 0 if n == 0 else sqc(j, s, 2 * deg - n) + y * evals(n - 1, j, s, y)
# On cell i, the polynomial is within rad of mid.
def mid(j: Nat, s: Nat, i: Nat) -> Real:
    return (evalc(deg, j, s, gy(i)) + evalc(deg, j, s, gy(i + 1))) / 2
def rad(j: Nat, s: Nat, i: Nat) -> Real:
    return sqrt((gy(i + 1) - gy(i)) * (gy(i + 1) * evals(2 * deg, j, s, gy(i + 1)) - gy(i) * evals(2 * deg, j, s, gy(i)))) / 2
def ip(j: Nat, s: Nat, jj: Nat, ss: Nat, e: Nat) -> Real:
    return sum(coef(j, s, k) * sum(coef(jj, ss, m) * hil(k + m + e) for m in range(deg)) for k in range(deg))
@table(nc)
def low(i: Nat) -> Real:
    return mid(0, 0, i) - rad(0, 0, i) - off
assert all(mid(0, 0, i) + rad(0, 0, i) - off <= sqrt(1 - gy(i + 1)) for i in range(nc))

# The kernel on a regular 24-gon about the axis, and the stiffness that its entropy must overcome.
@table(576)
def cs(k: Nat) -> Real:
    return cos(2 * pi * k / 24)
def chord(i: Nat, d: Nat) -> Real:
    return gy(i) + (1 - gy(i)) * cs(d)
@table(nc, 24)
def alo(i: Nat, d: Nat) -> Real:
    return sqrt((1 - chord(i + 1, d)) * (1 + chord(i, d)))
@table(nc, 24)
def ahi(i: Nat, d: Nat) -> Real:
    return sqrt((1 - chord(i, d)) * (1 + chord(i + 1, d)))
def prad(a: Real, ra: Real, b: Real, rb: Real) -> Real:
    return abs(a) * rb + abs(b) * ra + ra * rb
norm1 = (ip(1, 2, 1, 3, 1) - ip(1, 2, 1, 3, 2)) / 2
@table(nc)
def red(i: Nat) -> Real:
    y = (gy(i) + gy(i + 1)) / 2
    dy = (gy(i + 1) - gy(i)) / 2
    b = mid(0, 2, i)
    rb = rad(0, 2, i)
    t = 2 * mid(1, 3, i) - norm1 * b
    return y * (1 - y) * b * t - prad(y * (1 - y) * b, prad(y * (1 - y), prad(y, dy, 1 - y, dy), b, rb), t, 2 * rad(1, 3, i) + abs(norm1) * rb)
def eig(i: Nat, m: Nat) -> Real:
    return -sum(min(alo(i, d) * cs(m * d), ahi(i, d) * cs(m * d)) for d in range(24)) / 24 - (red(i) / 2 if m == 1 or m == 23 else 0)
def topeig(i: Nat, m: Nat) -> Real:
    return 0 if m == 0 else max(topeig(i, m - 1), eig(i, m))
def stiff(i: Nat) -> Real:
    s = topeig(i, 23)
    return 0.28 * max(sum(ahi(i, d) for d in range(24)) / 24 - red(i), s / 0.45) + 1.615 * s
@table(nc)
def ringn(i: Nat) -> Real:
    return 1 - sum(alo(i, d) for d in range(24)) / 24
norm2 = ip(2, 0, 2, 1, 0)
# The four functions whose means the boxes bound.
@table(nc, 4)
def psi(i: Nat, j: Nat) -> Real:
    return stiff(i) if j == 0 else ringn(i) - 2 * (mid(2, 1, i) - rad(2, 1, i)) + norm2 if j == 1 else (1 - gy(i)) / (1 - gy(i) + consts(4)) if j == 2 else 1

# The tree of boxes. A node is a leaf with its own bound (0), a split (1), or part of the convex region (2).
def node(n: Nat, k: Nat) -> Nat: ...
def lo(n: Nat, j: Nat) -> Real: ...
def hi(n: Nat, j: Nat) -> Real: ...
def field(n: Nat, j: Nat) -> Real: ...
def cover(n: Nat, j: Nat) -> Real: ...
def par(n: Nat, k: Nat) -> Real: ...
def leafBound(n: Nat) -> Real:
    j = node(n, 1)
    lm = par(n, 0)
    kappa = par(n, 1)
    x0 = par(n, 2)
    aa = ip(j, 0, j, 1, 0)
    ab = ip(j, 0, j + 1, 1, 0)
    bb = ip(j + 1, 0, j + 1, 1, 0)
    @table(nc)
    def tm(i: Nat) -> Real:
        return mid(j, 1, i)
    @table(nc)
    def tr(i: Nat) -> Real:
        return rad(j, 1, i)
    def h(i: Nat) -> Real:
        return 2 * lm * (tm(i) + tr(i)) - (lam - lm) * low(i) + sum(psi(i, k) * field(n, k) for k in range(4))
    @table(nc)
    def g(i: Nat) -> Real:
        return exp(h(i))
    def dx(i: Nat) -> Real:
        return psi(i, 2) - x0
    def r0(i: Nat) -> Real:
        return ringn(i) - 2 * (tm(i) - tr(i)) + aa
    @table(nc)
    def r(i: Nat) -> Real:
        return r0(i) - 2 * dx(i) * (mid(j + 1, 1, i) - ab) + 2 * abs(dx(i)) * rad(j + 1, 1, i) + dx(i) ** 2 * bb
    rf = sum(max(lo(n, k) * cover(n, k), hi(n, k) * cover(n, k)) for k in range(4))
    far = max(hi(n, 2) - x0, x0 - lo(n, 2)) * sqrt(bb)
    err = (sum(wt(i) * ((abs(g(i) - mid(j, 0, i)) + rad(j, 0, i)) * sqrt(r0(i))) for i in range(nc))
           + abs(1 - sum(coef(j, 0, k) * hil(k) for k in range(deg))) * sqrt(aa) + abs(sum(wt(i) * (g(i) * dx(i)) for i in range(nc))) * sqrt(bb))
    room = kappa - kappa ** 2 * (rf / 6 + sum(wt(i) * (g(i) * r(i)) for i in range(nc)) / 3) - lm
    value = (sum(min(lo(n, k) * field(n, k), hi(n, k) * field(n, k)) for k in range(4)) + 1 - sum(wt(i) * g(i) for i in range(nc))
             + lm * (1 + aa) - (kappa * err / 2 + lm * far) ** 2 / room - lm * far ** 2)
    return value if 0 <= kappa and 0 < room and all(r(i) <= sum(psi(i, k) * cover(n, k) for k in range(4)) for i in range(nc)) else target - 1
assert all(lo(root, j) <= psi(i, j) and psi(i, j) <= hi(root, j) for i in range(nc) for j in range(4))
assert all(
    (node(n, 0) == 0 and 0 <= par(n, 0) and par(n, 0) <= lam and par(n, 0) * hi(n, 0) <= 1 and target <= leafBound(n))
    or (node(n, 0) == 1 and node(n, 1) < n and node(n, 2) < n and lo(node(n, 2), node(n, 3)) <= hi(node(n, 1), node(n, 3))
        and all(lo(node(n, 1), j) <= lo(n, j) and hi(n, j) <= hi(node(n, 2), j)
                and (j == node(n, 3) or (hi(n, j) <= hi(node(n, 1), j) and lo(node(n, 2), j) <= lo(n, j))) for j in range(4)))
    or (node(n, 0) == 2 and sizes(5) == 1 and lam * hi(n, 0) <= 1 and lam * hi(n, 1) <= 0.49)
    for n in range(root + 1))
# Every function within eta of the centre is in the convex region.
assert sizes(5) != 1 or (eta <= 1 and all(psi(i, 1) <= rmax for i in range(nc))
    and sum(wt(i) * (abs(mid(2, 0, i)) + rad(2, 0, i)) for i in range(nc)) <= 2
    and lam * (sum(wt(i) * ((abs(mid(2, 0, i)) + rad(2, 0, i)) * psi(i, 1)) for i in range(nc)) + eta * rmax) <= 0.49)

# Part 2. Expanding the certificate into a table of words. The proof doesn't depend on how this is done.
# A long number is a sum of exact chunks, each worth 2^3840 times the last.
def bisect(x: Real, n: Nat, a: Nat, b: Nat) -> Nat:
    return a if n == 0 else bisect(x, n - 1, a if x < a + b else a + b, b // 2)
def floorw(x: Real) -> Nat:
    return bisect(x, 60, 0, 576460752303423488)
def digits(y: Real, n: Nat, a: Real) -> Real:
    x = y * 1152921504606846976
    d = 0 if n == 0 else floorw(x)
    return a if n == 0 else digits(x - d, n - 1, a * 1152921504606846976 + d)
@table(1200)
def wordp(n: Nat) -> Real:
    return real(1152921504606846976) ** n
@table(1200)
def wordm(n: Nat) -> Real:
    return 1 / wordp(n)
def rnd(x: Real, n: Nat) -> Real:
    return 0 if abs(x) < 0.5 else digits((x + 0.5) * wordm(n) + 0.5, n, 0) - wordp(n) * 0.5
def gap(a: Nat, b: Nat) -> Nat:
    return a - b + (b - a)
def halve(x: Real, h: Real, i: Nat, n: Nat) -> Real:
    return h if i % 2 == 1 else x - h * wordp(n)
# Left out here: 83 repetitive lines, which define stream, text0, text1, text2, text3, text4, text5, text6, text7, text8, text9, text10 and more.

@table(1302)
def textAll(i: Nat) -> Real:
    j = i // 32
    return (((((text0(i % 32) if j<1 else text1(i % 32)) if j<2 else (text2(i % 32) if j<3 else (text3(i % 32) if j<4 else text4(i % 32)))) if j<5 else ((text5(i % 32) if j<6 else text6(i % 32)) if j<7 else (text7(i % 32) if j<8 else (text8(i % 32) if j<9 else text9(i % 32))))) if j<10 else (((text10(i % 32) if j<11 else text11(i % 32)) if j<12 else (text12(i % 32) if j<13 else (text13(i % 32) if j<14 else text14(i % 32)))) if j<15 else ((text15(i % 32) if j<16 else text16(i % 32)) if j<17 else (text17(i % 32) if j<18 else (text18(i % 32) if j<19 else text19(i % 32)))))) if j<20 else ((((text20(i % 32) if j<21 else text21(i % 32)) if j<22 else (text22(i % 32) if j<23 else (text23(i % 32) if j<24 else text24(i % 32)))) if j<25 else ((text25(i % 32) if j<26 else text26(i % 32)) if j<27 else (text27(i % 32) if j<28 else (text28(i % 32) if j<29 else text29(i % 32))))) if j<30 else (((text30(i % 32) if j<31 else text31(i % 32)) if j<32 else (text32(i % 32) if j<33 else (text33(i % 32) if j<34 else text34(i % 32)))) if j<35 else ((text35(i % 32) if j<36 else (text36(i % 32) if j<37 else text37(i % 32))) if j<38 else (text38(i % 32) if j<39 else (text39(i % 32) if j<40 else text40(i % 32)))))))
@table(1302, 13)
def textTop(i: Nat, j: Nat) -> Real:
    return digits(textAll(i) * wordm(192), 192 - 16 * j, 0)
@table(249984)
def textWord(i: Nat) -> Nat:
    x = textTop(i // 192, i % 192 // 16) - textTop(i // 192, i % 192 // 16 + 1) * wordp(16)
    return floorw(x * wordm(i % 16) - digits(x * wordm(16), 15 - i % 16, 0) * wordp(1))
def half(i: Nat) -> Nat:
    return ((stream(30 * i // 32) + stream(30 * i // 32 + 1) * 4294967296) // 2 ** (30 * i % 32) if i < 5319207 else textWord((i - 5319207) // 2) // 1073741824 ** ((i - 5319207) % 2)) % 1073741824
def lengths(k: Nat) -> Nat: ...
@table(10379)
def offset(k: Nat) -> Nat:
    return 0 if k == 0 else offset(k - 1) + lengths(k - 1)
def digit(k: Nat, j: Nat) -> Real:
    return real(half(offset(k) + j)) - (536870912 if j + 1 == lengths(k) else 0) if j < lengths(k) else 0
@table(385, 385)
def binom(i: Nat, j: Nat) -> Real:
    return choose(2 * i, i + j) / (2 if j == 0 else 1)
@table(10379, 9)
def pas0(k: Nat, c: Nat) -> Real:
    h = k * 3378 // 1024
    return sum(digit(k, 128 * c + i - h // 30) * 1073741824 ** (i % 2) * wordp(i // 2) if h // 30 <= 128 * c + i else 0 for i in range(128)) * 2 ** (h % 30)
@table(11195, 10)
def raw1(k: Nat, c: Nat) -> Real:
    return sum(binom(384, j) * (pas0(gap(k, j), c + 0) + pas0(k + j, c + 0)) if k + j < 10379 else binom(384, j) * pas0(gap(k, j), c + 0) if gap(k, j) < 10379 else 0 for j in range(385)) if c + 0 < 9 and 1270 + k * 3112 // 1024 < (c + 1) * 3840 + 800 else 0
@table(11195, 10)
def pas1Up(k: Nat, c: Nat) -> Real:
    return rnd(raw1(k, c) * wordm(64), 14)
@table(11195, 10)
def pas1(k: Nat, c: Nat) -> Real:
    return raw1(k, c) - pas1Up(k, c) * wordp(64) + (0 if c == 0 else pas1Up(k, c - 1))
# Left out here: 558 repetitive lines, which define raw2, pas2Up, pas2, raw3, pas3Up, pas3, raw4, pas4Up, pas4, raw5, pas5Up, pas5 and more.

@table(64, 384, 12)
def head(t: Nat, j: Nat, c: Nat) -> Real:
    return (((((((pas0(j, c) if j < 10379 and c < 9 else 0) if t<1 else (pas1(j, c) if j < 11195 and c < 10 else 0)) if t<2 else ((pas2(j, c) if j < 11022 and c < 10 else 0) if t<3 else (pas3(j, c) if j < 10849 and c < 10 else 0))) if t<4 else (((pas4(j, c) if j < 10676 and c < 9 else 0) if t<5 else (pas5(j, c) if j < 10503 and c < 9 else 0)) if t<6 else ((pas6(j, c) if j < 10330 and c < 10 else 0) if t<7 else (pas7(j, c) if j < 10156 and c < 9 else 0)))) if t<8 else ((((pas8(j, c) if j < 9983 and c < 9 else 0) if t<9 else (pas9(j, c) if j < 9810 and c < 9 else 0)) if t<10 else ((pas10(j, c) i … (3097 more characters)
@table(24576, 12)
def outA(k: Nat, c: Nat) -> Real:
    return 2 * sum(binom(k % 384, j) * head(k // 384, j, c) for j in range(k % 384 + 1))
@table(24576, 12)
def outBUp(k: Nat, c: Nat) -> Real:
    return rnd(outA(k, c) * wordm(64), 14)
def outB(k: Nat, c: Nat) -> Real:
    return outA(k, c) - outBUp(k, c) * wordp(64) + (0 if c == 0 else outBUp(k, c - 1))
@table(24576, 12)
def outC(k: Nat, c: Nat) -> Real:
    return outB(k, c) * (real(99) ** (k % 384) * real(1024) ** (384 - k % 384))
@table(24576, 12)
def outDUp(k: Nat, c: Nat) -> Real:
    return rnd(outC(k, c) * wordm(64), 65)
@table(24576, 12)
def outD(k: Nat, c: Nat) -> Real:
    return outC(k, c) - outDUp(k, c) * wordp(64) + (0 if c == 0 else outDUp(k, c - 1))
stride = real(99) ** 384
@table(64, 65, 2)
def geo(t: Nat, c: Nat, e: Nat) -> Real:
    x = (1 if c == 0 else 0) if t == 0 else geo(t - 1, c, 0) * stride + (0 if c == 0 else geo(t, c - 1, 1))
    return halve(x, rnd(x * wordm(64), 64), e, 64)
def firstChunk(t: Nat) -> Nat:
    return ((((((0 if t<1 else 0) if t<2 else (0 if t<3 else 0)) if t<4 else ((1 if t<5 else 1) if t<6 else (1 if t<7 else 2))) if t<8 else (((2 if t<9 else 2) if t<10 else (3 if t<11 else 3)) if t<12 else ((3 if t<13 else 4) if t<14 else (4 if t<15 else 4)))) if t<16 else ((((5 if t<17 else 5) if t<18 else (5 if t<19 else 6)) if t<20 else ((6 if t<21 else 6) if t<22 else (7 if t<23 else 7))) if t<24 else (((7 if t<25 else 8) if t<26 else (8 if t<27 else 8)) if t<28 else ((9 if t<29 else 9) if t<30 else (9 if t<31 else 10))))) if t<32 else (((((10 if t<33 else 10) if t<34 else (11 if t<35 else 11)) if t<36 else ((11 if t<37 else 12) if t<38 else (12 if t<39 else 12))) if t<40 else (((13 if t<41 else 13) if t<42 else (13 if t<43 else 14)) if t<44 else ((14 if t<45 else 14) if t<46 else (15 if t<47 else 15)))) if t<48 else ((((15 if t<49 else 16) if t<50 else (16 if t<51 else 16)) if t<52 else ((17 if t<53 else 17) if t<54 else (17 if t<55 else 18))) if t<56 else (((18 if t<57 else 19) if t<58 else (19 if t<59 else 19)) if t<60 else ((20 if t<61 else 20) if t<62 else (20 if t<63 else 21))))))
@table(24576, 11)
def outE(k: Nat, c: Nat) -> Real:
    t = k // 384
    f = firstChunk(t) + 1
    return sum(outD(k, a) * geo(t, c + t - (a + f), 0) if a + f <= c + t and c <= a + f else 0 for a in range(12))
@table(24576, 11)
def outFUp(k: Nat, c: Nat) -> Real:
    return rnd(outE(k, c) * wordm(64), 65)
def outF(k: Nat, c: Nat) -> Real:
    return outE(k, c) - outFUp(k, c) * wordp(64) + (0 if c == 0 else outFUp(k, c - 1))
@table(24576, 11)
def outGUp(k: Nat, c: Nat) -> Real:
    return rnd(outF(k, c) * wordm(64), 1)
def outG(k: Nat, c: Nat) -> Real:
    return outF(k, c) - outGUp(k, c) * wordp(64) + (0 if c == 0 else outGUp(k, c - 1))
@table(24577, 9)
def outH(n: Nat, c: Nat) -> Real:
    return (real(2) ** 3158 if c == 8 else 0) - 2 * sum(outG(k + 1, c + 2) for k in range(24575)) if n == 0 else outG(n, c + 2) if n < 24576 else 0
@table(24577, 9)
def gamUp(k: Nat, c: Nat) -> Real:
    return rnd(outH(k, c) * wordm(64), 1)
@table(24577, 9)
def gam(k: Nat, c: Nat) -> Real:
    return outH(k, c) - gamUp(k, c) * wordp(64) + (0 if c == 0 else gamUp(k, c - 1))
@table(24577, 9)
def denBack(k: Nat, c: Nat) -> Real:
    return 0 if k == 0 else denBack(k - 1, c) + (2 * (24576 - k) + 1) * (gam(24576 - k, c) + gam(24577 - k, c))
@table(65536)
def twocos(h: Nat) -> Real:
    return 0 if h < 2 else sqrt(2 + twocos(h // 2)) if h % 2 == 0 else -twocos(h - 1)
@table(32768)
def secant(h: Nat) -> Real:
    return 0 if h == 0 else 1 / (2 * twocos(2 * h))
@table(32768)
def denAll(i: Nat) -> Real:
    return sum(denBack(24576 - i, c) * wordp(64 * c) for c in range(9))
@table(32768)
def denAt1(i: Nat) -> Real:
    j = i % 16384
    b = i // 32768 * 32768
    return denAll(b + j) + twocos(2 + i // 16384) * denAll(b + 16384 + j) - (0 if j == 0 else denAll(b + 32768 - j))
def denAt2(i: Nat) -> Real:
    j = i % 8192
    b = i // 16384 * 16384
    return denAt1(b + j) + twocos(4 + i // 8192) * denAt1(b + 8192 + j) - (0 if j == 0 else denAt1(b + 16384 - j))
# Left out here: 59 repetitive lines, which define denAt3, denAt4, denAt5, denAt6, denAt7, denAt8, denAt9, denAt10, denAt11, denAt12, denAt13, denAt14 and more.

@table(127, 128)
def nodep(e: Nat, i: Nat) -> Real:
    return (real(e) - 63) ** i
@table(128, 128)
def master(e: Nat, i: Nat) -> Real:
    return (1 if i == 0 else 0) if e == 0 else (0 if i == 0 else master(e - 1, i - 1)) - nodep(e - 1, 1) * master(e - 1, i)
@table(128, 127)
def lagrange(i: Nat, e: Nat) -> Real:
    return (-1) ** e * prod(real(126 - j) for j in range(e)) / prod(real(j + 1) for j in range(e)) * sum(master(127, i + 1 + j) * nodep(e, j) for j in range(127 - i))
toomScale = prod(real(j + 1) for j in range(126))
def reach(c: Nat) -> Nat:
    return min(384, (33975 - c * 3840) * 1024 // 90758 + 1)
@table(127, 9, 768)
def denToom(e: Nat, c: Nat, j: Nat) -> Real:
    return sum(denBack(24576 - gap(64 * j + i, 24576), c) * nodep(e, i) for i in range(64)) if gap(j, 384) <= reach(c) else 0
@table(32768)
def res0(i: Nat) -> Real:
    return sum(gam(min(i, 24576), c) * wordp(64 * c) for c in range(9)) * real(2) ** 33878
@table(32768)
def res0At1(i: Nat) -> Real:
    j = i % 16384
    b = i // 32768 * 32768
    return res0(b + j) + twocos(2 + i // 16384) * res0(b + 16384 + j) - (0 if j == 0 else res0(b + 32768 - j))
def res0At2(i: Nat) -> Real:
    j = i % 8192
    b = i // 16384 * 16384
    return res0At1(b + j) + twocos(4 + i // 8192) * res0At1(b + 8192 + j) - (0 if j == 0 else res0At1(b + 16384 - j))
# Left out here: 59 repetitive lines, which define res0At3, res0At4, res0At5, res0At6, res0At7, res0At8, res0At9, res0At10, res0At11, res0At12, res0At13, res0At14 and more.

@table(32768)
def ratio0(i: Nat) -> Real:
    return res0At15(i) / denAt15(i)
@table(32768)
def quo0At14(i: Nat) -> Real:
    j = i % 2
    b = i - j
    d = gap(j, 1)
    return ((ratio0(b + j) + ratio0(b + 1 + j)) * 0.5 if j < 1 else 0) + (0 if j == 0 else (ratio0(b + d) - ratio0(b + 1 + d)) * secant(16384 + i // 2))
def quo0At13(i: Nat) -> Real:
    j = i % 4
    b = i - j
    d = gap(j, 2)
    return ((quo0At14(b + j) + quo0At14(b + 2 + j)) * 0.5 if j < 2 else 0) + (0 if j == 0 else (quo0At14(b + d) - quo0At14(b + 2 + d)) * secant(8192 + i // 4))
# Left out here: 72 repetitive lines, which define quo0At12, quo0At11, quo0At10, quo0At9, quo0At8, quo0At7, quo0At6, quo0At5, quo0At4, quo0At3, quo0At2, quo0At1 and more.

@table(24577)
def quo0Chunk2(n: Nat) -> Real:
    return rnd(quo0At0(n) * wordm(512), 65) if n < 24576 else 0
@table(24577)
def quo0Chunk1(n: Nat) -> Real:
    return rnd((quo0At0(n) * wordm(512) - quo0Chunk2(n)) * wordp(64), 65) if n < 24576 else 0
@table(24577)
def quo0Chunk0(n: Nat) -> Real:
    return rnd(((quo0At0(n) * wordm(512) - quo0Chunk2(n)) * wordp(64) - quo0Chunk1(n)) * wordp(64), 65) if n < 24576 else 0
def quo0(n: Nat, c: Nat) -> Real:
    return (quo0Chunk0(n) if c<1 else (quo0Chunk1(n) if c<2 else quo0Chunk2(n)))
@table(127, 3, 768)
def quoToom0(e: Nat, c: Nat, j: Nat) -> Real:
    return sum(quo0(min(24576, gap(64 * j + i, 24576)), c) * nodep(e, i) for i in range(64)) if gap(j, 384) <= reach(c + 6) else 0
def pair0(e: Nat, n: Nat, a: Nat, b: Nat) -> Real:
    j = max(384 - reach(a), n + 384 - reach(b + 6))
    return sum(denToom(e, a, j + i) * quoToom0(e, b, n + 767 - (j + i)) for i in range(min(384 + reach(a), n + 384 + reach(b + 6)) - j))
@table(127, 10, 385)
def toom0(e: Nat, c: Nat, n: Nat) -> Real:
    return sum(pair0(e, n, c + 7 - (b + 6), b) if b + 6 <= c + 7 and c + 7 < b + 15 else 0 for b in range(3))
def col0(n: Nat, c: Nat) -> Real:
    return (gam(n, c + 7 - 8) * toomScale * real(2) ** 3158 if 8 <= c + 7 and c + 7 < 17 else 0) - sum(lagrange(n % 64, e) * toom0(e, c, n // 64 + 1) + lagrange(n % 64 + 64, e) * toom0(e, c, n // 64) for e in range(127))
@table(32768)
def res1(i: Nat) -> Real:
    return sum(col0(i, 9 - c) * wordp(64 * (9 - c)) for c in range(10)) * wordp(448) / toomScale if i < 24576 else 0
# Left out here: 171 repetitive lines, which define res1At1, res1At2, res1At3, res1At4, res1At5, res1At6, res1At7, res1At8, res1At9, res1At10, res1At11, res1At12 and more.

@table(127, 10, 385)
def toom1(e: Nat, c: Nat, n: Nat) -> Real:
    return toom0(e, c, n) + sum(pair1(e, n, c + 7 - (b + 3), b) if b + 3 <= c + 7 and c + 7 < b + 12 else 0 for b in range(3))
# Left out here: 170 repetitive lines, which define col1, res2, res2At1, res2At2, res2At3, res2At4, res2At5, res2At6, res2At7, res2At8, res2At9, res2At10 and more.

def quo(n: Nat, c: Nat) -> Real:
    r = c // 3
    return (quo2(n, c % 3) if r<1 else (quo1(n, c % 3) if r<2 else quo0(n, c % 3)))
# Left out here: 2 repetitive lines, which define lit.

def centre(k: Nat) -> Real:
    return coef(2, 0, k) * real(2) ** 1200 / real(4) ** k
@table(442854)
def chunk(i: Nat) -> Real:
    n = i // 9
    c = i % 9
    return (-1) ** (n % 2) * (gam(n, c) - gam(n + 1, c) if n < 24576 else quo(n - 24576, c) - quo(n - 24575, c)) if n < 49152 else 0 if 0 < c else centre(n - 49152) if n < 49179 else lit(n - 49179)
@table(442854)
def pieceUp32(i: Nat) -> Real:
    return rnd(chunk(i) * wordm(32), 32 + 1)
def piece32(i: Nat) -> Real:
    return halve(chunk(i // 2), pieceUp32(i // 2), i, 32)
@table(885708)
def pieceUp16(i: Nat) -> Real:
    return rnd(piece32(i) * wordm(16), 16 + i % 2)
def piece16(i: Nat) -> Real:
    return halve(piece32(i // 2), pieceUp16(i // 2), i, 16)
@table(1771416)
def pieceUp8(i: Nat) -> Real:
    return rnd(piece16(i) * wordm(8), 8 + i % 2)
def piece8(i: Nat) -> Real:
    return halve(piece16(i // 2), pieceUp8(i // 2), i, 8)
@table(3542832)
def pieceUp4(i: Nat) -> Real:
    return rnd(piece8(i) * wordm(4), 4 + i % 2)
def piece4(i: Nat) -> Real:
    return halve(piece8(i // 2), pieceUp4(i // 2), i, 4)
def balanced(i: Nat) -> Nat:
    x = piece4(i // 4) * wordm(i % 4)
    return 2305843009213693952 if abs(x) < 0.5 else bisect(x - (0 if i % 4 == 3 else rnd(x * wordm(1), 4 - i % 4)) * 1152921504606846976 + 0.5 + 2305843009213693952, 62, 0, 2305843009213693952)
@table(28047420)
def loose(i: Nat) -> Nat:
    return balanced(i // 570 * 576 + i % 570) if i % 570 < 576 else 2305843009213693952
@table(28047420)
def carried(i: Nat) -> Nat:
    return loose(i) + 2305843009213693948 + (4 if i == 0 else 4 if i % 570 == 0 else carried(i - 1) // 1152921504606846976)
@table(28047420)
def limb(i: Nat) -> Nat:
    return carried(i) % 1152921504606846976
def used(n: Nat, j: Nat) -> Nat:
    return 0 if j == 0 else used(n, j - 1) if loose(n * 570 + j - 1) == 2305843009213693952 else j
@table(49206)
def blocks(n: Nat) -> Nat:
    return min(used(n, 570) // 10, 56)
def minus(n: Nat) -> Nat:
    return limb(n * 570 + 569) % 2

# Part 3. Six exact integers, computed modulo many primes. A residue x stands for x / 2^60.
nn = 24576
mm = 98304
dg = 27
prec = 33878
cprec = 1200
width = 570
cn = 9
cd = 2
nu = 9
nt = 18
nprimes = 6094
def primeGap(q: Nat) -> Nat: ...
def generator(q: Nat) -> Nat: ...
@table(nprimes + 1)
def pk(q: Nat) -> Nat:
    return (1073741823 if q == 0 else pk(q - 1)) - 3 * primeGap(q)
def mont(a: Nat, b: Nat, k: Nat) -> Nat:
    x = a % 1073741824 * (b % 1073741824)
    y = a // 1073741824 * (b % 1073741824) + a % 1073741824 * (b // 1073741824) + (x // 1073741824 + 1 + (1073741824 - x % 1073741824) * k)
    return a // 1073741824 * (b // 1073741824) + (y // 1073741824 + 1 + (1073741824 - y % 1073741824) * k)
def mul(a: Nat, b: Nat, k: Nat) -> Nat:
    return mont(a, b, k) % (1073741824 * k + 1)
def power(x: Nat, a: Nat, e: Nat, k: Nat) -> Nat:
    return x if e == 0 else power(x if e % 2 == 0 else mul(x, a, k), mul(a, a, k), e // 2, k)
def doubled(x: Nat, n: Nat, p: Nat) -> Nat:
    return x if n == 0 else doubled(2 * x % p, n - 1, p)
def rising(a: Nat, x: Nat, d: Nat, n: Nat, k: Nat) -> Nat:
    return a % (1073741824 * k + 1) if n == 0 else rising(mont(a, x, k), x + d, d, n - 1, k)
def horner(n: Nat, s: Nat, t: Nat, kk: Nat, w: Nat, a: Nat, b: Nat) -> Nat:
    k = kk % 1073741824
    i = s % 1099511627776
    j = t % 1099511627776
    u0 = limb(i + 0)
    v0 = limb(j + 0)
    u1 = limb(i + 1)
    v1 = limb(j + 1)
    u2 = limb(i + 2)
    v2 = limb(j + 2)
    u3 = limb(i + 3)
    v3 = limb(j + 3)
    u4 = limb(i + 4)
    v4 = limb(j + 4)
    ux0 = a + u0
    uy0 = ux0 // 1073741824 + 1 + (1073741824 - ux0 % 1073741824) * k
    uz0 = uy0 // 1073741824 + 1 + (1073741824 - uy0 % 1073741824) * k
    vx0 = b + v0
    vy0 = vx0 // 1073741824 + 1 + (1073741824 - vx0 % 1073741824) * k
    vz0 = vy0 // 1073741824 + 1 + (1073741824 - vy0 % 1073741824) * k
    ux1 = uz0 + u1
    uy1 = ux1 // 1073741824 + 1 + (1073741824 - ux1 % 1073741824) * k
    uz1 = uy1 // 1073741824 + 1 + (1073741824 - uy1 % 1073741824) * k
    vx1 = vz0 + v1
    vy1 = vx1 // 1073741824 + 1 + (1073741824 - vx1 % 1073741824) * k
    vz1 = vy1 // 1073741824 + 1 + (1073741824 - vy1 % 1073741824) * k
    ux2 = uz1 + u2
    uy2 = ux2 // 1073741824 + 1 + (1073741824 - ux2 % 1073741824) * k
    uz2 = uy2 // 1073741824 + 1 + (1073741824 - uy2 % 1073741824) * k
    vx2 = vz1 + v2
    vy2 = vx2 // 1073741824 + 1 + (1073741824 - vx2 % 1073741824) * k
    vz2 = vy2 // 1073741824 + 1 + (1073741824 - vy2 % 1073741824) * k
    ux3 = uz2 + u3
    uy3 = ux3 // 1073741824 + 1 + (1073741824 - ux3 % 1073741824) * k
    uz3 = uy3 // 1073741824 + 1 + (1073741824 - uy3 % 1073741824) * k
    vx3 = vz2 + v3
    vy3 = vx3 // 1073741824 + 1 + (1073741824 - vx3 % 1073741824) * k
    vz3 = vy3 // 1073741824 + 1 + (1073741824 - vy3 % 1073741824) * k
    ux4 = uz3 + u4
    uy4 = ux4 // 1073741824 + 1 + (1073741824 - ux4 % 1073741824) * k
    uz4 = uy4 // 1073741824 + 1 + (1073741824 - uy4 % 1073741824) * k
    vx4 = vz3 + v4
    vy4 = vx4 // 1073741824 + 1 + (1073741824 - vx4 % 1073741824) * k
    vz4 = vy4 // 1073741824 + 1 + (1073741824 - vy4 % 1073741824) * k
    return uz4 + mul(vz4, w, k) if n == 0 else horner(n - 1, i + 5, j + 5, k, w, uz4, vz4)
def factor(n: Nat, d: Nat, fuel: Nat) -> Nat:
    return n if fuel == 0 else d if n % d == 0 else factor(n, d + 2, fuel - 1)
def strip(n: Nat, d: Nat, fuel: Nat) -> Nat:
    return n if fuel == 0 else strip(n // d if n % d == 0 else n, d, fuel - 1)
@table(3 * nn)
def lf(j: Nat) -> Nat:
    d = factor(2 * j + 1, 3, 300)
    return d if strip(2 * j + 1, d, 14) == 1 else 1
def rowValue(n: Nat) -> Real:
    return sum(real(limb(n * width + j)) * real(1152921504606846976) ** j for j in range(10 * blocks(n) + 10)) - real(minus(n)) * real(1152921504606846976) ** (10 * blocks(n) + 10)
assert dg == deg and 0 < dg and dg <= nn and mm == 4 * nn and 0 < cd and sizes(5) == 1 and all(minus(n) <= 1 and 10 * blocks(n) + 10 <= width for n in range(2 * nn))
assert all(prod(lf(j) if (2 * n + 1) % (2 * j + 1) == 0 else 1 for j in range(n + 1)) == 2 * n + 1 for n in range(3 * nn))
assert all(rowValue(2 * nn + k) == centre(k) for k in range(deg)) and all(rowValue(2 * nn + deg + j) == lit(j) for j in range(nu + nt))
assert all(pk(q + 1) < pk(q) and pk(q) < 1073741824 and mm < pk(q) for q in range(nprimes))
def commonBlock(n: Nat, j: Nat, x: Nat, rr: Nat, k: Nat) -> Nat:
    return x if n == 0 else commonBlock(n - 1, j, x if lf(j + (n - 1)) == 1 else mul(x, mul(lf(j + (n - 1)), rr, k), k), rr, k)
def common(n: Nat, x: Nat, rr: Nat, k: Nat) -> Nat:
    return commonBlock(n, 0, x, rr, k) if n < 256 else common(n - 256, commonBlock(256, n - 256, x, rr, k), rr, k)
@table(nprimes)
def packed(q: Nat) -> Real:
    k = pk(q)
    p = 1073741824 * k + 1
    rr = doubled(1, 120, p)
    def nat(i: Nat) -> Nat:
        return mul(i, rr, k)
    one = nat(1)
    zeta = power(one, nat(generator(q)), (p - 1) // mm, k)
    @table(256)
    def twLow(i: Nat) -> Nat:
        return power(one, zeta, i, k)
    @table(384)
    def twHigh(i: Nat) -> Nat:
        return power(one, zeta, 256 * i, k)
    @table(98304)
    def tw(i: Nat) -> Nat:
        return mul(twLow(i % 256), twHigh(i // 256), k)
    quarter = tw(24576)
    third = tw(32768)
    @table(256)
    def twoLow(i: Nat) -> Nat:
        return power(one, nat(2), i, k)
    @table(577)
    def twoHigh(i: Nat) -> Nat:
        return power(one, nat(2), 256 * i, k)
    def two(i: Nat) -> Nat:
        return mul(twoLow(i % 256), twoHigh(i // 256), k)
    invM = power(one, nat(mm), p - 2, k)
    invF = power(one, two(2 * nn), p - 2, k)
    @table(65536)
    def up15(i: Nat) -> Nat:
        return rising(one, 4 * i + 1, 1, 4, k) if i < 32768 else rising(one, 16 * (i - 32768) + 2, 4, 4, k)
    @table(32768)
    def up14(i: Nat) -> Nat:
        return mul(up15(2 * i), up15(2 * i + 1), k)
    @table(16384)
    def up13(i: Nat) -> Nat:
        return mul(up14(2 * i), up14(2 * i + 1), k)
    @table(8192)
    def up12(i: Nat) -> Nat:
        return mul(up13(2 * i), up13(2 * i + 1), k)
    @table(4096)
    def up11(i: Nat) -> Nat:
        return mul(up12(2 * i), up12(2 * i + 1), k)
    … (33 more lines like those above)
    @table(2)
    def pre0(i: Nat) -> Nat:
        return one
    @table(2)
    def post0(i: Nat) -> Nat:
        return power(one, up0(i), p - 2, k)
    @table(4)
    def pre1(i: Nat) -> Nat:
        return pre0(i // 2) if i % 2 == 0 else mul(pre0(i // 2), up1(i - 1), k)
    @table(4)
    def post1(i: Nat) -> Nat:
        return mul(post0(i // 2), up1(i + 1), k) if i % 2 == 0 else post0(i // 2)
    @table(8)
    def pre2(i: Nat) -> Nat:
        return pre1(i // 2) if i % 2 == 0 else mul(pre1(i // 2), up2(i - 1), k)
    @table(8)
    def post2(i: Nat) -> Nat:
        return mul(post1(i // 2), up2(i + 1), k) if i % 2 == 0 else post1(i // 2)
    @table(16)
    def pre3(i: Nat) -> Nat:
        return pre2(i // 2) if i % 2 == 0 else mul(pre2(i // 2), up3(i - 1), k)
    @table(16)
    def post3(i: Nat) -> Nat:
        return mul(post2(i // 2), up3(i + 1), k) if i % 2 == 0 else post2(i // 2)
    @table(32)
    def pre4(i: Nat) -> Nat:
        return pre3(i // 2) if i % 2 == 0 else mul(pre3(i // 2), up4(i - 1), k)
    … (69 more lines like those above)
    @table(73729)
    def fa(i: Nat) -> Nat:
        return rising(pre15(i // 4), i // 4 * 4 + 1, 1, i % 4, k)
    @table(98305)
    def fi(i: Nat) -> Nat:
        return rising(post15(i // 4), i + 1, 1, 4 - i % 4, k)
    @table(98305)
    def da(i: Nat) -> Nat:
        return rising(pre15(32768 + i // 4), i // 4 * 16 + 2, 4, i % 4, k)
    @table(98305)
    def cb(i: Nat) -> Nat:
        return mul(da(i), fi(i), k)
    @table(24576)
    def ct(i: Nat) -> Nat:
        return mul(mul(da(i), fi(i + 1), k), 1, k)
    @table(73728)
    def iv(i: Nat) -> Nat:
        return mul(mont(da(i), rising(post15(32768 + (i + 1) // 4), 4 * i + 6, 4, 4 - (i + 1) % 4, k), k), 2, k)
    @table(57)
    def shift(i: Nat) -> Nat:
        return power(one, nat(2), 300 * (i + 1), k)
    @table(49206)
    def row(i: Nat) -> Nat:
        n = blocks(i)
        w = shift(n)
        return mul(mont(horner(n, i * width, i * width + 5 * (n + 1), k, w, 0, 0) + (p - mul(minus(i), w, k)), w, k), rr, k)
    def ka(i: Nat) -> Nat:
        return mul(fa(i), invM, k)
    @table(49152)
    def kb(i: Nat) -> Nat:
        return mul(fi(2 * nn - 1 - i), p - invM if (2 * nn - 1 - i) % 2 == 1 else invM, k)
    def kd(i: Nat) -> Nat:
        return 2 * kb(nn + i)
    @table(98304)
    def Fka0(i: Nat) -> Nat:
        return ka(i) % p if i < 3 * nn else 0
    @table(98304)
    def Fka1(i: Nat) -> Nat:
        j = i // 24576 % 1 * 98304 + i % 24576
        d = i // 24576
        x0 = Fka0(j + 0 * 24576)
        x1 = Fka0(j + 1 * 24576)
        x2 = Fka0(j + 2 * 24576)
        x3 = Fka0(j + 3 * 24576)
        return (x0 + x1 + x2 + x3 if d == 0 else mont(x0 + x2 + (p - x1) + (p - x3) if d == 2 else x0 + (p - x2) + mont(x1 + (p - x3) if d == 1 else x3 + (p - x1), quarter, k), tw(1 * d * (i % 24576)), k)) % p
    @table(98304)
    def Fka2(i: Nat) -> Nat:
        j = i // 6144 % 4 * 24576 + i % 6144
        d = i // 24576
        x0 = Fka1(j + 0 * 6144)
        x1 = Fka1(j + 1 * 6144)
        x2 = Fka1(j + 2 * 6144)
        x3 = Fka1(j + 3 * 6144)
        return (x0 + x1 + x2 + x3 if d == 0 else mont(x0 + x2 + (p - x1) + (p - x3) if d == 2 else x0 + (p - x2) + mont(x1 + (p - x3) if d == 1 else x3 + (p - x1), quarter, k), tw(4 * d * (i % 6144)), k)) % p
    @table(98304)
    def Fka3(i: Nat) -> Nat:
        j = i // 1536 % 16 * 6144 + i % 1536
        d = i // 24576
        x0 = Fka2(j + 0 * 1536)
        x1 = Fka2(j + 1 * 1536)
        x2 = Fka2(j + 2 * 1536)
        x3 = Fka2(j + 3 * 1536)
        return (x0 + x1 + x2 + x3 if d == 0 else mont(x0 + x2 + (p - x1) + (p - x3) if d == 2 else x0 + (p - x2) + mont(x1 + (p - x3) if d == 1 else x3 + (p - x1), quarter, k), tw(16 * d * (i % 1536)), k)) % p
    @table(98304)
    def Fka4(i: Nat) -> Nat:
        j = i // 384 % 64 * 1536 + i % 384
        … (38 more lines like those above)
        x1 = Fka7(j + 1 * 3)
        return (x0 + x1 if d == 0 else mont(x0 + (p - x1), tw(16384 * d * (i % 3)), k)) % p
    @table(98304)
    def Fka(i: Nat) -> Nat:
        j = i // 1 % 32768 * 3 + i % 1
        d = i // 32768
        x0 = Fka8(j + 0 * 1)
        x1 = Fka8(j + 1 * 1)
        x2 = Fka8(j + 2 * 1)
        return (x0 + x1 + x2 if d == 0 else x0 + (p - x2) + mont(x1 + (p - x2), third, k) if d == 1 else x0 + (p - x1) + mont(x2 + (p - x1), third, k)) % p
    @table(98304)
    def Fkb0(i: Nat) -> Nat:
        return mul(kb(i % 49152), tw(1 * (i // 49152 * (i % 49152))), k) if i % 49152 < 2 * nn else 0
    @table(98304)
    def Fkb1(i: Nat) -> Nat:
        j = i // 12288 % 2 * 49152 + i % 12288
        d = i // 24576
        x0 = Fkb0(j + 0 * 12288)
        x1 = Fkb0(j + 1 * 12288)
        x2 = Fkb0(j + 2 * 12288)
        x3 = Fkb0(j + 3 * 12288)
        return (x0 + x1 + x2 + x3 if d == 0 else mont(x0 + x2 + (p - x1) + (p - x3) if d == 2 else x0 + (p - x2) + mont(x1 + (p - x3) if d == 1 else x3 + (p - x1), quarter, k), tw(2 * d * (i % 12288)), k)) % p
    @table(98304)
    def Fkb2(i: Nat) -> Nat:
        j = i // 3072 % 8 * 12288 + i % 3072
        d = i // 24576
        x0 = Fkb1(j + 0 * 3072)
        … (49 more lines like those above)
    @table(98304)
    def Fkb(i: Nat) -> Nat:
        j = i // 1 % 32768 * 3 + i % 1
        d = i // 32768
        x0 = Fkb7(j + 0 * 1)
        x1 = Fkb7(j + 1 * 1)
        x2 = Fkb7(j + 2 * 1)
        return (x0 + x1 + x2 if d == 0 else x0 + (p - x2) + mont(x1 + (p - x2), third, k) if d == 1 else x0 + (p - x1) + mont(x2 + (p - x1), third, k)) % p
    @table(49152)
    def Fkd0(i: Nat) -> Nat:
        return mul(kd(i % 24576), tw(2 * (i // 24576 * (i % 24576))), k) if i % 24576 < nn else 0
    @table(49152)
    def Fkd1(i: Nat) -> Nat:
        j = i // 6144 % 2 * 24576 + i % 6144
        d = i // 12288
        x0 = Fkd0(j + 0 * 6144)
        x1 = Fkd0(j + 1 * 6144)
        x2 = Fkd0(j + 2 * 6144)
        x3 = Fkd0(j + 3 * 6144)
        return (x0 + x1 + x2 + x3 if d == 0 else mont(x0 + x2 + (p - x1) + (p - x3) if d == 2 else x0 + (p - x2) + mont(x1 + (p - x3) if d == 1 else x3 + (p - x1), quarter, k), tw(4 * d * (i % 6144)), k)) % p
    @table(49152)
    def Fkd2(i: Nat) -> Nat:
        j = i // 1536 % 8 * 6144 + i % 1536
        d = i // 12288
        x0 = Fkd1(j + 0 * 1536)
        … (45 more lines like those above)
        x1 = Fkd6(j + 1 * 3)
        return (x0 + x1 if d == 0 else mont(x0 + (p - x1), tw(16384 * d * (i % 3)), k)) % p
    @table(49152)
    def Fkd(i: Nat) -> Nat:
        j = i // 1 % 16384 * 3 + i % 1
        d = i // 16384
        x0 = Fkd7(j + 0 * 1)
        x1 = Fkd7(j + 1 * 1)
        x2 = Fkd7(j + 2 * 1)
        return (x0 + x1 + x2 if d == 0 else x0 + (p - x2) + mont(x1 + (p - x2), third, k) if d == 1 else x0 + (p - x1) + mont(x2 + (p - x1), third, k)) % p
    def au(i: Nat) -> Nat:
        return mul(row(0 + i), fi(i), k)
    @table(98304)
    def Fau0(i: Nat) -> Nat:
        return mul(au(i % 24576), tw(1 * (i // 24576 * (i % 24576))), k) if i % 24576 < nn else 0
    @table(98304)
    def Fau1(i: Nat) -> Nat:
        j = i // 6144 % 4 * 24576 + i % 6144
        d = i // 24576
        x0 = Fau0(j + 0 * 6144)
        x1 = Fau0(j + 1 * 6144)
        x2 = Fau0(j + 2 * 6144)
        x3 = Fau0(j + 3 * 6144)
        return (x0 + x1 + x2 + x3 if d == 0 else mont(x0 + x2 + (p - x1) + (p - x3) if d == 2 else x0 + (p - x2) + mont(x1 + (p - x3) if d == 1 else x3 + (p - x1), quarter, k), tw(4 * d * (i % 6144)), k)) % p
    @table(98304)
    def Fau2(i: Nat) -> Nat:
        j = i // 1536 % 16 * 6144 + i % 1536
        d = i // 24576
        x0 = Fau1(j + 0 * 1536)
        … (45 more lines like those above)
        x1 = Fau6(j + 1 * 3)
        return (x0 + x1 if d == 0 else mont(x0 + (p - x1), tw(16384 * d * (i % 3)), k)) % p
    def Fau(i: Nat) -> Nat:
        j = i // 1 % 32768 * 3 + i % 1
        d = i // 32768
        x0 = Fau7(j + 0 * 1)
        x1 = Fau7(j + 1 * 1)
        x2 = Fau7(j + 2 * 1)
        return (x0 + x1 + x2 if d == 0 else x0 + (p - x2) + mont(x1 + (p - x2), third, k) if d == 1 else x0 + (p - x1) + mont(x2 + (p - x1), third, k)) % p
    def CauIn(i: Nat) -> Nat:
        return mont(Fau(i), Fka((mm - i) % (mm)), k)
    @table(98304)
    def Cau0(i: Nat) -> Nat:
        return CauIn(i) % p if i < mm else 0
    @table(98304)
    def Cau1(i: Nat) -> Nat:
        j = i // 24576 % 1 * 98304 + i % 24576
        d = i // 24576
        x0 = Cau0(j + 0 * 24576)
        x1 = Cau0(j + 1 * 24576)
        x2 = Cau0(j + 2 * 24576)
        x3 = Cau0(j + 3 * 24576)
        return (x0 + x1 + x2 + x3 if d == 0 else mont(x0 + x2 + (p - x1) + (p - x3) if d == 2 else x0 + (p - x2) + mont(x1 + (p - x3) if d == 1 else x3 + (p - x1), quarter, k), tw(1 * d * (i % 24576)), k)) % p
    @table(98304)
    def Cau2(i: Nat) -> Nat:
        j = i // 6144 % 4 * 24576 + i % 6144
        d = i // 24576
        x0 = Cau1(j + 0 * 6144)
        … (54 more lines like those above)
        return (x0 + x1 if d == 0 else mont(x0 + (p - x1), tw(16384 * d * (i % 3)), k)) % p
    def Cau(i: Nat) -> Nat:
        j = i // 1 % 32768 * 3 + i % 1
        d = i // 32768
        x0 = Cau8(j + 0 * 1)
        x1 = Cau8(j + 1 * 1)
        x2 = Cau8(j + 2 * 1)
        return (x0 + x1 + x2 if d == 0 else x0 + (p - x2) + mont(x1 + (p - x2), third, k) if d == 1 else x0 + (p - x1) + mont(x2 + (p - x1), third, k)) % p
    def av(i: Nat) -> Nat:
        return mul(mont(mont(Cau(i), fi(i), k), fi(i), k), two(i), k)
    @table(98304)
    def Fav0(i: Nat) -> Nat:
        return mul(av(i % 49152), tw(1 * (i // 49152 * (i % 49152))), k) if i % 49152 < 2 * nn else 0
    @table(98304)
    def Fav1(i: Nat) -> Nat:
        j = i // 12288 % 2 * 49152 + i % 12288
        d = i // 24576
        x0 = Fav0(j + 0 * 12288)
        x1 = Fav0(j + 1 * 12288)
        x2 = Fav0(j + 2 * 12288)
        x3 = Fav0(j + 3 * 12288)
        return (x0 + x1 + x2 + x3 if d == 0 else mont(x0 + x2 + (p - x1) + (p - x3) if d == 2 else x0 + (p - x2) + mont(x1 + (p - x3) if d == 1 else x3 + (p - x1), quarter, k), tw(2 * d * (i % 12288)), k)) % p
    @table(98304)
    def Fav2(i: Nat) -> Nat:
        j = i // 3072 % 8 * 12288 + i % 3072
        d = i // 24576
        x0 = Fav1(j + 0 * 3072)
        … (48 more lines like those above)
        return (x0 + x1 + x2 + x3 if d == 0 else mont(x0 + x2 + (p - x1) + (p - x3) if d == 2 else x0 + (p - x2) + mont(x1 + (p - x3) if d == 1 else x3 + (p - x1), quarter, k), tw(8192 * d * (i % 3)), k)) % p
    def Fav(i: Nat) -> Nat:
        j = i // 1 % 32768 * 3 + i % 1
        d = i // 32768
        x0 = Fav7(j + 0 * 1)
        x1 = Fav7(j + 1 * 1)
        x2 = Fav7(j + 2 * 1)
        return (x0 + x1 + x2 if d == 0 else x0 + (p - x2) + mont(x1 + (p - x2), third, k) if d == 1 else x0 + (p - x1) + mont(x2 + (p - x1), third, k)) % p
    def CavIn(i: Nat) -> Nat:
        return mont(Fav(i), Fkb((mm - i) % (mm)), k)
    @table(98304)
    def Cav0(i: Nat) -> Nat:
        return CavIn(i) % p if i < mm else 0
    @table(98304)
    def Cav1(i: Nat) -> Nat:
        j = i // 24576 % 1 * 98304 + i % 24576
        d = i // 24576
        x0 = Cav0(j + 0 * 24576)
        x1 = Cav0(j + 1 * 24576)
        x2 = Cav0(j + 2 * 24576)
        x3 = Cav0(j + 3 * 24576)
        return (x0 + x1 + x2 + x3 if d == 0 else mont(x0 + x2 + (p - x1) + (p - x3) if d == 2 else x0 + (p - x2) + mont(x1 + (p - x3) if d == 1 else x3 + (p - x1), quarter, k), tw(1 * d * (i % 24576)), k)) % p
    @table(98304)
    def Cav2(i: Nat) -> Nat:
        j = i // 6144 % 4 * 24576 + i % 6144
        d = i // 24576
        x0 = Cav1(j + 0 * 6144)
        … (54 more lines like those above)
        return (x0 + x1 if d == 0 else mont(x0 + (p - x1), tw(16384 * d * (i % 3)), k)) % p
    def Cav(i: Nat) -> Nat:
        j = i // 1 % 32768 * 3 + i % 1
        d = i // 32768
        x0 = Cav8(j + 0 * 1)
        x1 = Cav8(j + 1 * 1)
        x2 = Cav8(j + 2 * 1)
        return (x0 + x1 + x2 if d == 0 else x0 + (p - x2) + mont(x1 + (p - x2), third, k) if d == 1 else x0 + (p - x1) + mont(x2 + (p - x1), third, k)) % p
    def aw(i: Nat) -> Nat:
        return mul(mont(Cav(2 * nn - 1 - 2 * i), fa(2 * i), k), fi(i), k)
    @table(49152)
    def Faw0(i: Nat) -> Nat:
        return mul(aw(i % 24576), tw(2 * (i // 24576 * (i % 24576))), k) if i % 24576 < nn else 0
    @table(49152)
    def Faw1(i: Nat) -> Nat:
        j = i // 6144 % 2 * 24576 + i % 6144
        d = i // 12288
        x0 = Faw0(j + 0 * 6144)
        x1 = Faw0(j + 1 * 6144)
        x2 = Faw0(j + 2 * 6144)
        x3 = Faw0(j + 3 * 6144)
        return (x0 + x1 + x2 + x3 if d == 0 else mont(x0 + x2 + (p - x1) + (p - x3) if d == 2 else x0 + (p - x2) + mont(x1 + (p - x3) if d == 1 else x3 + (p - x1), quarter, k), tw(4 * d * (i % 6144)), k)) % p
    @table(49152)
    def Faw2(i: Nat) -> Nat:
        j = i // 1536 % 8 * 6144 + i % 1536
        d = i // 12288
        x0 = Faw1(j + 0 * 1536)
        … (46 more lines like those above)
        return (x0 + x1 if d == 0 else mont(x0 + (p - x1), tw(16384 * d * (i % 3)), k)) % p
    def Faw(i: Nat) -> Nat:
        j = i // 1 % 16384 * 3 + i % 1
        d = i // 16384
        x0 = Faw7(j + 0 * 1)
        x1 = Faw7(j + 1 * 1)
        x2 = Faw7(j + 2 * 1)
        return (x0 + x1 + x2 if d == 0 else x0 + (p - x2) + mont(x1 + (p - x2), third, k) if d == 1 else x0 + (p - x1) + mont(x2 + (p - x1), third, k)) % p
    def CawIn(i: Nat) -> Nat:
        return mont(Faw(i), Fkd((2 * nn - i) % (2 * nn)), k)
    @table(49152)
    def Caw0(i: Nat) -> Nat:
        return CawIn(i) % p if i < 2 * nn else 0
    @table(49152)
    def Caw1(i: Nat) -> Nat:
        j = i // 12288 % 1 * 49152 + i % 12288
        d = i // 12288
        x0 = Caw0(j + 0 * 12288)
        x1 = Caw0(j + 1 * 12288)
        x2 = Caw0(j + 2 * 12288)
        x3 = Caw0(j + 3 * 12288)
        return (x0 + x1 + x2 + x3 if d == 0 else mont(x0 + x2 + (p - x1) + (p - x3) if d == 2 else x0 + (p - x2) + mont(x1 + (p - x3) if d == 1 else x3 + (p - x1), quarter, k), tw(2 * d * (i % 12288)), k)) % p
    @table(49152)
    def Caw2(i: Nat) -> Nat:
        j = i // 3072 % 4 * 12288 + i % 3072
        d = i // 12288
        x0 = Caw1(j + 0 * 3072)
        … (48 more lines like those above)
        return (x0 + x1 + x2 + x3 if d == 0 else mont(x0 + x2 + (p - x1) + (p - x3) if d == 2 else x0 + (p - x2) + mont(x1 + (p - x3) if d == 1 else x3 + (p - x1), quarter, k), tw(8192 * d * (i % 3)), k)) % p
    def Caw(i: Nat) -> Nat:
        j = i // 1 % 16384 * 3 + i % 1
        d = i // 16384
        x0 = Caw7(j + 0 * 1)
        x1 = Caw7(j + 1 * 1)
        x2 = Caw7(j + 2 * 1)
        return (x0 + x1 + x2 if d == 0 else x0 + (p - x2) + mont(x1 + (p - x2), third, k) if d == 1 else x0 + (p - x1) + mont(x2 + (p - x1), third, k)) % p
    @table(24577)
    def az(i: Nat) -> Nat:
        return mul(mont(mont(Caw(nn - 1 - i), fa(i), k), two(2 * nn - 2 * i), k), p - invF if i % 2 == 1 else invF, k) if i < nn else 0
    def bu(i: Nat) -> Nat:
        return mul(row(nn + i), fi(i), k)
    @table(98304)
    def Fbu0(i: Nat) -> Nat:
        return mul(bu(i % 24576), tw(1 * (i // 24576 * (i % 24576))), k) if i % 24576 < nn else 0
    @table(98304)
    def Fbu1(i: Nat) -> Nat:
        j = i // 6144 % 4 * 24576 + i % 6144
        d = i // 24576
        x0 = Fbu0(j + 0 * 6144)
        x1 = Fbu0(j + 1 * 6144)
        x2 = Fbu0(j + 2 * 6144)
        x3 = Fbu0(j + 3 * 6144)
        return (x0 + x1 + x2 + x3 if d == 0 else mont(x0 + x2 + (p - x1) + (p - x3) if d == 2 else x0 + (p - x2) + mont(x1 + (p - x3) if d == 1 else x3 + (p - x1), quarter, k), tw(4 * d * (i % 6144)), k)) % p
    @table(98304)
    def Fbu2(i: Nat) -> Nat:
        j = i // 1536 % 16 * 6144 + i % 1536
        d = i // 24576
        x0 = Fbu1(j + 0 * 1536)
        … (46 more lines like those above)
        return (x0 + x1 if d == 0 else mont(x0 + (p - x1), tw(16384 * d * (i % 3)), k)) % p
    def Fbu(i: Nat) -> Nat:
        j = i // 1 % 32768 * 3 + i % 1
        d = i // 32768
        x0 = Fbu7(j + 0 * 1)
        x1 = Fbu7(j + 1 * 1)
        x2 = Fbu7(j + 2 * 1)
        return (x0 + x1 + x2 if d == 0 else x0 + (p - x2) + mont(x1 + (p - x2), third, k) if d == 1 else x0 + (p - x1) + mont(x2 + (p - x1), third, k)) % p
    def CbuIn(i: Nat) -> Nat:
        return mont(Fbu(i), Fka((mm - i) % (mm)), k)
    @table(98304)
    def Cbu0(i: Nat) -> Nat:
        return CbuIn(i) % p if i < mm else 0
    @table(98304)
    def Cbu1(i: Nat) -> Nat:
        j = i // 24576 % 1 * 98304 + i % 24576
        d = i // 24576
        x0 = Cbu0(j + 0 * 24576)
        x1 = Cbu0(j + 1 * 24576)
        x2 = Cbu0(j + 2 * 24576)
        x3 = Cbu0(j + 3 * 24576)
        return (x0 + x1 + x2 + x3 if d == 0 else mont(x0 + x2 + (p - x1) + (p - x3) if d == 2 else x0 + (p - x2) + mont(x1 + (p - x3) if d == 1 else x3 + (p - x1), quarter, k), tw(1 * d * (i % 24576)), k)) % p
    @table(98304)
    def Cbu2(i: Nat) -> Nat:
        j = i // 6144 % 4 * 24576 + i % 6144
        d = i // 24576
        x0 = Cbu1(j + 0 * 6144)
        … (54 more lines like those above)
        return (x0 + x1 if d == 0 else mont(x0 + (p - x1), tw(16384 * d * (i % 3)), k)) % p
    def Cbu(i: Nat) -> Nat:
        j = i // 1 % 32768 * 3 + i % 1
        d = i // 32768
        x0 = Cbu8(j + 0 * 1)
        x1 = Cbu8(j + 1 * 1)
        x2 = Cbu8(j + 2 * 1)
        return (x0 + x1 + x2 if d == 0 else x0 + (p - x2) + mont(x1 + (p - x2), third, k) if d == 1 else x0 + (p - x1) + mont(x2 + (p - x1), third, k)) % p
    def bv(i: Nat) -> Nat:
        return mul(mont(mont(Cbu(i), fi(i), k), fi(i), k), two(i), k)
    @table(98304)
    def Fbv0(i: Nat) -> Nat:
        return mul(bv(i % 49152), tw(1 * (i // 49152 * (i % 49152))), k) if i % 49152 < 2 * nn else 0
    @table(98304)
    def Fbv1(i: Nat) -> Nat:
        j = i // 12288 % 2 * 49152 + i % 12288
        d = i // 24576
        x0 = Fbv0(j + 0 * 12288)
        x1 = Fbv0(j + 1 * 12288)
        x2 = Fbv0(j + 2 * 12288)
        x3 = Fbv0(j + 3 * 12288)
        return (x0 + x1 + x2 + x3 if d == 0 else mont(x0 + x2 + (p - x1) + (p - x3) if d == 2 else x0 + (p - x2) + mont(x1 + (p - x3) if d == 1 else x3 + (p - x1), quarter, k), tw(2 * d * (i % 12288)), k)) % p
    @table(98304)
    def Fbv2(i: Nat) -> Nat:
        j = i // 3072 % 8 * 12288 + i % 3072
        d = i // 24576
        x0 = Fbv1(j + 0 * 3072)
        … (48 more lines like those above)
        return (x0 + x1 + x2 + x3 if d == 0 else mont(x0 + x2 + (p - x1) + (p - x3) if d == 2 else x0 + (p - x2) + mont(x1 + (p - x3) if d == 1 else x3 + (p - x1), quarter, k), tw(8192 * d * (i % 3)), k)) % p
    def Fbv(i: Nat) -> Nat:
        j = i // 1 % 32768 * 3 + i % 1
        d = i // 32768
        x0 = Fbv7(j + 0 * 1)
        x1 = Fbv7(j + 1 * 1)
        x2 = Fbv7(j + 2 * 1)
        return (x0 + x1 + x2 if d == 0 else x0 + (p - x2) + mont(x1 + (p - x2), third, k) if d == 1 else x0 + (p - x1) + mont(x2 + (p - x1), third, k)) % p
    def CbvIn(i: Nat) -> Nat:
        return mont(Fbv(i), Fkb((mm - i) % (mm)), k)
    @table(98304)
    def Cbv0(i: Nat) -> Nat:
        return CbvIn(i) % p if i < mm else 0
    @table(98304)
    def Cbv1(i: Nat) -> Nat:
        j = i // 24576 % 1 * 98304 + i % 24576
        d = i // 24576
        x0 = Cbv0(j + 0 * 24576)
        x1 = Cbv0(j + 1 * 24576)
        x2 = Cbv0(j + 2 * 24576)
        x3 = Cbv0(j + 3 * 24576)
        return (x0 + x1 + x2 + x3 if d == 0 else mont(x0 + x2 + (p - x1) + (p - x3) if d == 2 else x0 + (p - x2) + mont(x1 + (p - x3) if d == 1 else x3 + (p - x1), quarter, k), tw(1 * d * (i % 24576)), k)) % p
    @table(98304)
    def Cbv2(i: Nat) -> Nat:
        j = i // 6144 % 4 * 24576 + i % 6144
        d = i // 24576
        x0 = Cbv1(j + 0 * 6144)
        … (54 more lines like those above)
        return (x0 + x1 if d == 0 else mont(x0 + (p - x1), tw(16384 * d * (i % 3)), k)) % p
    def Cbv(i: Nat) -> Nat:
        j = i // 1 % 32768 * 3 + i % 1
        d = i // 32768
        x0 = Cbv8(j + 0 * 1)
        x1 = Cbv8(j + 1 * 1)
        x2 = Cbv8(j + 2 * 1)
        return (x0 + x1 + x2 if d == 0 else x0 + (p - x2) + mont(x1 + (p - x2), third, k) if d == 1 else x0 + (p - x1) + mont(x2 + (p - x1), third, k)) % p
    def bw(i: Nat) -> Nat:
        return mul(mont(Cbv(2 * nn - 1 - 2 * i), fa(2 * i), k), fi(i), k)
    @table(49152)
    def Fbw0(i: Nat) -> Nat:
        return mul(bw(i % 24576), tw(2 * (i // 24576 * (i % 24576))), k) if i % 24576 < nn else 0
    @table(49152)
    def Fbw1(i: Nat) -> Nat:
        j = i // 6144 % 2 * 24576 + i % 6144
        d = i // 12288
        x0 = Fbw0(j + 0 * 6144)
        x1 = Fbw0(j + 1 * 6144)
        x2 = Fbw0(j + 2 * 6144)
        x3 = Fbw0(j + 3 * 6144)
        return (x0 + x1 + x2 + x3 if d == 0 else mont(x0 + x2 + (p - x1) + (p - x3) if d == 2 else x0 + (p - x2) + mont(x1 + (p - x3) if d == 1 else x3 + (p - x1), quarter, k), tw(4 * d * (i % 6144)), k)) % p
    @table(49152)
    def Fbw2(i: Nat) -> Nat:
        j = i // 1536 % 8 * 6144 + i % 1536
        d = i // 12288
        x0 = Fbw1(j + 0 * 1536)
        … (46 more lines like those above)
        return (x0 + x1 if d == 0 else mont(x0 + (p - x1), tw(16384 * d * (i % 3)), k)) % p
    def Fbw(i: Nat) -> Nat:
        j = i // 1 % 16384 * 3 + i % 1
        d = i // 16384
        x0 = Fbw7(j + 0 * 1)
        x1 = Fbw7(j + 1 * 1)
        x2 = Fbw7(j + 2 * 1)
        return (x0 + x1 + x2 if d == 0 else x0 + (p - x2) + mont(x1 + (p - x2), third, k) if d == 1 else x0 + (p - x1) + mont(x2 + (p - x1), third, k)) % p
    def CbwIn(i: Nat) -> Nat:
        return mont(Fbw(i), Fkd((2 * nn - i) % (2 * nn)), k)
    @table(49152)
    def Cbw0(i: Nat) -> Nat:
        return CbwIn(i) % p if i < 2 * nn else 0
    @table(49152)
    def Cbw1(i: Nat) -> Nat:
        j = i // 12288 % 1 * 49152 + i % 12288
        d = i // 12288
        x0 = Cbw0(j + 0 * 12288)
        x1 = Cbw0(j + 1 * 12288)
        x2 = Cbw0(j + 2 * 12288)
        x3 = Cbw0(j + 3 * 12288)
        return (x0 + x1 + x2 + x3 if d == 0 else mont(x0 + x2 + (p - x1) + (p - x3) if d == 2 else x0 + (p - x2) + mont(x1 + (p - x3) if d == 1 else x3 + (p - x1), quarter, k), tw(2 * d * (i % 12288)), k)) % p
    @table(49152)
    def Cbw2(i: Nat) -> Nat:
        j = i // 3072 % 4 * 12288 + i % 3072
        d = i // 12288
        x0 = Cbw1(j + 0 * 3072)
        … (48 more lines like those above)
        return (x0 + x1 + x2 + x3 if d == 0 else mont(x0 + x2 + (p - x1) + (p - x3) if d == 2 else x0 + (p - x2) + mont(x1 + (p - x3) if d == 1 else x3 + (p - x1), quarter, k), tw(8192 * d * (i % 3)), k)) % p
    def Cbw(i: Nat) -> Nat:
        j = i // 1 % 16384 * 3 + i % 1
        d = i // 16384
        x0 = Cbw7(j + 0 * 1)
        x1 = Cbw7(j + 1 * 1)
        x2 = Cbw7(j + 2 * 1)
        return (x0 + x1 + x2 if d == 0 else x0 + (p - x2) + mont(x1 + (p - x2), third, k) if d == 1 else x0 + (p - x1) + mont(x2 + (p - x1), third, k)) % p
    @table(24577)
    def bz(i: Nat) -> Nat:
        return mul(mont(mont(Cbw(nn - 1 - i), fa(i), k), two(2 * nn - 2 * i), k), p - invF if i % 2 == 1 else invF, k) if i < nn else 0
    @table(24577)
    def gg(i: Nat) -> Nat:
        return mul(az(i), nat(2 * i + 1), k)
    def gd(i: Nat) -> Nat:
        return mul(gg(i + 1), nat(i + 1), k)
    def eu(i: Nat) -> Nat:
        return mul(cb(i), nat(2 * i + 1), k)
    def ev(i: Nat) -> Nat:
        return mul(mont(gg(i), ct(i), k), two(2 * nn - 2 * i), k)
    @table(49152)
    def Feu0(i: Nat) -> Nat:
        return mul(eu(i % 24576), tw(2 * (i // 24576 * (i % 24576))), k) if i % 24576 < nn else 0
    @table(49152)
    def Feu1(i: Nat) -> Nat:
        j = i // 6144 % 2 * 24576 + i % 6144
        d = i // 12288
        x0 = Feu0(j + 0 * 6144)
        x1 = Feu0(j + 1 * 6144)
        x2 = Feu0(j + 2 * 6144)
        x3 = Feu0(j + 3 * 6144)
        return (x0 + x1 + x2 + x3 if d == 0 else mont(x0 + x2 + (p - x1) + (p - x3) if d == 2 else x0 + (p - x2) + mont(x1 + (p - x3) if d == 1 else x3 + (p - x1), quarter, k), tw(4 * d * (i % 6144)), k)) % p
    @table(49152)
    def Feu2(i: Nat) -> Nat:
        j = i // 1536 % 8 * 6144 + i % 1536
        d = i // 12288
        x0 = Feu1(j + 0 * 1536)
        … (46 more lines like those above)
        return (x0 + x1 if d == 0 else mont(x0 + (p - x1), tw(16384 * d * (i % 3)), k)) % p
    def Feu(i: Nat) -> Nat:
        j = i // 1 % 16384 * 3 + i % 1
        d = i // 16384
        x0 = Feu7(j + 0 * 1)
        x1 = Feu7(j + 1 * 1)
        x2 = Feu7(j + 2 * 1)
        return (x0 + x1 + x2 if d == 0 else x0 + (p - x2) + mont(x1 + (p - x2), third, k) if d == 1 else x0 + (p - x1) + mont(x2 + (p - x1), third, k)) % p
    @table(49152)
    def Fev0(i: Nat) -> Nat:
        return mul(ev(i % 24576), tw(2 * (i // 24576 * (i % 24576))), k) if i % 24576 < nn else 0
    @table(49152)
    def Fev1(i: Nat) -> Nat:
        j = i // 6144 % 2 * 24576 + i % 6144
        d = i // 12288
        x0 = Fev0(j + 0 * 6144)
        x1 = Fev0(j + 1 * 6144)
        x2 = Fev0(j + 2 * 6144)
        x3 = Fev0(j + 3 * 6144)
        return (x0 + x1 + x2 + x3 if d == 0 else mont(x0 + x2 + (p - x1) + (p - x3) if d == 2 else x0 + (p - x2) + mont(x1 + (p - x3) if d == 1 else x3 + (p - x1), quarter, k), tw(4 * d * (i % 6144)), k)) % p
    @table(49152)
    def Fev2(i: Nat) -> Nat:
        j = i // 1536 % 8 * 6144 + i % 1536
        d = i // 12288
        x0 = Fev1(j + 0 * 1536)
        … (46 more lines like those above)
        return (x0 + x1 if d == 0 else mont(x0 + (p - x1), tw(16384 * d * (i % 3)), k)) % p
    def Fev(i: Nat) -> Nat:
        j = i // 1 % 16384 * 3 + i % 1
        d = i // 16384
        x0 = Fev7(j + 0 * 1)
        x1 = Fev7(j + 1 * 1)
        x2 = Fev7(j + 2 * 1)
        return (x0 + x1 + x2 if d == 0 else x0 + (p - x2) + mont(x1 + (p - x2), third, k) if d == 1 else x0 + (p - x1) + mont(x2 + (p - x1), third, k)) % p
    def CeIn(i: Nat) -> Nat:
        return mont(Feu(i), Fev((2 * nn - i) % (2 * nn)), k)
    @table(49152)
    def Ce0(i: Nat) -> Nat:
        return CeIn(i) % p if i < 2 * nn else 0
    @table(49152)
    def Ce1(i: Nat) -> Nat:
        j = i // 12288 % 1 * 49152 + i % 12288
        d = i // 12288
        x0 = Ce0(j + 0 * 12288)
        x1 = Ce0(j + 1 * 12288)
        x2 = Ce0(j + 2 * 12288)
        x3 = Ce0(j + 3 * 12288)
        return (x0 + x1 + x2 + x3 if d == 0 else mont(x0 + x2 + (p - x1) + (p - x3) if d == 2 else x0 + (p - x2) + mont(x1 + (p - x3) if d == 1 else x3 + (p - x1), quarter, k), tw(2 * d * (i % 12288)), k)) % p
    @table(49152)
    def Ce2(i: Nat) -> Nat:
        j = i // 3072 % 4 * 12288 + i % 3072
        d = i // 12288
        x0 = Ce1(j + 0 * 3072)
        … (48 more lines like those above)
        return (x0 + x1 + x2 + x3 if d == 0 else mont(x0 + x2 + (p - x1) + (p - x3) if d == 2 else x0 + (p - x2) + mont(x1 + (p - x3) if d == 1 else x3 + (p - x1), quarter, k), tw(8192 * d * (i % 3)), k)) % p
    def Ce(i: Nat) -> Nat:
        j = i // 1 % 16384 * 3 + i % 1
        d = i // 16384
        x0 = Ce7(j + 0 * 1)
        x1 = Ce7(j + 1 * 1)
        x2 = Ce7(j + 2 * 1)
        return (x0 + x1 + x2 if d == 0 else x0 + (p - x2) + mont(x1 + (p - x2), third, k) if d == 1 else x0 + (p - x1) + mont(x2 + (p - x1), third, k)) % p
    def wd(i: Nat) -> Nat:
        return mul(mont(mont(Ce(i + 1), cb(i), k), two(2 * nn - 2 * i + 2), k), p - invM, k)
    def ey(i: Nat) -> Nat:
        return row(2 * nn + i)
    def oy(i: Nat) -> Nat:
        return mul(iv(i), two(2 * i), k)
    @table(98304)
    def FA0(i: Nat) -> Nat:
        return mul(az(i % 24576), tw(1 * (i // 24576 * (i % 24576))), k) if i % 24576 < nn else 0
    @table(98304)
    def FA1(i: Nat) -> Nat:
        j = i // 6144 % 4 * 24576 + i % 6144
        d = i // 24576
        x0 = FA0(j + 0 * 6144)
        x1 = FA0(j + 1 * 6144)
        x2 = FA0(j + 2 * 6144)
        x3 = FA0(j + 3 * 6144)
        return (x0 + x1 + x2 + x3 if d == 0 else mont(x0 + x2 + (p - x1) + (p - x3) if d == 2 else x0 + (p - x2) + mont(x1 + (p - x3) if d == 1 else x3 + (p - x1), quarter, k), tw(4 * d * (i % 6144)), k)) % p
    @table(98304)
    def FA2(i: Nat) -> Nat:
        j = i // 1536 % 16 * 6144 + i % 1536
        d = i // 24576
        x0 = FA1(j + 0 * 1536)
        … (47 more lines like those above)
    @table(98304)
    def FA(i: Nat) -> Nat:
        j = i // 1 % 32768 * 3 + i % 1
        d = i // 32768
        x0 = FA7(j + 0 * 1)
        x1 = FA7(j + 1 * 1)
        x2 = FA7(j + 2 * 1)
        return (x0 + x1 + x2 if d == 0 else x0 + (p - x2) + mont(x1 + (p - x2), third, k) if d == 1 else x0 + (p - x1) + mont(x2 + (p - x1), third, k)) % p
    @table(98304)
    def FB0(i: Nat) -> Nat:
        return mul(bz(i % 24576), tw(1 * (i // 24576 * (i % 24576))), k) if i % 24576 < nn else 0
    @table(98304)
    def FB1(i: Nat) -> Nat:
        j = i // 6144 % 4 * 24576 + i % 6144
        d = i // 24576
        x0 = FB0(j + 0 * 6144)
        x1 = FB0(j + 1 * 6144)
        x2 = FB0(j + 2 * 6144)
        x3 = FB0(j + 3 * 6144)
        return (x0 + x1 + x2 + x3 if d == 0 else mont(x0 + x2 + (p - x1) + (p - x3) if d == 2 else x0 + (p - x2) + mont(x1 + (p - x3) if d == 1 else x3 + (p - x1), quarter, k), tw(4 * d * (i % 6144)), k)) % p
    @table(98304)
    def FB2(i: Nat) -> Nat:
        j = i // 1536 % 16 * 6144 + i % 1536
        d = i // 24576
        x0 = FB1(j + 0 * 1536)
        … (47 more lines like those above)
    @table(98304)
    def FB(i: Nat) -> Nat:
        j = i // 1 % 32768 * 3 + i % 1
        d = i // 32768
        x0 = FB7(j + 0 * 1)
        x1 = FB7(j + 1 * 1)
        x2 = FB7(j + 2 * 1)
        return (x0 + x1 + x2 if d == 0 else x0 + (p - x2) + mont(x1 + (p - x2), third, k) if d == 1 else x0 + (p - x1) + mont(x2 + (p - x1), third, k)) % p
    @table(98304)
    def FG0(i: Nat) -> Nat:
        return mul(gg(i % 24576), tw(1 * (i // 24576 * (i % 24576))), k) if i % 24576 < nn else 0
    @table(98304)
    def FG1(i: Nat) -> Nat:
        j = i // 6144 % 4 * 24576 + i % 6144
        d = i // 24576
        x0 = FG0(j + 0 * 6144)
        x1 = FG0(j + 1 * 6144)
        x2 = FG0(j + 2 * 6144)
        x3 = FG0(j + 3 * 6144)
        return (x0 + x1 + x2 + x3 if d == 0 else mont(x0 + x2 + (p - x1) + (p - x3) if d == 2 else x0 + (p - x2) + mont(x1 + (p - x3) if d == 1 else x3 + (p - x1), quarter, k), tw(4 * d * (i % 6144)), k)) % p
    @table(98304)
    def FG2(i: Nat) -> Nat:
        j = i // 1536 % 16 * 6144 + i % 1536
        d = i // 24576
        x0 = FG1(j + 0 * 1536)
        … (47 more lines like those above)
    @table(98304)
    def FG(i: Nat) -> Nat:
        j = i // 1 % 32768 * 3 + i % 1
        d = i // 32768
        x0 = FG7(j + 0 * 1)
        x1 = FG7(j + 1 * 1)
        x2 = FG7(j + 2 * 1)
        return (x0 + x1 + x2 if d == 0 else x0 + (p - x2) + mont(x1 + (p - x2), third, k) if d == 1 else x0 + (p - x1) + mont(x2 + (p - x1), third, k)) % p
    @table(98304)
    def FD0(i: Nat) -> Nat:
        return mul(gd(i % 24576), tw(1 * (i // 24576 * (i % 24576))), k) if i % 24576 < nn else 0
    @table(98304)
    def FD1(i: Nat) -> Nat:
        j = i // 6144 % 4 * 24576 + i % 6144
        d = i // 24576
        x0 = FD0(j + 0 * 6144)
        x1 = FD0(j + 1 * 6144)
        x2 = FD0(j + 2 * 6144)
        x3 = FD0(j + 3 * 6144)
        return (x0 + x1 + x2 + x3 if d == 0 else mont(x0 + x2 + (p - x1) + (p - x3) if d == 2 else x0 + (p - x2) + mont(x1 + (p - x3) if d == 1 else x3 + (p - x1), quarter, k), tw(4 * d * (i % 6144)), k)) % p
    @table(98304)
    def FD2(i: Nat) -> Nat:
        j = i // 1536 % 16 * 6144 + i % 1536
        d = i // 24576
        x0 = FD1(j + 0 * 1536)
        … (46 more lines like those above)
        return (x0 + x1 if d == 0 else mont(x0 + (p - x1), tw(16384 * d * (i % 3)), k)) % p
    def FD(i: Nat) -> Nat:
        j = i // 1 % 32768 * 3 + i % 1
        d = i // 32768
        x0 = FD7(j + 0 * 1)
        x1 = FD7(j + 1 * 1)
        x2 = FD7(j + 2 * 1)
        return (x0 + x1 + x2 if d == 0 else x0 + (p - x2) + mont(x1 + (p - x2), third, k) if d == 1 else x0 + (p - x1) + mont(x2 + (p - x1), third, k)) % p
    @table(98304)
    def FW0(i: Nat) -> Nat:
        return mul(wd(i % 24576), tw(1 * (i // 24576 * (i % 24576))), k) if i % 24576 < nn else 0
    @table(98304)
    def FW1(i: Nat) -> Nat:
        j = i // 6144 % 4 * 24576 + i % 6144
        d = i // 24576
        x0 = FW0(j + 0 * 6144)
        x1 = FW0(j + 1 * 6144)
        x2 = FW0(j + 2 * 6144)
        x3 = FW0(j + 3 * 6144)
        return (x0 + x1 + x2 + x3 if d == 0 else mont(x0 + x2 + (p - x1) + (p - x3) if d == 2 else x0 + (p - x2) + mont(x1 + (p - x3) if d == 1 else x3 + (p - x1), quarter, k), tw(4 * d * (i % 6144)), k)) % p
    @table(98304)
    def FW2(i: Nat) -> Nat:
        j = i // 1536 % 16 * 6144 + i % 1536
        d = i // 24576
        x0 = FW1(j + 0 * 1536)
        … (47 more lines like those above)
    @table(98304)
    def FW(i: Nat) -> Nat:
        j = i // 1 % 32768 * 3 + i % 1
        d = i // 32768
        x0 = FW7(j + 0 * 1)
        x1 = FW7(j + 1 * 1)
        x2 = FW7(j + 2 * 1)
        return (x0 + x1 + x2 if d == 0 else x0 + (p - x2) + mont(x1 + (p - x2), third, k) if d == 1 else x0 + (p - x1) + mont(x2 + (p - x1), third, k)) % p
    @table(98304)
    def FE0(i: Nat) -> Nat:
        return mul(ey(i % 96), tw(1 * (i // 96 * (i % 96))), k) if i % 96 < dg else 0
    @table(98304)
    def FE1(i: Nat) -> Nat:
        j = i // 24 % 1024 * 96 + i % 24
        d = i // 24576
        x0 = FE0(j + 0 * 24)
        x1 = FE0(j + 1 * 24)
        x2 = FE0(j + 2 * 24)
        x3 = FE0(j + 3 * 24)
        return (x0 + x1 + x2 + x3 if d == 0 else mont(x0 + x2 + (p - x1) + (p - x3) if d == 2 else x0 + (p - x2) + mont(x1 + (p - x3) if d == 1 else x3 + (p - x1), quarter, k), tw(1024 * d * (i % 24)), k)) % p
    @table(98304)
    def FE2(i: Nat) -> Nat:
        j = i // 6 % 4096 * 24 + i % 6
        d = i // 24576
        x0 = FE1(j + 0 * 6)
        x1 = FE1(j + 1 * 6)
        x2 = FE1(j + 2 * 6)
        x3 = FE1(j + 3 * 6)
        return (x0 + x1 + x2 + x3 if d == 0 else mont(x0 + x2 + (p - x1) + (p - x3) if d == 2 else x0 + (p - x2) + mont(x1 + (p - x3) if d == 1 else x3 + (p - x1), quarter, k), tw(4096 * d * (i % 6)), k)) % p
    @table(98304)
    def FE3(i: Nat) -> Nat:
        j = i // 3 % 16384 * 6 + i % 3
        d = i // 49152
        x0 = FE2(j + 0 * 3)
        x1 = FE2(j + 1 * 3)
        return (x0 + x1 if d == 0 else mont(x0 + (p - x1), tw(16384 * d * (i % 3)), k)) % p
    def FE(i: Nat) -> Nat:
        j = i // 1 % 32768 * 3 + i % 1
        d = i // 32768
        x0 = FE3(j + 0 * 1)
        x1 = FE3(j + 1 * 1)
        x2 = FE3(j + 2 * 1)
        return (x0 + x1 + x2 if d == 0 else x0 + (p - x2) + mont(x1 + (p - x2), third, k) if d == 1 else x0 + (p - x1) + mont(x2 + (p - x1), third, k)) % p
    @table(98304)
    def FC0(i: Nat) -> Nat:
        return cb(i) % p if i < mm else 0
    @table(98304)
    def FC1(i: Nat) -> Nat:
        j = i // 24576 % 1 * 98304 + i % 24576
        d = i // 24576
        x0 = FC0(j + 0 * 24576)
        x1 = FC0(j + 1 * 24576)
        x2 = FC0(j + 2 * 24576)
        x3 = FC0(j + 3 * 24576)
        return (x0 + x1 + x2 + x3 if d == 0 else mont(x0 + x2 + (p - x1) + (p - x3) if d == 2 else x0 + (p - x2) + mont(x1 + (p - x3) if d == 1 else x3 + (p - x1), quarter, k), tw(1 * d * (i % 24576)), k)) % p
    @table(98304)
    def FC2(i: Nat) -> Nat:
        j = i // 6144 % 4 * 24576 + i % 6144
        d = i // 24576
        x0 = FC1(j + 0 * 6144)
        … (56 more lines like those above)
    @table(98304)
    def FC(i: Nat) -> Nat:
        j = i // 1 % 32768 * 3 + i % 1
        d = i // 32768
        x0 = FC8(j + 0 * 1)
        x1 = FC8(j + 1 * 1)
        x2 = FC8(j + 2 * 1)
        return (x0 + x1 + x2 if d == 0 else x0 + (p - x2) + mont(x1 + (p - x2), third, k) if d == 1 else x0 + (p - x1) + mont(x2 + (p - x1), third, k)) % p
    @table(98304)
    def FO0(i: Nat) -> Nat:
        return oy(i) % p if i < 3 * nn else 0
    @table(98304)
    def FO1(i: Nat) -> Nat:
        j = i // 24576 % 1 * 98304 + i % 24576
        d = i // 24576
        x0 = FO0(j + 0 * 24576)
        x1 = FO0(j + 1 * 24576)
        x2 = FO0(j + 2 * 24576)
        x3 = FO0(j + 3 * 24576)
        return (x0 + x1 + x2 + x3 if d == 0 else mont(x0 + x2 + (p - x1) + (p - x3) if d == 2 else x0 + (p - x2) + mont(x1 + (p - x3) if d == 1 else x3 + (p - x1), quarter, k), tw(1 * d * (i % 24576)), k)) % p
    @table(98304)
    def FO2(i: Nat) -> Nat:
        j = i // 6144 % 4 * 24576 + i % 6144
        d = i // 24576
        x0 = FO1(j + 0 * 6144)
        … (55 more lines like those above)
        return (x0 + x1 if d == 0 else mont(x0 + (p - x1), tw(16384 * d * (i % 3)), k)) % p
    def FO(i: Nat) -> Nat:
        j = i // 1 % 32768 * 3 + i % 1
        d = i // 32768
        x0 = FO8(j + 0 * 1)
        x1 = FO8(j + 1 * 1)
        x2 = FO8(j + 2 * 1)
        return (x0 + x1 + x2 if d == 0 else x0 + (p - x2) + mont(x1 + (p - x2), third, k) if d == 1 else x0 + (p - x1) + mont(x2 + (p - x1), third, k)) % p
    sp = power(one, nat(2), prec, k)
    sc = power(one, nat(2), cprec, k)
    ra = power(mul(nat(4 * cd), sp, k), nat(16), nn, k)
    rb = nat(2 * cn)
    rc = mul(nat(cn), sp, k)
    @table(98304)
    def VR(i: Nat) -> Nat:
        return (mont(FD(i), ra, k) + mont(mont(FG(i), FW(i), k), rb, k)) % p
    def square(x: Nat, i: Nat) -> Nat:
        return mul(mont(x, x, k), FC((mm - i) % mm), k)
    @table(24576)
    def s0Term(i: Nat) -> Nat:
        return mul(az(i), two(2 * i), k)
    s0 = (mul(sum(s0Term(i) // 1073741824 for i in range(nn)), nat(1073741824), k) + sum(s0Term(i) % 1073741824 for i in range(nn))) % p
    @table(98304)
    def s1Term(i: Nat) -> Nat:
        return square(mul(FG(i), sc, k) + (p - mul(FE(i), sp, k)), i)
    s1 = (mul(sum(s1Term(i) // 1073741824 for i in range(mm)), nat(1073741824), k) + sum(s1Term(i) % 1073741824 for i in range(mm))) % p
    @table(98304)
    def s2Term(i: Nat) -> Nat:
        return square(mul(FA(i), sp, k) + (p - mul(FB(i), FG(i), k)), i)
    s2 = (mul(sum(s2Term(i) // 1073741824 for i in range(mm)), nat(1073741824), k) + sum(s2Term(i) % 1073741824 for i in range(mm))) % p
    @table(98304)
    def s3Term(i: Nat) -> Nat:
        return square(VR(i), i)
    s3 = (mul(sum(s3Term(i) // 1073741824 for i in range(mm)), nat(1073741824), k) + sum(s3Term(i) % 1073741824 for i in range(mm))) % p
    @table(24576)
    def s4Term(i: Nat) -> Nat:
        return mul(gg(i), two(2 * i), k)
    s4 = (mul(sum(s4Term(i) // 1073741824 for i in range(nn)), nat(1073741824), k) + sum(s4Term(i) % 1073741824 for i in range(nn))) % p
    @table(24576)
    def s5Term(i: Nat) -> Nat:
        return mul(gg(i), ct(i), k)
    s5 = (mul(sum(s5Term(i) // 1073741824 for i in range(nn)), nat(1073741824), k) + sum(s5Term(i) % 1073741824 for i in range(nn))) % p
    @table(98304)
    def s6Term(i: Nat) -> Nat:
        return mul(mont(mont(mont(FA(i), FW(i), k), rc, k) + (p - mul(FB(i), VR(i), k)), tw(i), k), FO((mm - i) % mm), k)
    s6 = (mul(sum(s6Term(i) // 1073741824 for i in range(mm)), nat(1073741824), k) + sum(s6Term(i) % 1073741824 for i in range(mm))) % p
    @table(nu)
    def suTerm(i: Nat) -> Nat:
        return power(row(2 * nn + deg + i), nat(2), 3840 * i, k)
    su = (mul(sum(suTerm(i) // 1073741824 for i in range(nu)), nat(1073741824), k) + sum(suTerm(i) % 1073741824 for i in range(nu))) % p
    @table(nt)
    def stTerm(i: Nat) -> Nat:
        return power(row(2 * nn + deg + (nu + i)), nat(2), 3840 * i, k)
    st = (mul(sum(stTerm(i) // 1073741824 for i in range(nt)), nat(1073741824), k) + sum(stTerm(i) % 1073741824 for i in range(nt))) % p
    d0 = s0 + (p - sp % p)
    d4 = mul(su, s4, k) + (p - mul(sp, sp, k))
    d5 = mul(mul(su, s4, k) + (p - st), nat(cd), k) + mul(s5, rc, k)
    r0 = mul(mul(d0, d0, k), 1, k)
    r1 = mul(mul(s1, invM, k), 1, k)
    r2 = mul(mul(s2, invM, k), 1, k)
    r3 = mul(mul(s3, invM, k), 1, k)
    r4 = mul(mul(d4, d4, k), 1, k)
    r5 = mul(common(3 * nn, mul(mul(d5, sp, k), two(2 * nn + 1), k) + mul(mul(s6, invM, k), invF, k), rr, k), 1, k)
    return real(r0) + 1152921504606846976 * (real(r1) + 1152921504606846976 * (real(r2) + 1152921504606846976 * (real(r3) + 1152921504606846976 * (real(r4) + 1152921504606846976 * (real(r5)))))) if mul(rr, 1, k) == 1152921504606846976 % p and (power(one, nat(generator(q)), k * 536870912, k) + one) % p == 0 and power(one, zeta, mm, k) == one and all(tw(i + 1) != one for i in range(mm - 1)) and invM < p and mul(invM, mm, k) == 1 and invF < p and mul(invF, two(2 * nn), k) == one and fa(0) == one and cb(0) == one and all(fa(i + 1) == mul(fa(i), i + 1, k) and mul(fa(i), fi(i), k) == one and mul(iv(i), 2 * i + 1, k) == 1 for i in range(3 * nn)) and all(mul(cb(i + 1), i + 1, k) == mul(cb(i), 4 * i + 2, k) for i in range(mm)) and all(mul(ct(i), i + 1, k) == mul(cb(i), 1, k) for i in range(nn)) else -1
@table(nprimes, 6)
def residue(q: Nat, c: Nat) -> Nat:
    return floorw(packed(q) * wordm(c) - digits(packed(q) * wordm(6), 5 - c, 0) * wordp(1))
assert all(packed(q) == real(residue(q, 0)) + 1152921504606846976 * (real(residue(q, 1)) + 1152921504606846976 * (real(residue(q, 2)) + 1152921504606846976 * (real(residue(q, 3)) + 1152921504606846976 * (real(residue(q, 4)) + 1152921504606846976 * (real(residue(q, 5)))))))
    and all(residue(q, c) < 1152921504606846976 for c in range(6)) for q in range(nprimes))

# Garner's mixed-radix digits of the six integers. They are checked, so need no proof.
def modulus(q: Nat) -> Nat:
    return 1073741824 * pk(q) + 1
@table(nprimes)
def unitSquare(q: Nat) -> Nat:
    return doubled(1, 120, modulus(q))
@table(nprimes, nprimes)
def place(q: Nat, i: Nat) -> Nat:
    return 1152921504606846976 % modulus(q) if i == 0 else mul(place(q, i - 1), mul(modulus(i - 1), unitSquare(q), pk(q)), pk(q))
@table(6, nprimes)
def mixed(c: Nat, q: Nat) -> Nat:
    k = pk(q)
    x = (mul(sum(mul(mixed(c, i), place(q, i), k) // 1073741824 for i in range(q)), mul(1073741824, unitSquare(q), k), k) + sum(mul(mixed(c, i), place(q, i), k) % 1073741824 for i in range(q))) % modulus(q)
    return power(residue(q, c) + (modulus(q) - x), place(q, q), modulus(q) - 2, k)
assert all(mul(unitSquare(q), 1, pk(q)) == 1152921504606846976 % modulus(q) and all(residue(q, c) ==
    (mul(sum(mul(mixed(c, i), place(q, i), pk(q)) // 1073741824 for i in range(nprimes)), mul(1073741824, unitSquare(q), pk(q)), pk(q))
     + sum(mul(mixed(c, i), place(q, i), pk(q)) % 1073741824 for i in range(nprimes))) % modulus(q) for c in range(6)) for q in range(nprimes))
@table(nprimes + 1)
def radix(q: Nat) -> Real:
    return 1 if q == 0 else radix(q - 1) * modulus(q - 1)
def value(c: Nat) -> Real:
    return sum(real(mixed(c, q)) * radix(q) for q in range(nprimes))

# The integers are small, and the primes are enough to determine them.
ulp = real(2) ** prec
eps = 1 / real(2) ** 33802
growth = real(2) ** 17
scale1 = ulp * real(2) ** cprec
scale3 = real(cd) * ulp ** 2 * real(16) ** nn
scale5 = 2 * real(cd) * ulp ** 3 * real(4) ** nn * prod(real(lf(j)) for j in range(3 * nn))
markov = 4 * real(nn) ** 3
crude = 3 * markov ** 2 * (1 + 2 * lam) * (2 * real(nn) ** 2 * real(1152921504606846976) ** width / ulp)
assert 0 < scale5 and exp(2 * lam) <= growth and eps * growth ** 6 <= 0.25 and 0 <= eta and 1 <= crude
assert (value(0) <= 0 and show(value(1) / scale1 ** 2) <= (eta / 2) ** 2 and show(value(2) / (ulp ** 2) ** 2) <= (eps * growth / (4 * real(nn))) ** 2
    and show(value(3) / scale3 ** 2) <= (eps / (4 * real(nn))) ** 2 and show(value(4) / (ulp ** 2) ** 2) <= eps ** 2
    and show(value(5) / scale5) <= 410 * (eps * growth) ** 2)
assert all(value(c) + (scale1 * (crude + sum(abs(coef(2, 0, k)) for k in range(deg)))) ** 2
    + 12 * ((ulp ** 2) ** 2 + ulp ** 2 + scale3 ** 2 + scale5) * crude ** 4 < radix(nprimes) for c in range(6))
inverse = sum(lit(j) * real(2) ** (3840 * j) for j in range(nu)) / ulp
guess = sum(lit(nu + j) * real(2) ** (3840 * j) for j in range(nt)) / ulp ** 2
assert 0 < inverse and inverse <= 1 and abs(guess) <= crude
```

The certificate's arrays, by value or by size: sizes = [160, 1500, 27, 163, 160, 1]; bn: 161 × 4; gz: 1501; consts = [0.0, 0.000802167400252074, 0.025445091980300153, 0.910562514092193, 0.37315633893013]; poly: 163 × 27; node: 161 × 4; field: 161 × 4; cover: 161 × 4; par: 161 × 4; lo: 161 × 4; hi: 161 × 4; stream: 4986758; lengths: 10379; primeGap: 6095; generator: 6095.

The calls to `show` printed:

```text
[8.484432068398365676453828e-15 +/- 4.82e-40]
[6.154386330409716234054875e-20392 +/- 4.01e-20418]
[3.923454900366956390197273e-20362 +/- 1.04e-20387]
[2.695005369920807394175031e-20377 +/- 3.04e-20402]
[1.211110521665660228441320e-20397 +/- 3.96e-20422]
```

## Proof

Comments that start with `-->` or `/->` are Lean's own output: what is new in the first goal and its hypotheses before the next tactic, apart from very long entries. In them, … is a subterm that hasn't changed since that goal or hypothesis was last shown.

```lean
/-! ## The sphere: invariance, Archimedes' theorem, the Funk–Hecke formula and the choice of axis -/
noncomputable section
namespace Onsager
open Real Finset

abbrev Sph := Metric.sphere (0 : Space) 1
def cx (u : Sph) : ℝ := u.1 0
def cy (u : Sph) : ℝ := u.1 1
def cz (u : Sph) : ℝ := u.1 2
def dot (u v : Sph) : ℝ := cx u * cx v + cy u * cy v + cz u * cz v
def sn (u v : Sph) : ℝ := √(1 - dot u v ^ 2)
@[fun_prop] lemma cont_cx : Continuous cx := by unfold cx; /-> ⊢ Continuous fun u => (↑u).ofLp 0 -/ fun_prop
@[fun_prop] lemma cont_cy : Continuous cy := by unfold cy; /-> ⊢ Continuous fun u => (↑u).ofLp 1 -/ fun_prop
@[fun_prop] lemma cont_cz : Continuous cz := by unfold cz; fun_prop
@[fun_prop] lemma cont_dot {α : Type} [TopologicalSpace α] {f g : α → Sph} (hf : Continuous f)
    (hg : Continuous g) : Continuous fun a => dot (f a) (g a) := by unfold dot; /-> ⊢ Continuous fun a => cx (f a) * cx (g a) + cy (f a) * cy (g a) + cz (f a) * cz (g a) -/ fun_prop
@[fun_prop] lemma cont_sn {α : Type} [TopologicalSpace α] {f g : α → Sph} (hf : Continuous f)
    (hg : Continuous g) : Continuous fun a => sn (f a) (g a) := by unfold sn; /-> ⊢ Continuous fun a => √(1 - dot (f a) (g a) ^ 2) -/ fun_prop
lemma inner3 (u v : Space) : inner ℝ u v = u 0 * v 0 + u 1 * v 1 + u 2 * v 2 := by
  simp [PiLp.inner_apply, Fin.sum_univ_three]; ring
lemma dot_eq (u v : Sph) : dot u v = inner ℝ u.1 v.1 := (inner3 _ _).symm
lemma dot_self (u : Sph) : dot u u = 1 := by simp [dot_eq]
lemma dot_comm (u v : Sph) : dot u v = dot v u := by unfold dot; /-> ⊢ cx u * cx v + cy u * cy v + cz u * cz v = cx v * cx u + cy v * cy u + cz v * cz u -/ ring
lemma sn_comm (u v : Sph) : sn u v = sn v u := by unfold sn; /-> ⊢ √(1 - dot u v ^ 2) = √(1 - dot v u ^ 2) -/ rw [dot_comm]
lemma sn_self (u : Sph) : sn u u = 0 := by simp [sn, dot_self]
lemma sn_nonneg (u v : Sph) : 0 ≤ sn u v := sqrt_nonneg _
lemma sn_le (u v : Sph) : sn u v ≤ 1 := sqrt_le_one.2 (by nlinarith [sq_nonneg (dot u v)])
lemma unit (u : Sph) : cx u ^ 2 + cy u ^ 2 + cz u ^ 2 = 1 := by
  have := dot_self u; unfold dot at this; /-> this : cx u * cx u + cy u * cy u + cz u * cz u = 1 -/ linarith
lemma dot_le (u v : Sph) : dot u v ^ 2 ≤ 1 := by
  rw [sq_le_one_iff_abs_le_one, dot_eq]; /-> ⊢ |inner ℝ ↑u ↑v| ≤ 1 -/ simpa using abs_real_inner_le_norm u.1 v.1
lemma cz_le (u : Sph) : cz u ^ 2 ≤ 1 := by nlinarith [unit u, sq_nonneg (cx u), sq_nonneg (cy u)]
lemma sph_ext {u v : Sph} (a : cx u = cx v) (b : cy u = cy v) (c : cz u = cz v) : u = v := by
  ext i; fin_cases i; /-> ⊢ (↑u).ofLp ((fun i => i) ⟨0, ⋯⟩) = (↑v).ofLp ((fun i => i) ⟨0, ⋯⟩) -/ exacts [a, b, c]
def pt (x y z : ℝ) (h : x ^ 2 + y ^ 2 + z ^ 2 = 1) : Sph :=
  ⟨!₂[x, y, z], by simp [EuclideanSpace.norm_eq, Fin.sum_univ_three, h]⟩
lemma dot_pt (x y z h) (u : Sph) : dot (pt x y z h) u = x * cx u + y * cy u + z * cz u := rfl
def pole : Sph := pt 0 0 1 (by norm_num)
@[simp] lemma dot_pole (u : Sph) : dot pole u = cz u := by simp [pole, dot_pt]

open Classical in
def dir (r : Space) : Sph := ⟨if r = 0 then pole.1 else ‖r‖⁻¹ • r, by
  --> ⊢ (if r = 0 then ↑pole else ‖r‖⁻¹ • r) ∈ Sph
  split_ifs with h
  --> h : r = 0  ⊢ ↑pole ∈ Sph
  · exact pole.2
  --> h : ¬r = 0  ⊢ ‖r‖⁻¹ • r ∈ Sph
  · simp [norm_smul, h]⟩
lemma meas_dir : Measurable dir :=
  Measurable.subtype_mk (Measurable.ite (measurableSet_singleton 0) measurable_const (by fun_prop))
def ballLaw : Measure Space := ProbabilityTheory.cond volume (Metric.ball 0 1)
instance : IsProbabilityMeasure ballLaw :=
  ProbabilityTheory.cond_isProbabilityMeasure_of_finite (Metric.measure_ball_pos _ _ one_pos).ne'
    measure_ball_lt_top.ne
instance : MeasureSpace Sph := ⟨ballLaw.map dir⟩
instance : IsProbabilityMeasure (volume : Measure Sph) :=
  Measure.isProbabilityMeasure_map meas_dir.aemeasurable
lemma ae_ne : ∀ᵐ r ∂ballLaw, r ≠ 0 :=
  ProbabilityTheory.cond_absolutelyContinuous.ae_le (Measure.ae_ne volume 0)

lemma cint {E : Type} [NormedAddCommGroup E] {f : Sph → E} (h : Continuous f) : Integrable f :=
  h.integrable_of_hasCompactSupport (HasCompactSupport.of_compactSpace f)

lemma mean_eq (f : Space → ℝ) (F : Sph → ℝ) (h : ∀ u : Sph, f u = F u) (hF : Continuous F) :
    mean f = ∫ u, F u := by
  have : mean f = ∫ r, f (‖r‖⁻¹ • r) ∂ballLaw := by
    simp only [mean, average, ballLaw, ProbabilityTheory.cond, Measure.restrict_apply_univ]
  rw [this]
  --> ⊢ ∫ (r : Space), f (‖r‖⁻¹ • r) ∂ballLaw = ∫ (u : ↑Sph), F u
  refine Eq.trans ?_ (integral_map meas_dir.aemeasurable hF.aestronglyMeasurable).symm
  --> ⊢ ∫ (r : Space), f (‖r‖⁻¹ • r) ∂ballLaw = ∫ (x : Space), F (dir x) ∂ballLaw
  apply integral_congr_ae
  --> ⊢ (fun a => f (‖a‖⁻¹ • a)) =ᵐ[ballLaw] fun a => F (dir a)
  filter_upwards [ae_ne] with r hr
  --> r : Space;  hr : r ≠ 0  ⊢ f (‖r‖⁻¹ • r) = F (dir r)
  rw [← h]; /-> ⊢ f (‖r‖⁻¹ • r) = f ↑(dir r) -/ simp [dir, hr]

def act (L : Space ≃ₗᵢ[ℝ] Space) (u : Sph) : Sph := ⟨L u, by simp⟩
@[fun_prop] lemma cont_act (L) : Continuous (act L) := by unfold act; fun_prop
@[simp] lemma dot_act (L u v) : dot (act L u) (act L v) = dot u v := by simp [dot_eq, act]
@[simp] lemma sn_act (L u v) : sn (act L u) (act L v) = sn u v := by simp [sn]
lemma act_symm (L u) : act L (act L.symm u) = u := by simp [act]
lemma int_act (L) (F : Sph → ℝ) : ∫ u, F (act L u) = ∫ u, F u := by
  have h1 : ballLaw.map L = ballLaw := by
    have := (L.measurePreserving.restrict_preimage (s := Metric.ball 0 1) measurableSet_ball).map_eq
    --> this : Measure.map (⇑L) (volume.restrict (⇑L ⁻¹' Metric.ball 0 1)) = volume.restrict (Metric.ball 0 1)
    rw [show L ⁻¹' Metric.ball 0 1 = Metric.ball 0 1 by ext; simp] at this
    --> this : Measure.map (⇑L) (volume.restrict (Metric.ball 0 1)) = volume.restrict (Metric.ball 0 1)
    simp only [ballLaw, ProbabilityTheory.cond, Measure.map_smul, this]
  have h2 : MeasurePreserving (act L) := ⟨(cont_act L).measurable, by
    --> ⊢ Measure.map (act L) volume = volume
    change (ballLaw.map dir).map _ = ballLaw.map dir
    --> ⊢ Measure.map (act L) (Measure.map dir ballLaw) = Measure.map dir ballLaw
    conv_rhs => rw [← h1]
    --> ⊢ Measure.map (act L) (Measure.map dir ballLaw) = Measure.map dir (Measure.map (⇑L) ballLaw)
    rw [Measure.map_map (cont_act L).measurable meas_dir, Measure.map_map meas_dir L.continuous.measurable]
    --> ⊢ Measure.map (act L ∘ dir) ballLaw = Measure.map (dir ∘ ⇑L) ballLaw
    apply Measure.map_congr
    --> ⊢ act L ∘ dir =ᵐ[ballLaw] dir ∘ ⇑L
    filter_upwards [ae_ne] with r hr
    --> r : Space;  hr : r ≠ 0  ⊢ (act L ∘ dir) r = (dir ∘ ⇑L) r
    simp [act, dir, hr]⟩
  exact h2.integral_comp ((cont_act L).isClosedEmbedding (fun a b h => by
    --> a b : ↑Sph;  h : act L a = act L b  ⊢ a = b
    simpa [act, Subtype.ext_iff] using h)).measurableEmbedding F
lemma transitive (n : Sph) : ∃ L, act L pole = n :=
  ⟨_, Subtype.ext (Submodule.reflection_sub (v := pole.1) (w := n.1) (by simp))⟩

def lin (M : Matrix (Fin 3) (Fin 3) ℝ) (h : ∀ u v : Space, inner ℝ (Matrix.toEuclideanLin M u)
    (Matrix.toEuclideanLin M v) = inner ℝ u v) : Space ≃ₗᵢ[ℝ] Space :=
  ((Matrix.toEuclideanLin M).isometryOfInner h).toLinearIsometryEquiv rfl
lemma mat_apply (M : Matrix (Fin 3) (Fin 3) ℝ) (u : Space) (i) :
    Matrix.toEuclideanLin M u i = M i 0 * u 0 + M i 1 * u 1 + M i 2 * u 2 :=
  Fin.sum_univ_three (fun j => M i j * u j)
lemma lin_apply (M h) (u : Sph) (i) :
    (act (lin M h) u).1 i = M i 0 * u.1 0 + M i 1 * u.1 1 + M i 2 * u.1 2 := mat_apply M u i
def rz (a : ℝ) : Sph → Sph := act (lin !![cos a, -sin a, 0; sin a, cos a, 0; 0, 0, 1] (by
  --> ⊢ ∀ (u v : Space), inner ℝ ((Matrix.toEuclideanLin !![cos a, -sin a, 0; sin a, cos a, 0; 0, 0, 1]) u) ((Matrix.toEuclideanLin !![cos a, -sin a, 0; sin a, cos a, 0; 0, 0, 1]) v) = inner ℝ u v
  intro u v; simp only [inner3, mat_apply]; simp
  --> u v : Space
  --> ⊢ (cos a * u.ofLp 0 + -(sin a * u.ofLp 1)) * (cos a * v.ofLp 0 + -(sin a * v.ofLp 1)) + (sin a * u.ofLp 0 + cos a * u.ofLp 1) * (sin a * v.ofLp 0 + cos a * v.ofLp 1) = u.ofLp 0 * v.ofLp 0 + u.ofLp 1 * v.ofLp 1
  linear_combination (u 0 * v 0 + u 1 * v 1) * sin_sq_add_cos_sq a))
def swap : Sph → Sph := act (lin !![0, 0, 1; 0, 1, 0; 1, 0, 0] (by
  --> ⊢ ∀ (u v : Space), inner ℝ ((Matrix.toEuclideanLin !![0, 0, 1; 0, 1, 0; 1, 0, 0]) u) ((Matrix.toEuclideanLin !![0, 0, 1; 0, 1, 0; 1, 0, 0]) v) = inner ℝ u v
  intro u v; simp only [inner3, mat_apply]; simp; /-> u v : Space  ⊢ u.ofLp 2 * v.ofLp 2 + u.ofLp 1 * v.ofLp 1 + u.ofLp 0 * v.ofLp 0 = u.ofLp 0 * v.ofLp 0 + u.ofLp 1 * v.ofLp 1 + u.ofLp 2 * v.ofLp 2 -/ ring))
@[simp] lemma cx_rz (a u) : cx (rz a u) = cos a * cx u - sin a * cy u := by
  simp only [cx, cy, rz, lin_apply]; simp; /-> ⊢ cos a * (↑u).ofLp 0 + -(sin a * (↑u).ofLp 1) = cos a * (↑u).ofLp 0 - sin a * (↑u).ofLp 1 -/ ring
@[simp] lemma cy_rz (a u) : cy (rz a u) = sin a * cx u + cos a * cy u := by
  simp only [cx, cy, rz, lin_apply]; /-> ⊢ !![cos a, -sin a, 0; sin a, cos a, 0; 0, 0, 1] 1 0 * (↑u).ofLp 0 + !![cos a, -sin a, 0; sin a, cos a, 0; 0, 0, 1] 1 1 * (↑u).ofLp 1 + !![cos a, -sin a, 0; sin a, cos a, 0; 0, 0, 1] 1 2 * (↑u).ofLp 2 = sin a * (↑u).ofLp 0 + cos a * (↑u).ofLp 1 -/ simp
@[simp] lemma cz_rz (a u) : cz (rz a u) = cz u := by simp only [cz, rz, lin_apply]; /-> ⊢ !![cos a, -sin a, 0; sin a, cos a, 0; 0, 0, 1] 2 0 * (↑u).ofLp 0 + !![cos a, -sin a, 0; sin a, cos a, 0; 0, 0, 1] 2 1 * (↑u).ofLp 1 + !![cos a, -sin a, 0; sin a, cos a, 0; 0, 0, 1] 2 2 * (↑u).ofLp 2 = (↑u).ofLp 2 -/ simp
@[simp] lemma cx_swap (u) : cx (swap u) = cz u := by simp only [cx, cz, swap, lin_apply]; /-> ⊢ !![0, 0, 1; 0, 1, 0; 1, 0, 0] 0 0 * (↑u).ofLp 0 + !![0, 0, 1; 0, 1, 0; 1, 0, 0] 0 1 * (↑u).ofLp 1 + !![0, 0, 1; 0, 1, 0; 1, 0, 0] 0 2 * (↑u).ofLp 2 = (↑u).ofLp 2 -/ simp
@[simp] lemma cy_swap (u) : cy (swap u) = cy u := by simp only [cy, swap, lin_apply]; /-> ⊢ !![0, 0, 1; 0, 1, 0; 1, 0, 0] 1 0 * (↑u).ofLp 0 + !![0, 0, 1; 0, 1, 0; 1, 0, 0] 1 1 * (↑u).ofLp 1 + !![0, 0, 1; 0, 1, 0; 1, 0, 0] 1 2 * (↑u).ofLp 2 = (↑u).ofLp 1 -/ simp
@[fun_prop] lemma cont_rz (a) : Continuous (rz a) := cont_act _
lemma int_rz (a) (F : Sph → ℝ) : ∫ u, F (rz a u) = ∫ u, F u := int_act _ F
lemma int_swap (F : Sph → ℝ) : ∫ u, F (swap u) = ∫ u, F u := int_act _ F
lemma sn_rz (a u v) : sn (rz a u) (rz a v) = sn u v := sn_act _ _ _
lemma rz_rz (a b u) : rz a (rz b u) = rz (a + b) u := by
  apply sph_ext <;> simp [cos_add, sin_add] <;> ring

/-- `P'` is the continuous derivative of `P`. -/
def Der (P P' : ℝ → ℝ) : Prop := Continuous P' ∧ ∀ t, HasDerivAt P (P' t) t
lemma Der.cont {P P'} (h : Der P P') : Continuous P :=
  continuous_iff_continuousAt.2 fun t => (h.2 t).continuousAt
lemma Der.turn {P P'} (h : Der P P') (A B a : ℝ) : HasDerivAt (fun a => P (cos a * A + sin a * B))
    (P' (cos a * A + sin a * B) * (-sin a * A + cos a * B)) a :=
  (h.2 _).comp a (((hasDerivAt_cos a).mul_const A).add ((hasDerivAt_sin a).mul_const B))
lemma Der.int {P P'} (h : Der P P') {w A B : Sph → ℝ} (hw : Continuous w) (hA : Continuous A)
    (hB : Continuous B) : HasDerivAt (fun a => ∫ u, w u * P (cos a * A u + sin a * B u))
    (∫ u, w u * (P' (A u) * B u)) 0 := by
  have c1 := h.cont
  --> c1 : Continuous P
  have c2 := h.1
  --> c2 : Continuous P'
  obtain ⟨C, hC⟩ := ((isCompact_closedBall (0 : ℝ) 1).prod (isCompact_univ (X := Sph))).exists_bound_of_continuousOn
    (f := fun p => w p.2 * (P' (cos p.1 * A p.2 + sin p.1 * B p.2) * (-sin p.1 * A p.2 + cos p.1 * B p.2)))
    (Continuous.continuousOn (by fun_prop))
  --> C : ℝ
  --> hC : ∀ x ∈ Metric.closedBall 0 1 ×ˢ Set.univ, ‖w x.2 * (P' (cos x.1 * A x.2 + sin x.1 * B x.2) * (-sin x.1 * A x.2 + cos x.1 * B x.2))‖ ≤ C
  have := (hasDerivAt_integral_of_dominated_loc_of_deriv_le (μ := volume) (x₀ := (0 : ℝ))
    (F := fun a u => w u * P (cos a * A u + sin a * B u))
    (F' := fun a u => w u * (P' (cos a * A u + sin a * B u) * (-sin a * A u + cos a * B u)))
    (bound := fun _ => C) (Metric.closedBall_mem_nhds 0 one_pos)
    (.of_forall fun a => Continuous.aestronglyMeasurable (by fun_prop)) (cint (by fun_prop))
    (Continuous.aestronglyMeasurable (by fun_prop))
    (.of_forall fun u a ha => hC (a, u) ⟨ha, trivial⟩) (integrable_const C)
    (.of_forall fun u a _ => (h.turn _ _ a).const_mul _)).2
  --> this : HasDerivAt (fun n => ∫ (a : ↑Sph), w a * P (cos n * A a + sin n * B a)) (∫ (a : ↑Sph), w a * (P' (cos 0 * A a + sin 0 * B a) * (-sin 0 * A a + cos 0 * B a))) 0
  simpa using this
lemma der_pow (n : ℕ) : Der (fun t => t ^ (n + 1)) (fun t => (n + 1) * t ^ n) :=
  ⟨by fun_prop, fun t => by simpa using hasDerivAt_pow (n + 1) t⟩

lemma parts {F : ℝ → ℝ} (hF : Continuous F) (b : ℕ) :
    (b + 1) * ∫ u, F (cz u) * (cy u ^ 2 * cx u ^ b) = ∫ u, F (cz u) * cx u ^ (b + 2) := by
  have h1 := (der_pow b).int (w := fun u => F (cz u) * cy u) (by fun_prop) cont_cx cont_cy
  --> h1 : HasDerivAt (fun a => ∫ (u : ↑Sph), F (cz u) * cy u * (cos a * cx u + sin a * cy u) ^ (b + 1)) (∫ (u : ↑Sph), F (cz u) * cy u * ((↑b + 1) * cx u ^ b * cy u)) 0
  have h2 := (der_pow 0).int (w := fun u => F (cz u) * cx u ^ (b + 1)) (by fun_prop) cont_cy cont_cx
  --> h2 : HasDerivAt (fun a => ∫ (u : ↑Sph), F (cz u) * cx u ^ (b + 1) * (cos a * cy u + sin a * cx u) ^ (0 + 1)) (∫ (u : ↑Sph), F (cz u) * cx u ^ (b + 1) * ((↑0 + 1) * cy u ^ 0 * cx u)) 0
  have := h1.unique (h2.congr_of_eventuallyEq (.of_forall fun a => by
    --> a : ℝ
    --> ⊢ (fun a => ∫ (u : ↑Sph), F (cz u) * cy u * (cos a * cx u + sin a * cy u) ^ (b + 1)) a = (fun a => ∫ (u : ↑Sph), F (cz u) * cx u ^ (b + 1) * (cos a * cy u + sin a * cx u) ^ (0 + 1)) a
    dsimp only
    --> ⊢ ∫ (u : ↑Sph), F (cz u) * cy u * (cos a * cx u + sin a * cy u) ^ (b + 1) = ∫ (u : ↑Sph), F (cz u) * cx u ^ (b + 1) * (cos a * cy u + sin a * cx u) ^ (0 + 1)
    rw [← int_rz a]
    --> ⊢ ∫ (u : ↑Sph), F (cz (rz a u)) * cy (rz a u) * (cos a * cx (rz a u) + sin a * cy (rz a u)) ^ (b + 1) = …
    congr 1; ext u
    --> u : ↑Sph
    --> ⊢ F (cz (rz a u)) * cy (rz a u) * (cos a * cx (rz a u) + sin a * cy (rz a u)) ^ (b + 1) = F (cz u) * cx u ^ (b + 1) * (cos a * cy u + sin a * cx u) ^ (0 + 1)
    rw [show cos a * cx (rz a u) + sin a * cy (rz a u) = cx u by
      simp; /-> ⊢ cos a * (cos a * cx u - sin a * cy u) + sin a * (sin a * cx u + cos a * cy u) = cx u -/ linear_combination cx u * sin_sq_add_cos_sq a]
    --> ⊢ F (cz (rz a u)) * cy (rz a u) * cx u ^ (b + 1) = …
    simp; /-> ⊢ F (cz u) * (sin a * cx u + cos a * cy u) * cx u ^ (b + 1) = F (cz u) * cx u ^ (b + 1) * (cos a * cy u + sin a * cx u) -/ ring))
  --> this : ∫ (u : ↑Sph), F (cz u) * cy u * ((↑b + 1) * cx u ^ b * cy u) = ∫ (u : ↑Sph), F (cz u) * cx u ^ (b + 1) * ((↑0 + 1) * cy u ^ 0 * cx u)
  rw [← integral_const_mul]
  --> ⊢ ∫ (a : ↑Sph), (↑b + 1) * (F (cz a) * (cy a ^ 2 * cx a ^ b)) = ∫ (u : ↑Sph), F (cz u) * cx u ^ (b + 2)
  refine Eq.trans ?_ (this.trans ?_) <;> congr 1 <;> ext u <;> push_cast <;> ring

def cat (n : ℕ) : ℤ := catalan n
lemma cat_zero : cat 0 = 1 := by simp [cat]
lemma cat_succ (n : ℕ) : (n + 2) * cat (n + 1) = (4 * n + 2) * cat n := by
  have h := Nat.succ_mul_centralBinom_succ n
  --> h : (n + 1) * (n + 1).centralBinom = 2 * (2 * n + 1) * n.centralBinom
  rw [← succ_mul_catalan_eq_centralBinom, ← succ_mul_catalan_eq_centralBinom] at h
  --> h : (n + 1) * ((n + 1 + 1) * catalan (n + 1)) = 2 * (2 * n + 1) * ((n + 1) * catalan n)
  zify at h
  --> h : (↑n + 1) * ((↑n + 1 + 1) * ↑(catalan (n + 1))) = 2 * (2 * ↑n + 1) * ((↑n + 1) * ↑(catalan n))
  apply mul_left_cancel₀ (show (n + 1 : ℤ) ≠ 0 by positivity)
  --> ⊢ (↑n + 1) * ((↑n + 2) * cat (n + 1)) = (↑n + 1) * ((4 * ↑n + 2) * cat n)
  unfold cat; /-> ⊢ (↑n + 1) * ((↑n + 2) * ↑(catalan (n + 1))) = (↑n + 1) * ((4 * ↑n + 2) * ↑(catalan n)) -/ linear_combination h
lemma cat_succ' (n : ℕ) : (cat (n + 1) : ℝ) = (4 * n + 2) / (n + 2) * cat n := by
  have : (n + 2) * (cat (n + 1) : ℝ) = (4 * n + 2) * cat n := by exact_mod_cast cat_succ n
  field_simp; /-> ⊢ ↑(cat (n + 1)) * (↑n + 2) = (4 * ↑n + 2) * ↑(cat n) -/ linarith
/-- The central binomial coefficient over `4 ^ n`. -/
def wal (n : ℕ) : ℝ := (n + 1) * cat n / 4 ^ n
lemma wal_zero : wal 0 = 1 := by simp [wal, cat_zero]
lemma wal_succ (n : ℕ) : wal (n + 1) = (2 * n + 1) / (2 * n + 2) * wal n := by
  unfold wal; rw [cat_succ']; push_cast; field_simp; /-> ⊢ (↑n + 1 + 1) * 2 * (↑n * 4 + 2) * ↑(cat n) * 4 ^ n = (↑n + 2) * ↑(cat n) * 4 ^ (n + 1) * (↑n * 2 + 1) -/ ring

lemma even_moment (j : ℕ) : ∀ F : ℝ → ℝ, Continuous F →
    ∫ u, F (cz u) * cx u ^ (2 * j) = wal j * ∫ u, F (cz u) * (1 - cz u ^ 2) ^ j := by
  induction j with
  --> ⊢ ∀ (F : ℝ → ℝ), Continuous F → ∫ (u : ↑Sph), F (cz u) * cx u ^ (2 * 0) = wal 0 * ∫ (u : ↑Sph), F (cz u) * (1 - cz u ^ 2) ^ 0
  | zero => simp [wal_zero]
  | succ j ih =>
    --> ih : ∀ (F : ℝ → ℝ), Continuous F → ∫ (u : ↑Sph), F (cz u) * cx u ^ (2 * j) = wal j * ∫ (u : ↑Sph), F (cz u) * (1 - cz u ^ 2) ^ j
    --> ⊢ ∀ (F : ℝ → ℝ), Continuous F → ∫ (u : ↑Sph), F (cz u) * cx u ^ (2 * (j + 1)) = wal (j + 1) * ∫ (u : ↑Sph), F (cz u) * (1 - cz u ^ 2) ^ (j + 1)
    intro F hF
    --> F : ℝ → ℝ;  hF : Continuous F
    have h1 := parts hF (2 * j)
    --> h1 : (↑(2 * j) + 1) * ∫ (u : ↑Sph), F (cz u) * (cy u ^ 2 * cx u ^ (2 * j)) = ∫ (u : ↑Sph), F (cz u) * cx u ^ (2 * j + 2)
    have h2 := ih (fun z => F z * (1 - z ^ 2)) (by fun_prop)
    --> h2 : ∫ (u : ↑Sph), F (cz u) * (1 - cz u ^ 2) * cx u ^ (2 * j) = wal j * ∫ (u : ↑Sph), F (cz u) * (1 - cz u ^ 2) * (1 - cz u ^ 2) ^ j
    have h3 : ∫ u, F (cz u) * (1 - cz u ^ 2) * cx u ^ (2 * j) =
        (∫ u, F (cz u) * (cy u ^ 2 * cx u ^ (2 * j))) + ∫ u, F (cz u) * cx u ^ (2 * j + 2) := by
      rw [← integral_add (cint (by fun_prop)) (cint (by fun_prop))]
      --> ⊢ … = ∫ (a : ↑Sph), F (cz a) * (cy a ^ 2 * cx a ^ (2 * j)) + F (cz a) * cx a ^ (2 * j + 2)
      congr 1; ext u; /-> u : ↑Sph  ⊢ … = F (cz u) * (cy u ^ 2 * cx u ^ (2 * j)) + F (cz u) * cx u ^ (2 * j + 2) -/ linear_combination -F (cz u) * cx u ^ (2 * j) * unit u
    rw [h3] at h2
    --> h2 : (∫ (u : ↑Sph), F (cz u) * (cy u ^ 2 * cx u ^ (2 * j))) + ∫ (u : ↑Sph), F (cz u) * cx u ^ (2 * j + 2) = …
    simp only [mul_assoc, ← pow_succ'] at h2
    --> h2 : … = wal j * ∫ (u : ↑Sph), F (cz u) * (1 - cz u ^ 2) ^ (j + 1)
    rw [wal_succ, mul_assoc, ← h2, Nat.mul_succ, ← h1]
    --> ⊢ (↑(2 * j) + 1) * ∫ (u : ↑Sph), F (cz u) * (cy u ^ 2 * cx u ^ (2 * j)) = (2 * ↑j + 1) / (2 * ↑j + 2) * ((∫ (u : ↑Sph), F (cz u) * (cy u ^ 2 * cx u ^ (2 * j))) + (↑(2 * j) + 1) * ∫ (u : ↑Sph), F (cz u) * (cy u ^ 2 * cx u ^ (2 * j)))
    push_cast; field_simp; /-> ⊢ (2 * ∫ (u : ↑Sph), F (cz u) * cy u ^ 2 * cx u ^ (2 * j)) * (↑j + 1) = (∫ (u : ↑Sph), F (cz u) * cy u ^ 2 * cx u ^ (2 * j)) * (1 + (2 * ↑j + 1)) -/ ring
lemma odd_moment (j : ℕ) (F : ℝ → ℝ) : ∫ u, F (cz u) * cx u ^ (2 * j + 1) = 0 := by
  have := int_rz π fun u => F (cz u) * cx u ^ (2 * j + 1)
  --> this : ∫ (u : ↑Sph), F (cz (rz π u)) * cx (rz π u) ^ (2 * j + 1) = ∫ (u : ↑Sph), F (cz u) * cx u ^ (2 * j + 1)
  simp [Odd.neg_pow (odd_two_mul_add_one j), integral_neg] at this
  --> this : -∫ (a : ↑Sph), F (cz a) * cx a ^ (2 * j + 1) = ∫ (u : ↑Sph), F (cz u) * cx u ^ (2 * j + 1)
  linarith
lemma z_moment (n : ℕ) : ∫ u, (cz u ^ 2) ^ n = 1 / (2 * n + 1) := by
  simp only [← pow_mul]
  --> ⊢ ∫ (u : ↑Sph), cz u ^ (2 * n) = 1 / (2 * ↑n + 1)
  induction n with
  --> ⊢ ∫ (u : ↑Sph), cz u ^ (2 * 0) = 1 / (2 * ↑0 + 1)
  | zero => simp
  | succ n ih =>
    --> ih : ∫ (u : ↑Sph), cz u ^ (2 * n) = 1 / (2 * ↑n + 1)
    --> ⊢ ∫ (u : ↑Sph), cz u ^ (2 * (n + 1)) = 1 / (2 * ↑(n + 1) + 1)
    have h1 := parts (F := fun _ => 1) continuous_const (2 * n)
    --> h1 : (↑(2 * n) + 1) * ∫ (u : ↑Sph), 1 * (cy u ^ 2 * cx u ^ (2 * n)) = ∫ (u : ↑Sph), 1 * cx u ^ (2 * n + 2)
    rw [← int_swap, ← int_swap (fun u => 1 * cx u ^ _)] at h1
    --> h1 : (↑(2 * n) + 1) * ∫ (u : ↑Sph), 1 * (cy (swap u) ^ 2 * cx (swap u) ^ (2 * n)) = ∫ (u : ↑Sph), 1 * cx (swap u) ^ (2 * n + 2)
    simp only [cx_swap, cy_swap, one_mul] at h1
    --> h1 : (↑(2 * n) + 1) * ∫ (u : ↑Sph), cy u ^ 2 * cz u ^ (2 * n) = ∫ (u : ↑Sph), cz u ^ (2 * n + 2)
    have h2 := int_rz (π / 2) fun u => cy u ^ 2 * cz u ^ (2 * n)
    --> h2 : ∫ (u : ↑Sph), cy (rz (π / 2) u) ^ 2 * cz (rz (π / 2) u) ^ (2 * n) = ∫ (u : ↑Sph), cy u ^ 2 * cz u ^ (2 * n)
    simp at h2
    --> h2 : ∫ (u : ↑Sph), cx u ^ 2 * cz u ^ (2 * n) = ∫ (u : ↑Sph), cy u ^ 2 * cz u ^ (2 * n)
    have h3 : ∫ u, cz u ^ (2 * n) = (∫ u, cx u ^ 2 * cz u ^ (2 * n)) +
        (∫ u, cy u ^ 2 * cz u ^ (2 * n)) + ∫ u, cz u ^ (2 * n + 2) := by
      rw [← integral_add (cint (by fun_prop)) (cint (by fun_prop)),
        ← integral_add (cint (by fun_prop)) (cint (by fun_prop))]
      --> ⊢ ∫ (u : ↑Sph), cz u ^ (2 * n) = ∫ (a : ↑Sph), cx a ^ 2 * cz a ^ (2 * n) + cy a ^ 2 * cz a ^ (2 * n) + cz a ^ (2 * n + 2)
      congr 1; ext u; /-> u : ↑Sph  ⊢ cz u ^ (2 * n) = cx u ^ 2 * cz u ^ (2 * n) + cy u ^ 2 * cz u ^ (2 * n) + cz u ^ (2 * n + 2) -/ linear_combination -cz u ^ (2 * n) * unit u
    rw [h3, h2, ← h1] at ih
    --> ih : ((∫ (u : ↑Sph), cy u ^ 2 * cz u ^ (2 * n)) + ∫ (u : ↑Sph), cy u ^ 2 * cz u ^ (2 * n)) + (↑(2 * n) + 1) * ∫ (u : ↑Sph), cy u ^ 2 * cz u ^ (2 * n) = 1 / (2 * ↑n + 1)
    rw [Nat.mul_succ, ← h1]
    --> ⊢ (↑(2 * n) + 1) * ∫ (u : ↑Sph), cy u ^ 2 * cz u ^ (2 * n) = 1 / (2 * ↑(n + 1) + 1)
    rw [eq_div_iff (by positivity)] at ih ⊢
    --> ih : (… + …) * (2 * ↑n + 1) = 1
    --> ⊢ ((↑(2 * n) + 1) * ∫ (u : ↑Sph), cy u ^ 2 * cz u ^ (2 * n)) * (2 * ↑(n + 1) + 1) = 1
    push_cast at ih ⊢; /-> ih : (… + (2 * ↑n + 1) * …) * (2 * ↑n + 1) = 1  ⊢ ((2 * ↑n + 1) * ∫ (u : ↑Sph), cy u ^ 2 * cz u ^ (2 * n)) * (2 * (↑n + 1) + 1) = 1 -/ linear_combination ih

lemma archimedes_cont {F : ℝ → ℝ} (hF : Continuous F) :
    ∫ u, F (cz u ^ 2) = ∫ z in (0 : ℝ)..1, F (z ^ 2) := by
  have hp (p : Polynomial ℝ) : ∫ u, p.eval (cz u ^ 2) = ∫ z in (0 : ℝ)..1, p.eval (z ^ 2) := by
    induction p using Polynomial.induction_on' with
    | add p q hp hq =>
      --> q : Polynomial ℝ
      --> hp : ∫ (u : ↑Sph), Polynomial.eval (cz u ^ 2) p = ∫ (z : ℝ) in 0..1, Polynomial.eval (z ^ 2) p
      --> hq : ∫ (u : ↑Sph), Polynomial.eval (cz u ^ 2) q = ∫ (z : ℝ) in 0..1, Polynomial.eval (z ^ 2) q
      --> ⊢ ∫ (u : ↑Sph), Polynomial.eval (cz u ^ 2) (p + q) = ∫ (z : ℝ) in 0..1, Polynomial.eval (z ^ 2) (p + q)
      simp only [Polynomial.eval_add]
      --> ⊢ ∫ (u : ↑Sph), Polynomial.eval (cz u ^ 2) p + Polynomial.eval (cz u ^ 2) q = ∫ (z : ℝ) in 0..1, Polynomial.eval (z ^ 2) p + Polynomial.eval (z ^ 2) q
      rw [integral_add (cint (by fun_prop)) (cint (by fun_prop)), hp, hq, intervalIntegral.integral_add] <;>
        exact Continuous.intervalIntegrable (by fun_prop) _ _
    | monomial n a =>
      --> n : ℕ;  a : ℝ
      --> ⊢ ∫ (u : ↑Sph), Polynomial.eval (cz u ^ 2) ((Polynomial.monomial n) a) = ∫ (z : ℝ) in 0..1, Polynomial.eval (z ^ 2) ((Polynomial.monomial n) a)
      simp only [Polynomial.eval_monomial, integral_const_mul, z_moment]
      --> ⊢ a * (1 / (2 * ↑n + 1)) = ∫ (z : ℝ) in 0..1, a * (z ^ 2) ^ n
      simp [← pow_mul]
  apply eq_of_forall_dist_le
  --> ⊢ ∀ ε > 0, dist (∫ (u : ↑Sph), F (cz u ^ 2)) (∫ (z : ℝ) in 0..1, F (z ^ 2)) ≤ ε
  intro ε hε
  --> ε : ℝ;  hε : ε > 0
  obtain ⟨p, h⟩ := exists_polynomial_near_of_continuousOn 0 1 F hF.continuousOn (ε / 2) (by positivity)
  --> p : Polynomial ℝ;  h : ∀ x ∈ Set.Icc 0 1, |Polynomial.eval x p - F x| < ε / 2
  have h1 := norm_integral_le_of_norm_le_const (μ := volume) (f := fun u => p.eval (cz u ^ 2) - F (cz u ^ 2))
    (.of_forall fun u => (h _ ⟨sq_nonneg _, cz_le u⟩).le)
  --> h1 : ‖∫ (x : ↑Sph), Polynomial.eval (cz x ^ 2) p - F (cz x ^ 2)‖ ≤ ε / 2 * volume.real Set.univ
  have h2 := intervalIntegral.norm_integral_le_of_norm_le_const (a := 0) (b := 1)
    (f := fun z : ℝ => p.eval (z ^ 2) - F (z ^ 2)) (fun z hz => (h _ ⟨sq_nonneg _, by
      --> z : ℝ;  hz : z ∈ Set.uIoc 0 1  ⊢ z ^ 2 ≤ 1
      simp at hz; nlinarith⟩).le)
  --> h2 : ‖∫ (x : ℝ) in 0..1, Polynomial.eval (x ^ 2) p - F (x ^ 2)‖ ≤ ε / 2 * |1 - 0|
  rw [integral_sub (cint (by fun_prop)) (cint (by fun_prop)), hp] at h1
  --> h1 : ‖(∫ (z : ℝ) in 0..1, Polynomial.eval (z ^ 2) p) - ∫ (a : ↑Sph), F (cz a ^ 2)‖ ≤ ε / 2 * volume.real Set.univ
  rw [intervalIntegral.integral_sub (Continuous.intervalIntegrable (by fun_prop) _ _)
    (Continuous.intervalIntegrable (by fun_prop) _ _)] at h2
  --> h2 : ‖(∫ (x : ℝ) in 0..1, Polynomial.eval (x ^ 2) p) - ∫ (x : ℝ) in 0..1, F (x ^ 2)‖ ≤ ε / 2 * |1 - 0|
  simp only [norm_eq_abs, probReal_univ, sub_zero, abs_one, dist_eq, abs_le] at h1 h2 ⊢
  --> h1 : -(ε / 2 * 1) ≤ … ∧ (∫ (z : ℝ) in 0..1, Polynomial.eval (z ^ 2) p) - ∫ (a : ↑Sph), F (cz a ^ 2) ≤ ε / 2 * 1
  --> h2 : -(ε / 2 * 1) ≤ … ∧ (∫ (x : ℝ) in 0..1, Polynomial.eval (x ^ 2) p) - ∫ (x : ℝ) in 0..1, F (x ^ 2) ≤ ε / 2 * 1
  --> ⊢ -ε ≤ (∫ (u : ↑Sph), F (cz u ^ 2)) - ∫ (z : ℝ) in 0..1, F (z ^ 2) ∧ (∫ (u : ↑Sph), F (cz u ^ 2)) - ∫ (z : ℝ) in 0..1, F (z ^ 2) ≤ ε
  constructor <;> linarith [h1.1, h1.2, h2.1, h2.2]
lemma cap_measure {a : ℝ} (h0 : 0 ≤ a) (h1 : a ≤ 1) : volume.real {u : Sph | cz u ^ 2 ≤ a ^ 2} = a := by
  have : (volume : Measure Sph).map (fun u => cz u ^ 2) =
      (volume.restrict (Set.Ioc (0 : ℝ) 1)).map (fun z => z ^ 2) := by
    apply ext_of_forall_integral_eq_of_IsFiniteMeasure
    --> ⊢ ∀ (f : BoundedContinuousFunction ℝ ℝ), ∫ (x : ℝ), f x ∂… = ∫ (x : ℝ), f x ∂…
    intro F
    --> F : BoundedContinuousFunction ℝ ℝ  ⊢ ∫ (x : ℝ), F x ∂… = ∫ (x : ℝ), F x ∂…
    rw [integral_map (by fun_prop) F.continuous.aestronglyMeasurable,
      integral_map (by fun_prop) F.continuous.aestronglyMeasurable, archimedes_cont F.continuous,
      intervalIntegral.integral_of_le zero_le_one]
  have := congrArg (fun m => m.real (Set.Iic (a ^ 2))) this
  --> this : (Measure.map (fun u => cz u ^ 2) volume).real (Set.Iic (a ^ 2)) = (Measure.map (fun z => z ^ 2) (volume.restrict (Set.Ioc 0 1))).real (Set.Iic (a ^ 2))
  rw [map_measureReal_apply (by fun_prop) measurableSet_Iic, map_measureReal_apply (by fun_prop) measurableSet_Iic,
    measureReal_restrict_apply' measurableSet_Ioc] at this
  --> this : volume.real ((fun u => cz u ^ 2) ⁻¹' Set.Iic (a ^ 2)) = volume.real ((fun z => z ^ 2) ⁻¹' Set.Iic (a ^ 2) ∩ Set.Ioc 0 1)
  refine this.trans ?_
  --> ⊢ volume.real ((fun z => z ^ 2) ⁻¹' Set.Iic (a ^ 2) ∩ Set.Ioc 0 1) = a
  rw [show (fun z : ℝ => z ^ 2) ⁻¹' Set.Iic (a ^ 2) ∩ Set.Ioc 0 1 = Set.Ioc 0 a by
    ext z; simp only [Set.mem_inter_iff, Set.mem_preimage, Set.mem_Iic, Set.mem_Ioc]
    --> z : ℝ  ⊢ z ^ 2 ≤ a ^ 2 ∧ 0 < z ∧ z ≤ 1 ↔ 0 < z ∧ z ≤ a
    exact ⟨fun h => ⟨h.2.1, le_of_sq_le_sq h.1 h0⟩, fun h => ⟨by nlinarith, h.1, by linarith⟩⟩]
  --> ⊢ volume.real (Set.Ioc 0 a) = a
  simp [h0]

lemma wallis (i : ℕ) : ∫ u, √(1 - cz u ^ 2) * (cz u ^ 2) ^ i = π / 4 * wal i / (i + 1) := by
  rw [archimedes_cont (F := fun y => √(1 - y) * y ^ i) (by fun_prop)]
  --> ⊢ ∫ (z : ℝ) in 0..1, √(1 - z ^ 2) * (z ^ 2) ^ i = π / 4 * wal i / (↑i + 1)
  have h (n : ℕ) : ∫ t in (0 : ℝ)..π / 2, sin t ^ (2 * n) = π / 2 * wal n := by
    induction n with
    --> ⊢ ∫ (t : ℝ) in 0..π / 2, sin t ^ (2 * 0) = π / 2 * wal 0
    | zero => simp [wal_zero]
    --> ih : ∫ (t : ℝ) in 0..π / 2, sin t ^ (2 * n) = π / 2 * wal n
    --> ⊢ ∫ (t : ℝ) in 0..π / 2, sin t ^ (2 * (n + 1)) = π / 2 * wal (n + 1)
    | succ n ih => rw [Nat.mul_succ, integral_sin_pow, ih, wal_succ]; simp; /-> ⊢ (2 * ↑n + 1) / (2 * ↑n + 2) * (π / 2 * wal n) = π / 2 * ((2 * ↑n + 1) / (2 * ↑n + 2) * wal n) -/ ring
  have := intervalIntegral.integral_comp_mul_deriv (a := 0) (b := π / 2) (g := fun z => √(1 - z ^ 2) * (z ^ 2) ^ i)
    (fun t _ => hasDerivAt_sin t) continuousOn_cos (by fun_prop)
  --> this : ∫ (x : ℝ) in 0..π / 2, ((fun z => √(1 - z ^ 2) * (z ^ 2) ^ i) ∘ sin) x * cos x = ∫ (x : ℝ) in sin 0..sin (π / 2), √(1 - x ^ 2) * (x ^ 2) ^ i
  rw [sin_zero, sin_pi_div_two] at this
  --> this : … = ∫ (x : ℝ) in 0..1, √(1 - x ^ 2) * (x ^ 2) ^ i
  rw [← this, intervalIntegral.integral_congr (g := fun t => sin t ^ (2 * i) - sin t ^ (2 * (i + 1))),
    intervalIntegral.integral_sub (Continuous.intervalIntegrable (by fun_prop) _ _)
    (Continuous.intervalIntegrable (by fun_prop) _ _), h, h, wal_succ]
  --> ⊢ π / 2 * wal i - π / 2 * ((2 * ↑i + 1) / (2 * ↑i + 2) * wal i) = π / 4 * wal i / (↑i + 1)
  · field_simp; /-> ⊢ wal i * (2 * (↑i + 1) - (2 * ↑i + 1)) * 4 = 2 ^ 2 * wal i -/ ring
  --> ⊢ Set.EqOn (fun x => ((fun z => √(1 - z ^ 2) * (z ^ 2) ^ i) ∘ sin) x * cos x) (fun t => sin t ^ (2 * i) - sin t ^ (2 * (i + 1))) (Set.uIcc 0 (π / 2))
  · intro t ht
    --> t : ℝ;  ht : t ∈ Set.uIcc 0 (π / 2)
    --> ⊢ (fun x => ((fun z => √(1 - z ^ 2) * (z ^ 2) ^ i) ∘ sin) x * cos x) t = (fun t => sin t ^ (2 * i) - sin t ^ (2 * (i + 1))) t
    rw [Set.uIcc_of_le (by positivity)] at ht
    --> ht : t ∈ Set.Icc 0 (π / 2)
    simp only [Function.comp]
    --> ⊢ √(1 - sin t ^ 2) * (sin t ^ 2) ^ i * cos t = sin t ^ (2 * i) - sin t ^ (2 * (i + 1))
    rw [← cos_eq_sqrt_one_sub_sin_sq (by linarith [ht.1, pi_pos]) ht.2, ← pow_mul]
    --> ⊢ cos t * sin t ^ (2 * i) * cos t = sin t ^ (2 * i) - sin t ^ (2 * (i + 1))
    linear_combination sin t ^ (2 * i) * sin_sq_add_cos_sq t
open Nat in
lemma wallis2 (j : ℕ) : ∀ i : ℕ, ∫ u, √(1 - cz u ^ 2) * (cz u ^ 2) ^ i * (1 - cz u ^ 2) ^ j =
    Real.pi / 4 * (wal i * i !) * ((2 * j + 1) * wal j * j !) / (i + j + 1)! := by
  induction j with
  --> ⊢ ∀ (i : ℕ), ∫ (u : ↑Sph), √(1 - cz u ^ 2) * (cz u ^ 2) ^ i * (1 - cz u ^ 2) ^ 0 = π / 4 * (wal i * ↑i !) * ((2 * ↑0 + 1) * wal 0 * ↑0!) / ↑(i + 0 + 1)!
  | zero => intro i; simp [wallis, wal_zero, factorial_succ]; /-> i : ℕ  ⊢ π / 4 * wal i / (↑i + 1) = π / 4 * (wal i * ↑i !) / ((↑i + 1) * ↑i !) -/ field_simp
  | succ j ih =>
    --> ih : ∀ (i : ℕ), ∫ (u : ↑Sph), √(1 - cz u ^ 2) * (cz u ^ 2) ^ i * (1 - cz u ^ 2) ^ j = π / 4 * (wal i * ↑i !) * ((2 * ↑j + 1) * wal j * ↑j !) / ↑(i + j + 1)!
    --> ⊢ ∀ (i : ℕ), ∫ (u : ↑Sph), √(1 - cz u ^ 2) * (cz u ^ 2) ^ i * (1 - cz u ^ 2) ^ (j + 1) = π / 4 * (wal i * ↑i !) * ((2 * ↑(j + 1) + 1) * wal (j + 1) * ↑(j + 1)!) / ↑(i + (j + 1) + 1)!
    intro i
    --> i : ℕ
    have := congrArg₂ (· - ·) (ih i) (ih (i + 1))
    --> this : (∫ (u : ↑Sph), √(1 - cz u ^ 2) * (cz u ^ 2) ^ i * (1 - cz u ^ 2) ^ j) - ∫ (u : ↑Sph), √(1 - cz u ^ 2) * (cz u ^ 2) ^ (i + 1) * (1 - cz u ^ 2) ^ j = π / 4 * (wal i * ↑i !) * ((2 * ↑j + 1) * wal j * ↑j !) / ↑(i + j + 1)! - π / 4 * (wal (i + 1) * ↑(i + 1)!) * ((2 * ↑j + 1) * wal j * ↑j !) / ↑(i + 1 + j + 1)!
    rw [← integral_sub (cint (by fun_prop)) (cint (by fun_prop))] at this
    --> this : ∫ (a : ↑Sph), √(1 - cz a ^ 2) * (cz a ^ 2) ^ i * (1 - cz a ^ 2) ^ j - √(1 - cz a ^ 2) * (cz a ^ 2) ^ (i + 1) * (1 - cz a ^ 2) ^ j = …
    convert this using 1
    --> ⊢ … = ∫ (a : ↑Sph), √(1 - cz a ^ 2) * (cz a ^ 2) ^ i * (1 - cz a ^ 2) ^ j - √(1 - cz a ^ 2) * (cz a ^ 2) ^ (i + 1) * (1 - cz a ^ 2) ^ j
    · congr 1; ext u; /-> u : ↑Sph  ⊢ … = √(1 - cz u ^ 2) * (cz u ^ 2) ^ i * (1 - cz u ^ 2) ^ j - √(1 - cz u ^ 2) * (cz u ^ 2) ^ (i + 1) * (1 - cz u ^ 2) ^ j -/ ring
    --> ⊢ … = π / 4 * (wal i * ↑i !) * ((2 * ↑j + 1) * wal j * ↑j !) / ↑(i + j + 1)! - π / 4 * (wal (i + 1) * ↑(i + 1)!) * ((2 * ↑j + 1) * wal j * ↑j !) / ↑(i + 1 + j + 1)!
    · rw [show i + 1 + j = i + j + 1 by ring, ← add_assoc]
      --> ⊢ … / ↑(i + j + 1 + 1)! = … - … / ↑(i + j + 1 + 1)!
      simp only [factorial_succ, wal_succ]; push_cast; field_simp; /-> ⊢ wal i * (2 * (↑j + 1) + 1) * wal j = wal i * wal j * (2 * (↑i + ↑j + 1 + 1) - (2 * ↑i + 1)) -/ ring

def bet : ℕ → ℤ | 0 => 1 | k + 1 => -2 * cat k
def ee (m : ℕ) : ℤ := (2 * m + 1) * (m + 1) * cat m
/-- The matrix of the kernel `sin γ` on powers of `cos² θ`, times `16 ^ n * 4 / π`. -/
def kc (n k : ℕ) : ℤ := if k ≤ n then cat n * bet k * ee (n - k) else 0
lemma odd_ne (k : ℕ) : (1 - 2 * k : ℝ) ≠ 0 := by
  have : (1 - 2 * k : ℤ) ≠ 0 := by omega
  exact_mod_cast this
lemma bet_succ (k : ℕ) : (bet (k + 1) : ℝ) = (4 * k - 2) / (k + 1) * bet k := by
  cases k with
  --> ⊢ ↑(bet (0 + 1)) = (4 * ↑0 - 2) / (↑0 + 1) * ↑(bet 0)
  | zero => simp [bet, cat_zero]
  --> ⊢ ↑(bet (k + 1 + 1)) = (4 * ↑(k + 1) - 2) / (↑(k + 1) + 1) * ↑(bet (k + 1))
  | succ k => simp only [bet]; push_cast; rw [cat_succ']; field_simp; /-> ⊢ -((4 * ↑k + 2) * ↑(cat k) * (↑k + 1 + 1)) = -((↑k + 2) * ↑(cat k) * (4 * (↑k + 1) - 2)) -/ ring
lemma ee_eq (m : ℕ) : (ee m : ℝ) = (2 * m + 1) * wal m * 4 ^ m := by
  simp only [ee, wal]; push_cast; /-> ⊢ (2 * ↑m + 1) * (↑m + 1) * ↑(cat m) = (2 * ↑m + 1) * ((↑m + 1) * ↑(cat m) / 4 ^ m) * 4 ^ m -/ field_simp

open Polynomial Nat in
lemma umbral (n : ℕ) (y : ℝ) : ∑ j ∈ range (n + 1), (1 - y) ^ j * y ^ (n - j) * n.choose j * ((2 * j + 1) * wal j) =
    ∑ k ∈ range (n + 1), bet k * ee (n - k) / 4 ^ n * y ^ k := by
  let L : ℝ[X] →ₗ[ℝ] ℝ := lsum fun j => ((2 * j + 1) * wal j) • LinearMap.id
  have h0 (j : ℕ) : L (X ^ j) = (2 * j + 1) * wal j := by
    simp [L, X_pow_eq_monomial]
  have h1 (k : ℕ) : ∀ m : ℕ, L ((1 - X) ^ k * X ^ m) = bet k / 4 ^ k * ((2 * m + 1) * wal m) * k ! * m ! / (k + m)! := by
    induction k with
    --> ⊢ ∀ (m : ℕ), L ((1 - X) ^ 0 * X ^ m) = ↑(bet 0) / 4 ^ 0 * ((2 * ↑m + 1) * wal m) * ↑0! * ↑m ! / ↑(0 + m)!
    | zero => intro m; simp [h0, bet]; /-> m : ℕ  ⊢ (2 * ↑m + 1) * wal m = (2 * ↑m + 1) * wal m * ↑m ! / ↑m ! -/ field_simp
    | succ k ih =>
      --> ih : ∀ (m : ℕ), L ((1 - X) ^ k * X ^ m) = ↑(bet k) / 4 ^ k * ((2 * ↑m + 1) * wal m) * ↑k ! * ↑m ! / ↑(k + m)!
      --> ⊢ ∀ (m : ℕ), L ((1 - X) ^ (k + 1) * X ^ m) = ↑(bet (k + 1)) / 4 ^ (k + 1) * ((2 * ↑m + 1) * wal m) * ↑(k + 1)! * ↑m ! / ↑(k + 1 + m)!
      intro m
      --> m : ℕ
      rw [show ((1 - X) ^ (k + 1) * X ^ m : ℝ[X]) = (1 - X) ^ k * X ^ m - (1 - X) ^ k * X ^ (m + 1) by ring,
        map_sub, ih, ih, show k + 1 + m = k + m + 1 by ring, ← add_assoc]
      --> ⊢ ↑(bet k) / 4 ^ k * ((2 * ↑m + 1) * wal m) * ↑k ! * ↑m ! / ↑(k + m)! - ↑(bet k) / 4 ^ k * ((2 * ↑(m + 1) + 1) * wal (m + 1)) * ↑k ! * ↑(m + 1)! / ↑(k + m + 1)! = … / ↑(k + m + 1)!
      simp only [factorial_succ, wal_succ, bet_succ]; push_cast; field_simp; /-> ⊢ ↑(bet k) * wal m * (2 * (↑k + ↑m + 1) - (2 * (↑m + 1) + 1)) * 4 ^ (k + 1) = ↑(bet k) * 4 ^ k * 2 * wal m * (↑k * 4 - 2) -/ ring
  have := congrArg (fun p => L (p ^ n)) (show ((1 - y) • X + y • 1 : ℝ[X]) = y • (1 - X) + X by module)
  --> this : L (((1 - y) • X + y • 1) ^ n) = L ((y • (1 - X) + X) ^ n)
  simp only [add_pow, map_sum, _root_.smul_pow, one_pow, ← nsmul_eq_mul', mul_smul_comm, smul_mul_assoc, mul_one,
    map_nsmul, map_smul, h0, h1] at this
  --> this : ∑ x ∈ range (n + 1), n.choose x • y ^ (n - x) • (1 - y) ^ x • ((x • 2 + 1) * wal x) = ∑ x ∈ range (n + 1), n.choose x • y ^ x • ((n - x)! • x ! • (↑(bet x) / 4 ^ x * (((n - x) • 2 + 1) * wal (n - x))) / ↑(x + (n - x))!)
  convert this using 2 with j hj k hk
  --> j : ℕ;  hj : j ∈ range (n + 1)  ⊢ … = n.choose j • y ^ (n - j) • (1 - y) ^ j • ((j • 2 + 1) * wal j)
  · simp only [smul_eq_mul, nsmul_eq_mul]; /-> ⊢ … = ↑(n.choose j) * (y ^ (n - j) * ((1 - y) ^ j * ((↑j * 2 + 1) * wal j))) -/ ring
  --> k : ℕ;  hk : k ∈ range (n + 1)
  --> ⊢ … = n.choose k • y ^ k • ((n - k)! • k ! • (↑(bet k) / 4 ^ k * (((n - k) • 2 + 1) * wal (n - k))) / ↑(k + (n - k))!)
  · obtain ⟨m, rfl⟩ := Nat.exists_eq_add_of_le (mem_range_succ_iff.1 hk)
    --> m : ℕ
    --> this : ∑ x ∈ range (k + m + 1), (k + m).choose x • y ^ (k + m - x) • (1 - y) ^ x • ((x • 2 + 1) * wal x) = ∑ x ∈ range (k + m + 1), (k + m).choose x • y ^ x • ((k + m - x)! • x ! • (↑(bet x) / 4 ^ x * (((k + m - x) • 2 + 1) * wal (k + m - x))) / ↑(x + (k + m - x))!)
    --> hk : k ∈ range (k + m + 1)
    --> ⊢ ↑(bet k) * ↑(ee (k + m - k)) / 4 ^ (k + m) * y ^ k = (k + m).choose k • y ^ k • ((k + m - k)! • k ! • (↑(bet k) / 4 ^ k * (((k + m - k) • 2 + 1) * wal (k + m - k))) / ↑(k + (k + m - k))!)
    simp only [smul_eq_mul, nsmul_eq_mul, Nat.add_sub_cancel_left, ee_eq, Nat.cast_add_choose, pow_add]
    --> ⊢ ↑(bet k) * ((2 * ↑m + 1) * wal m * 4 ^ m) / (4 ^ k * 4 ^ m) * y ^ k = ↑(k + m)! / (↑k ! * ↑m !) * (y ^ k * (↑m ! * (↑k ! * (↑(bet k) / 4 ^ k * ((↑m * 2 + 1) * wal m))) / ↑(k + m)!))
    field_simp

lemma sum_even (a : ℕ → ℝ) (h : ∀ j, a (2 * j + 1) = 0) (n : ℕ) :
    ∑ i ∈ range (2 * n + 1), a i = ∑ j ∈ range (n + 1), a (2 * j) := by
  induction n with
  --> ⊢ ∑ i ∈ range (2 * 0 + 1), a i = ∑ j ∈ range (0 + 1), a (2 * j)
  | zero => simp
  --> ih : ∑ i ∈ range (2 * n + 1), a i = ∑ j ∈ range (n + 1), a (2 * j)
  --> ⊢ ∑ i ∈ range (2 * (n + 1) + 1), a i = ∑ j ∈ range (n + 1 + 1), a (2 * j)
  | succ n ih => rw [sum_range_succ, sum_range_succ _ (n + 1), ← ih, Nat.mul_succ, sum_range_succ, h, add_zero]

open Nat in
lemma funk_hecke (n : ℕ) (e u : Sph) : ∫ v, sn u v * (dot e v ^ 2) ^ n =
    Real.pi / 4 * ∑ k ∈ range (n + 1), kc n k / 16 ^ n * (dot e u ^ 2) ^ k := by
  obtain ⟨L, rfl⟩ := transitive u
  --> L : Space ≃ₗᵢ[ℝ] Space
  --> ⊢ ∫ (v : ↑Sph), sn (act L pole) v * (dot e v ^ 2) ^ n = π / 4 * ∑ k ∈ range (n + 1), ↑(kc n k) / 16 ^ n * (dot e (act L pole) ^ 2) ^ k
  rw [← int_act L, ← act_symm L e]
  --> ⊢ ∫ (u : ↑Sph), sn (act L pole) (act L u) * (dot (act L (act L.symm e)) (act L u) ^ 2) ^ n = π / 4 * ∑ k ∈ range (n + 1), ↑(kc n k) / 16 ^ n * (dot (act L (act L.symm e)) (act L pole) ^ 2) ^ k
  generalize act L.symm e = e
  --> ⊢ ∫ (u : ↑Sph), sn (act L pole) (act L u) * (dot (act L e) (act L u) ^ 2) ^ n = π / 4 * ∑ k ∈ range (n + 1), ↑(kc n k) / 16 ^ n * (dot (act L e) (act L pole) ^ 2) ^ k
  simp only [sn_act, dot_act]
  --> ⊢ ∫ (u : ↑Sph), sn pole u * (dot e u ^ 2) ^ n = π / 4 * ∑ x ∈ range (n + 1), ↑(kc n x) / 16 ^ n * (dot e pole ^ 2) ^ x
  obtain ⟨s, a, hx, hy⟩ : ∃ s a, cx e = s * cos a ∧ cy e = s * sin a :=
    ⟨_, _, (Complex.norm_mul_cos_arg ⟨cx e, cy e⟩).symm, (Complex.norm_mul_sin_arg ⟨cx e, cy e⟩).symm⟩
  have hs : s ^ 2 = 1 - cz e ^ 2 := by
    have := unit e; rw [hx, hy] at this; /-> this : (s * cos a) ^ 2 + (s * sin a) ^ 2 + cz e ^ 2 = 1 -/ linear_combination this - s ^ 2 * sin_sq_add_cos_sq a
  have h (v) : sn pole (rz a v) * (dot e (rz a v) ^ 2) ^ n = ∑ i ∈ range (2 * n + 1),
      (s ^ i * cz e ^ (2 * n - i) * (2 * n).choose i) * (√(1 - cz v ^ 2) * cz v ^ (2 * n - i) * cx v ^ i) := by
    rw [show dot e (rz a v) = s * cx v + cz e * cz v by
      simp only [dot, hx, hy, cx_rz, cy_rz, cz_rz]; /-> ⊢ s * cos a * (cos a * cx v - sin a * cy v) + s * sin a * (sin a * cx v + cos a * cy v) + cz e * cz v = s * cx v + cz e * cz v -/ linear_combination s * cx v * sin_sq_add_cos_sq a,
      ← pow_mul, add_pow, mul_sum]
    --> ⊢ ∑ i ∈ range (2 * n + 1), sn pole (rz a v) * ((s * cx v) ^ i * (cz e * cz v) ^ (2 * n - i) * ↑((2 * n).choose i)) = …
    simp only [sn, dot_pole, cz_rz]
    --> ⊢ ∑ x ∈ range (2 * n + 1), √(1 - cz v ^ 2) * ((s * cx v) ^ x * (cz e * cz v) ^ (2 * n - x) * ↑((2 * n).choose x)) = …
    exact sum_congr rfl fun i _ => by ring
  rw [← int_rz a]
  --> ⊢ ∫ (u : ↑Sph), sn pole (rz a u) * (dot e (rz a u) ^ 2) ^ n = …
  simp only [h]
  --> ⊢ ∫ (u : ↑Sph), ∑ i ∈ range (2 * n + 1), s ^ i * cz e ^ (2 * n - i) * ↑((2 * n).choose i) * (√(1 - cz u ^ 2) * cz u ^ (2 * n - i) * cx u ^ i) = …
  rw [integral_finsetSum _ fun i _ => cint (by fun_prop), dot_comm, dot_pole]
  --> ⊢ ∑ i ∈ range (2 * n + 1), ∫ (a : ↑Sph), … * (√(1 - cz a ^ 2) * cz a ^ (2 * n - i) * cx a ^ i) = π / 4 * ∑ x ∈ range (n + 1), ↑(kc n x) / 16 ^ n * (cz e ^ 2) ^ x
  simp only [integral_const_mul]
  --> ⊢ ∑ x ∈ range (2 * n + 1), s ^ x * cz e ^ (2 * n - x) * ↑((2 * n).choose x) * ∫ (a : ↑Sph), √(1 - cz a ^ 2) * cz a ^ (2 * n - x) * cx a ^ x = …
  rw [sum_even _ fun j => by rw [odd_moment j fun z => √(1 - z ^ 2) * z ^ _, mul_zero]]
  --> ⊢ ∑ j ∈ range (n + 1), s ^ (2 * j) * cz e ^ (2 * n - 2 * j) * ↑((2 * n).choose (2 * j)) * ∫ (a : ↑Sph), √(1 - cz a ^ 2) * cz a ^ (2 * n - 2 * j) * cx a ^ (2 * j) = …
  have := congrArg (Real.pi / 4 * (wal n / (n + 1)) * ·) (umbral n (cz e ^ 2))
  --> this : π / 4 * (wal n / (↑n + 1)) * ∑ j ∈ range (n + 1), (1 - cz e ^ 2) ^ j * (cz e ^ 2) ^ (n - j) * ↑(n.choose j) * ((2 * ↑j + 1) * wal j) = π / 4 * (wal n / (↑n + 1)) * ∑ k ∈ range (n + 1), ↑(bet k) * ↑(ee (n - k)) / 4 ^ n * (cz e ^ 2) ^ k
  simp only [mul_sum] at this ⊢
  --> this : ∑ i ∈ range (n + 1), π / 4 * (wal n / (↑n + 1)) * ((1 - cz e ^ 2) ^ i * (cz e ^ 2) ^ (n - i) * ↑(n.choose i) * ((2 * ↑i + 1) * wal i)) = ∑ i ∈ range (n + 1), π / 4 * (wal n / (↑n + 1)) * (↑(bet i) * ↑(ee (n - i)) / 4 ^ n * (cz e ^ 2) ^ i)
  --> ⊢ … = ∑ i ∈ range (n + 1), π / 4 * (↑(kc n i) / 16 ^ n * (cz e ^ 2) ^ i)
  have hf (m : ℕ) : ((2 * m)! : ℝ) = wal m * 4 ^ m * m ! * m ! := by
    induction m with
    --> ⊢ ↑(2 * 0)! = wal 0 * 4 ^ 0 * ↑0! * ↑0!
    | zero => simp [wal_zero]
    --> ih : ↑(2 * m)! = wal m * 4 ^ m * ↑m ! * ↑m !
    --> ⊢ ↑(2 * (m + 1))! = wal (m + 1) * 4 ^ (m + 1) * ↑(m + 1)! * ↑(m + 1)!
    | succ m ih => rw [Nat.mul_succ]; simp only [factorial_succ, wal_succ]; push_cast; rw [ih]; field_simp; /-> ⊢ 2 * (2 * ↑m + 1 + 1) * wal m * 4 ^ m = wal m * (↑m + 1) * 4 ^ (m + 1) -/ ring
  have hw (m : ℕ) : wal m ≠ 0 := fun h => by have := hf m; /-> m : ℕ;  h : wal m = 0;  this : ↑(2 * m)! = wal m * 4 ^ m * ↑m ! * ↑m !  ⊢ False -/ simp [h, factorial_ne_zero] at this
  convert this using 2 with j hj k hk
  --> j : ℕ;  hj : j ∈ range (n + 1)
  --> ⊢ … = π / 4 * (wal n / (↑n + 1)) * ((1 - cz e ^ 2) ^ j * (cz e ^ 2) ^ (n - j) * ↑(n.choose j) * ((2 * ↑j + 1) * wal j))
  · obtain ⟨m, rfl⟩ := Nat.exists_eq_add_of_le (mem_range_succ_iff.1 hj)
    --> m : ℕ
    --> h : ∀ (v : ↑Sph), sn pole (rz a v) * (dot e (rz a v) ^ 2) ^ (j + m) = ∑ i ∈ range (2 * (j + m) + 1), s ^ i * cz e ^ (2 * (j + m) - i) * ↑((2 * (j + m)).choose i) * (√(1 - cz v ^ 2) * cz v ^ (2 * (j + m) - i) * cx v ^ i)
    --> this : ∑ i ∈ range (j + m + 1), π / 4 * (wal (j + m) / (↑(j + m) + 1)) * ((1 - cz e ^ 2) ^ i * (cz e ^ 2) ^ (j + m - i) * ↑((j + m).choose i) * ((2 * ↑i + 1) * wal i)) = ∑ i ∈ range (j + m + 1), π / 4 * (wal (j + m) / (↑(j + m) + 1)) * (↑(bet i) * ↑(ee (j + m - i)) / 4 ^ (j + m) * (cz e ^ 2) ^ i)
    --> hj : j ∈ range (j + m + 1)
    --> ⊢ s ^ (2 * j) * cz e ^ (2 * (j + m) - 2 * j) * ↑((2 * (j + m)).choose (2 * j)) * ∫ (a : ↑Sph), √(1 - cz a ^ 2) * cz a ^ (2 * (j + m) - 2 * j) * cx a ^ (2 * j) = π / 4 * (wal (j + m) / (↑(j + m) + 1)) * ((1 - cz e ^ 2) ^ j * (cz e ^ 2) ^ (j + m - j) * ↑((j + m).choose j) * ((2 * ↑j + 1) * wal j))
    rw [even_moment j (fun z => √(1 - z ^ 2) * z ^ _) (by fun_prop), Nat.mul_add]
    --> ⊢ s ^ (2 * j) * cz e ^ (2 * j + 2 * m - 2 * j) * ↑((2 * j + 2 * m).choose (2 * j)) * (wal j * ∫ (u : ↑Sph), √(1 - cz u ^ 2) * cz u ^ (2 * j + 2 * m - 2 * j) * (1 - cz u ^ 2) ^ j) = …
    simp only [Nat.add_sub_cancel_left, pow_mul, hs, wallis2, Nat.cast_add_choose]
    --> ⊢ (1 - cz e ^ 2) ^ j * (cz e ^ 2) ^ m * (↑(2 * j + 2 * m)! / (↑(2 * j)! * ↑(2 * m)!)) * (wal j * (π / 4 * (wal m * ↑m !) * ((2 * ↑j + 1) * wal j * ↑j !) / ↑(m + j + 1)!)) = … * ((1 - cz e ^ 2) ^ j * (cz e ^ 2) ^ m * (↑(j + m)! / (↑j ! * ↑m !)) * ((2 * ↑j + 1) * wal j))
    rw [← Nat.mul_add, hf, hf, hf, add_comm m j, factorial_succ, pow_add]
    --> ⊢ (1 - cz e ^ 2) ^ j * (cz e ^ 2) ^ m * (wal (j + m) * (4 ^ j * 4 ^ m) * ↑(j + m)! * ↑(j + m)! / (wal j * 4 ^ j * ↑j ! * ↑j ! * (wal m * 4 ^ m * ↑m ! * ↑m !))) * (wal j * (… / ↑((j + m + 1) * (j + m)!))) = …
    have := hw m; have := hw j
    --> this✝ : wal m ≠ 0;  this : wal j ≠ 0
    push_cast; /-> ⊢ … * (wal j * (… / ((↑j + ↑m + 1) * ↑(j + m)!))) = π / 4 * (wal (j + m) / (↑j + ↑m + 1)) * … -/ field_simp
  --> k : ℕ;  hk : k ∈ range (n + 1)
  --> ⊢ π / 4 * (↑(kc n k) / 16 ^ n * (cz e ^ 2) ^ k) = π / 4 * (wal n / (↑n + 1)) * (↑(bet k) * ↑(ee (n - k)) / 4 ^ n * (cz e ^ 2) ^ k)
  · rw [kc, if_pos (mem_range_succ_iff.1 hk), wal, show (16 : ℝ) ^ n = 4 ^ n * 4 ^ n by rw [← mul_pow]; /-> ⊢ 16 ^ n = (4 * 4) ^ n -/ norm_num]
    --> ⊢ π / 4 * (↑(cat n * bet k * ee (n - k)) / (4 ^ n * 4 ^ n) * (cz e ^ 2) ^ k) = π / 4 * ((↑n + 1) * ↑(cat n) / 4 ^ n / (↑n + 1)) * …
    push_cast; /-> ⊢ π / 4 * (↑(cat n) * ↑(bet k) * ↑(ee (n - k)) / (4 ^ n * 4 ^ n) * (cz e ^ 2) ^ k) = … -/ field_simp

def tilt (a b : ℝ) (h : a ^ 2 + b ^ 2 = 1) (t : ℝ) : Sph :=
  pt (sin t * a) (sin t * b) (cos t) (by linear_combination sin t ^ 2 * h + sin_sq_add_cos_sq t)
lemma dot_tilt (a b h t u) : dot (tilt a b h t) u = cos t * cz u + sin t * (a * cx u + b * cy u) := by
  rw [tilt, dot_pt]; /-> ⊢ sin t * a * cx u + sin t * b * cy u + cos t * cz u = cos t * cz u + sin t * (a * cx u + b * cy u) -/ ring

lemma funk_hecke_one {P P' Q Q'} (hP : Der P P') (hQ : Der Q Q')
    (h : ∀ e u, ∫ v, (1 - sn u v) * P (dot e v) = Q (dot e u)) (a b : ℝ) (hab : a ^ 2 + b ^ 2 = 1) (u : Sph) :
    ∫ v, (1 - sn u v) * (P' (cz v) * (a * cx v + b * cy v)) = Q' (cz u) * (a * cx u + b * cy u) := by
  have h1 := hP.int (w := fun v => 1 - sn u v) (B := fun v => a * cx v + b * cy v) (by fun_prop) cont_cz (by fun_prop)
  --> h1 : HasDerivAt (fun a_1 => ∫ (u_1 : ↑Sph), (1 - sn u u_1) * P (cos a_1 * cz u_1 + sin a_1 * (a * cx u_1 + b * cy u_1))) (∫ (u_1 : ↑Sph), (1 - sn u u_1) * (P' (cz u_1) * (a * cx u_1 + b * cy u_1))) 0
  have h2 := hQ.turn (cz u) (a * cx u + b * cy u) 0
  --> h2 : HasDerivAt (fun a_1 => Q (cos a_1 * cz u + sin a_1 * (a * cx u + b * cy u))) (Q' (cos 0 * cz u + sin 0 * (a * cx u + b * cy u)) * (-sin 0 * cz u + cos 0 * (a * cx u + b * cy u))) 0
  simp only [← dot_tilt a b hab, h] at h1
  --> h1 : HasDerivAt (fun a_1 => Q (dot (tilt a b hab a_1) u)) … 0
  simp only [dot_tilt] at h1
  --> h1 : HasDerivAt (fun a_1 => Q (cos a_1 * cz u + sin a_1 * (a * cx u + b * cy u))) … 0
  simpa using h1.unique h2

structure Density (f : Sph → ℝ) : Prop where
  cont : Continuous f
  pos : ∀ u, 0 < f u
  one : ∫ u, f u = 1
def entropy (f : Sph → ℝ) : ℝ := ∫ u, f u * log (f u)
def energy (f : Sph → ℝ) : ℝ := ∫ u, f u * ∫ v, sn u v * f v
def free (lam : ℝ) (f : Sph → ℝ) : ℝ := entropy f + lam * energy f

lemma cont_param {F : Sph → Sph → ℝ} (h : Continuous fun p : Sph × Sph => F p.1 p.2) :
    Continuous fun u => ∫ v, F u v := by
  simpa using continuous_parametric_integral_of_continuous (μ := volume) (f := F) h isCompact_univ

lemma freeEnergy_eq {f : Space → ℝ} (hf : Continuous f) :
    freeEnergy f = free (4 * concentration / π) fun u => f u := by
  unfold freeEnergy free entropy energy
  --> ⊢ ((mean fun u => f u * log (f u)) + 4 * concentration / π * mean fun u => mean fun v => f u * f v * √(1 - inner ℝ u v ^ 2)) = (∫ (u : ↑Sph), (fun u => f ↑u) u * log ((fun u => f ↑u) u)) + 4 * concentration / π * ∫ (u : ↑Sph), (fun u => f ↑u) u * ∫ (v : ↑Sph), sn u v * (fun u => f ↑u) v
  congr 1
  --> ⊢ (mean fun u => f u * log (f u)) = ∫ (u : ↑Sph), (fun u => f ↑u) u * log ((fun u => f ↑u) u)
  · exact mean_eq _ _ (fun _ => rfl) (continuous_mul_log.comp (by fun_prop))
  --> ⊢ (4 * concentration / π * …) = …
  · congr 1
    --> ⊢ (mean fun u => mean fun v => f u * f v * √(1 - inner ℝ u v ^ 2)) = ∫ (u : ↑Sph), (fun u => f ↑u) u * ∫ (v : ↑Sph), sn u v * (fun u => f ↑u) v
    refine mean_eq _ _ (fun u => ?_) (Continuous.mul (by fun_prop) (cont_param (by fun_prop)))
    --> u : ↑Sph  ⊢ (mean fun v => f ↑u * f v * √(1 - inner ℝ (↑u) v ^ 2)) = …
    rw [← integral_const_mul]
    --> ⊢ … = ∫ (a : ↑Sph), (fun u => f ↑u) u * (sn u a * (fun u => f ↑u) a)
    exact mean_eq _ _ (fun v => by rw [sn, dot_eq]; ring) (by fun_prop)

lemma claim_of {b : ℝ} (h : ∀ f, Density f → b ≤ free (4 * concentration / π) f) : Claim b := by
  intro f hf hp h1
  --> f : Space → ℝ;  hf : Continuous f;  hp : ∀ (u : Space), 0 < f u;  h1 : mean f = 1  ⊢ b ≤ freeEnergy f
  rw [freeEnergy_eq hf]
  --> ⊢ b ≤ free (4 * concentration / π) fun u => f ↑u
  exact h _ ⟨by fun_prop, fun u => hp u, by rw [← h1, mean_eq f _ (fun _ => rfl) (by fun_prop)]⟩

lemma not_claim_of {b : ℝ} {g : ℝ → ℝ} (hc : Continuous g) (hp : ∀ y, 0 ≤ y → y ≤ 1 → 0 < g y)
    (h1 : ∫ u, g (cz u ^ 2) = 1) (h : free (4 * concentration / π) (fun u => g (cz u ^ 2)) < b) : ¬Claim b := by
  intro H
  --> H : Claim b  ⊢ False
  have e (u : Sph) : g (min (u.1 2 ^ 2) 1) = g (cz u ^ 2) := congrArg g (min_eq_left (cz_le u))
  have := H (fun r => g (min (r 2 ^ 2) 1)) (by fun_prop) (fun r => hp _ (by positivity) (min_le_right _ _))
    ((mean_eq _ _ e (by fun_prop)).trans h1)
  --> this : b ≤ freeEnergy fun r => g (min (r.ofLp 2 ^ 2) 1)
  rw [freeEnergy_eq (by fun_prop)] at this
  --> this : b ≤ free (4 * concentration / π) fun u => g (min ((↑u).ofLp 2 ^ 2) 1)
  simp only [e] at this
  --> this : b ≤ free (4 * concentration / π) fun u => g (cz u ^ 2)
  linarith

lemma int_sn (u) : ∫ v, sn u v = π / 4 := by simpa [kc, cat_zero, bet, ee] using funk_hecke 0 u u
lemma density_one : Density fun _ => 1 := ⟨continuous_const, by simp, by simp⟩
lemma free_one {c : ℝ} : free (4 * c / π) (fun _ => 1) = c := by simp [free, entropy, energy, int_sn]; /-> ⊢ 4 * c / π * (π / 4) = c -/ field_simp
lemma sci (a D : ℕ) : (OfScientific.ofScientific a true D : ℝ) = a / 10 ^ D := by
  rw [← Rat.cast_ofScientific, show (OfScientific.ofScientific a true D : ℚ) = Rat.ofScientific a true D from rfl,
    Rat.ofScientific_true_def, Rat.mkRat_eq_div]; simp
lemma lt_decimal {c : ℝ} (n d a D : ℕ) (h : c = n / d) (k : 0 < d ∧ n * 10 ^ D < a * d) : c < OfScientific.ofScientific a true D := by
  rw [sci, h, div_lt_div_iff₀ (Nat.cast_pos.2 k.1) (by positivity)]; /-> ⊢ ↑n * 10 ^ D < ↑a * ↑d -/ exact_mod_cast k.2

/-- Turn `f` so that the pole minimises the mean of `P (cos θ)`. -/
lemma gauge {f} (hf : Density f) {P P'} (hP : Der P P') (hle : ∀ u v, P (dot u v) ≤ sn u v) (lam : ℝ) :
    ∃ g, Density g ∧ free lam g = free lam f ∧ ∫ u, g u * P (cz u) ≤ energy g ∧
      ∫ u, g u * (P' (cz u) * cx u) = 0 ∧ ∫ u, g u * (P' (cz u) * cy u) = 0 := by
  have c1 := hf.cont
  --> c1 : Continuous f
  have c2 := hP.cont
  --> c2 : Continuous P
  obtain ⟨n, -, hn⟩ := isCompact_univ.exists_isMinOn ⟨pole, trivial⟩
    (cont_param (F := fun n u => f u * P (dot n u)) (by fun_prop)).continuousOn
  --> n : ↑Sph;  hn : IsMinOn (fun u => ∫ (v : ↑Sph), f v * P (dot u v)) Set.univ n
  obtain ⟨L, rfl⟩ := transitive n
  --> L : Space ≃ₗᵢ[ℝ] Space;  hn : IsMinOn (fun u => ∫ (v : ↑Sph), f v * P (dot u v)) Set.univ (act L pole)
  have hmin (n) : ∫ u, f (act L u) * P (cz u) ≤ ∫ u, f (act L u) * P (dot n u) := by
    have := isMinOn_iff.1 hn (act L n) trivial
    --> this : ∫ (v : ↑Sph), f v * P (dot (act L pole) v) ≤ ∫ (v : ↑Sph), f v * P (dot (act L n) v)
    rw [← int_act L, ← int_act L fun u => f u * P (dot (act L n) u)] at this
    --> this : ∫ (u : ↑Sph), f (act L u) * P (dot (act L pole) (act L u)) ≤ ∫ (u : ↑Sph), f (act L u) * P (dot (act L n) (act L u))
    simpa using this
  have hd (a b : ℝ) (h : a ^ 2 + b ^ 2 = 1) : ∫ u, f (act L u) * (P' (cz u) * (a * cx u + b * cy u)) = 0 := by
    refine IsLocalMin.hasDerivAt_eq_zero (.of_forall fun t => ?_) (hP.int (by fun_prop) cont_cz (by fun_prop))
    --> t : ℝ
    --> ⊢ ∫ (u : ↑Sph), f (act L u) * P (cos 0 * cz u + sin 0 * (a * cx u + b * cy u)) ≤ ∫ (u : ↑Sph), f (act L u) * P (cos t * cz u + sin t * (a * cx u + b * cy u))
    simpa [dot_tilt] using hmin (tilt a b h t)
  have h1 := (int_act L f).trans hf.one
  --> h1 : ∫ (u : ↑Sph), f (act L u) = 1
  refine ⟨fun u => f (act L u), ⟨by fun_prop, fun u => hf.pos _, h1⟩, ?_, ?_, by simpa using hd 1 0, by simpa using hd 0 1⟩
  --> ⊢ (free lam fun u => f (act L u)) = free lam f
  · unfold free entropy energy
    --> ⊢ (∫ (u : ↑Sph), (fun u => f (act L u)) u * log ((fun u => f (act L u)) u)) + lam * ∫ (u : ↑Sph), (fun u => f (act L u)) u * ∫ (v : ↑Sph), sn u v * (fun u => f (act L u)) v = (∫ (u : ↑Sph), f u * log (f u)) + lam * ∫ (u : ↑Sph), f u * ∫ (v : ↑Sph), sn u v * f v
    rw [int_act L fun u => f u * log (f u), ← int_act L fun u => f u * ∫ v, sn u v * f v]
    --> ⊢ (∫ (u : ↑Sph), f u * log (f u)) + … = (∫ (u : ↑Sph), f u * log (f u)) + lam * ∫ (u : ↑Sph), f (act L u) * ∫ (v : ↑Sph), sn (act L u) v * f v
    congr 3; ext u
    --> u : ↑Sph
    --> ⊢ (fun u => f (act L u)) u * ∫ (v : ↑Sph), sn u v * (fun u => f (act L u)) v = f (act L u) * ∫ (v : ↑Sph), sn (act L u) v * f v
    rw [← int_act L fun v => sn _ v * f v]; /-> ⊢ … = f (act L u) * ∫ (u_1 : ↑Sph), sn (act L u) (act L u_1) * f (act L u_1) -/ simp
  --> ⊢ ∫ (u : ↑Sph), (fun u => f (act L u)) u * P (cz u) ≤ energy fun u => f (act L u)
  · rw [← one_mul (∫ u, _), ← h1, ← integral_mul_const]
    --> ⊢ ∫ (a : ↑Sph), f (act L a) * ∫ (u : ↑Sph), (fun u => f (act L u)) u * P (cz u) ≤ energy fun u => f (act L u)
    refine integral_mono (cint (by fun_prop)) (cint (Continuous.mul (by fun_prop) (cont_param (by fun_prop)))) fun u => ?_
    --> u : ↑Sph
    --> ⊢ f (act L u) * … ≤ (fun u => f (act L u)) u * ∫ (v : ↑Sph), sn u v * (fun u => f (act L u)) v
    refine mul_le_mul_of_nonneg_left ((hmin u).trans ?_) (hf.pos _).le
    --> ⊢ ∫ (u_1 : ↑Sph), f (act L u_1) * P (dot u u_1) ≤ ∫ (v : ↑Sph), sn u v * (fun u => f (act L u)) v
    refine integral_mono (cint (by fun_prop)) (cint (by fun_prop)) fun v => ?_
    --> v : ↑Sph  ⊢ f (act L v) * P (dot u v) ≤ sn u v * (fun u => f (act L u)) v
    rw [mul_comm]; /-> ⊢ P (dot u v) * f (act L v) ≤ sn u v * (fun u => f (act L u)) v -/ exact mul_le_mul_of_nonneg_right (hle u v) (hf.pos _).le

end Onsager
end

/-! ## The feature map, averaging about the axis, and the two convexity lemmas -/
noncomputable section
namespace Onsager
open Real Finset
open scoped RealInnerProductSpace

lemma kernel_psd : (Matrix.of fun u v : Sph => 1 - sn u v).PosSemidef := by
  let q (t : ℝ) (n : ℕ) : ℝ := (fun y => (t + y * y) / 2)^[n] 0
  have hq (t n) : q t (n + 1) = (t + q t n * q t n) / 2 := Function.iterate_succ_apply' _ _ _
  have hd : (Matrix.of dot).PosSemidef := by
    refine ⟨by ext u v; simp [dot_comm], fun x => ?_⟩
    --> x : ↑Sph →₀ ℝ  ⊢ 0 ≤ x.sum fun i xi => x.sum fun j xj => star xi * Matrix.of dot i j * xj
    refine (real_inner_self_nonneg (x := ∑ u ∈ x.support, x u • u.1)).trans_eq ?_
    --> ⊢ ⟪∑ u ∈ x.support, x u • ↑u, ∑ u ∈ x.support, x u • ↑u⟫ = …
    rw [sum_inner]
    --> ⊢ ∑ i ∈ x.support, ⟪x i • ↑i, ∑ u ∈ x.support, x u • ↑u⟫ = …
    simp only [Finsupp.sum, inner_sum, real_inner_smul_left, real_inner_smul_right, Matrix.of_apply, dot_eq, star_trivial]
    --> ⊢ ∑ x_1 ∈ x.support, ∑ x_2 ∈ x.support, x x_2 * (x x_1 * ⟪↑x_1, ↑x_2⟫) = ∑ a ∈ x.support, ∑ x_1 ∈ x.support, x a * ⟪↑a, ↑x_1⟫ * x x_1
    exact sum_congr rfl fun u _ => sum_congr rfl fun v _ => by ring
  have h1 (n) : (Matrix.of fun u v : Sph => q (dot u v ^ 2) n).PosSemidef := by
    induction n with
    --> ⊢ (Matrix.of fun u v => q (dot u v ^ 2) 0).PosSemidef
    | zero => exact Matrix.PosSemidef.zero
    | succ n ih =>
      --> ih : (Matrix.of fun u v => q (dot u v ^ 2) n).PosSemidef
      --> ⊢ (Matrix.of fun u v => q (dot u v ^ 2) (n + 1)).PosSemidef
      have := ((hd.hadamard hd).add (ih.hadamard ih)).smul (show (0 : ℝ) ≤ 1 / 2 by norm_num)
      --> this : ((1 / 2) • ((Matrix.of dot).hadamard (Matrix.of dot) + (Matrix.of fun u v => q (dot u v ^ 2) n).hadamard (Matrix.of fun u v => q (dot u v ^ 2) n))).PosSemidef
      refine (congrArg Matrix.PosSemidef ?_).mp this
      --> ⊢ (1 / 2) • ((Matrix.of dot).hadamard (Matrix.of dot) + (Matrix.of fun u v => q (dot u v ^ 2) n).hadamard (Matrix.of fun u v => q (dot u v ^ 2) n)) = Matrix.of fun u v => q (dot u v ^ 2) (n + 1)
      ext u v; simp [hq]; /-> u v : ↑Sph  ⊢ 2⁻¹ * (dot u v * dot u v + q (dot u v ^ 2) n * q (dot u v ^ 2) n) = (dot u v ^ 2 + q (dot u v ^ 2) n * q (dot u v ^ 2) n) / 2 -/ ring
  have h2 (s : ℝ) (h0 : 0 ≤ s) (h1 : s ≤ 1) : Filter.Tendsto (q (1 - s ^ 2)) Filter.atTop (nhds (1 - s)) := by
    have hb (n) : 0 ≤ q (1 - s ^ 2) n ∧ q (1 - s ^ 2) n ≤ 1 - s := by
      induction n with
      --> ⊢ 0 ≤ q (1 - s ^ 2) 0 ∧ q (1 - s ^ 2) 0 ≤ 1 - s
      | zero => simp [q, h1]
      --> ih : 0 ≤ q (1 - s ^ 2) n ∧ q (1 - s ^ 2) n ≤ 1 - s
      --> ⊢ 0 ≤ q (1 - s ^ 2) (n + 1) ∧ q (1 - s ^ 2) (n + 1) ≤ 1 - s
      | succ n ih => rw [hq]; /-> ⊢ 0 ≤ (1 - s ^ 2 + q (1 - s ^ 2) n * q (1 - s ^ 2) n) / 2 ∧ (1 - s ^ 2 + q (1 - s ^ 2) n * q (1 - s ^ 2) n) / 2 ≤ 1 - s -/ constructor <;> nlinarith
    have ht := tendsto_atTop_ciSup (f := q (1 - s ^ 2)) (monotone_nat_of_le_succ fun n => by
      --> n : ℕ  ⊢ q (1 - s ^ 2) n ≤ q (1 - s ^ 2) (n + 1)
      rw [hq]; nlinarith [hb n]) ⟨1 - s, by rintro _ ⟨n, rfl⟩; /-> n : ℕ  ⊢ q (1 - s ^ 2) n ≤ 1 - s -/ exact (hb n).2⟩
    --> ht : Filter.Tendsto (q (1 - s ^ 2)) Filter.atTop (nhds (⨆ i, q (1 - s ^ 2) i))
    generalize ⨆ n, q (1 - s ^ 2) n = a at ht
    --> a : ℝ;  ht : Filter.Tendsto (q (1 - s ^ 2)) Filter.atTop (nhds a)
    have e1 := le_of_tendsto' ht fun n => (hb n).2
    --> e1 : a ≤ 1 - s
    have e2 := tendsto_nhds_unique (ht.comp (Filter.tendsto_add_atTop_nat 1))
      ((((ht.mul ht).const_add (1 - s ^ 2)).div_const 2).congr fun n => (hq _ n).symm)
    --> e2 : a = (1 - s ^ 2 + a * a) / 2
    have : 1 - a = s := (sq_eq_sq₀ (by linarith) h0).1 (by linarith)
    rwa [show 1 - s = a by linarith]
  refine ⟨by ext u v; simp [sn_comm], fun x => ge_of_tendsto' (x := Filter.atTop) ?_ fun n => (h1 n).2 x⟩
  --> x : ↑Sph →₀ ℝ
  --> ⊢ Filter.Tendsto (fun n => x.sum fun i xi => x.sum fun j xj => star xi * Matrix.of (fun u v => q (dot u v ^ 2) n) i j * xj) Filter.atTop (nhds (x.sum fun i xi => x.sum fun j xj => star xi * Matrix.of (fun u v => 1 - sn u v) i j * xj))
  refine tendsto_finsetSum _ fun u _ => tendsto_finsetSum _ fun v _ => Filter.Tendsto.mul_const _ (Filter.Tendsto.const_mul _ ?_)
  --> u : ↑Sph;  x✝¹ : u ∈ x.support;  v : ↑Sph;  x✝ : v ∈ x.support
  --> ⊢ Filter.Tendsto (fun n => Matrix.of (fun u v => q (dot u v ^ 2) n) u v) Filter.atTop (nhds (Matrix.of (fun u v => 1 - sn u v) u v))
  have := h2 _ (sn_nonneg u v) (sn_le u v)
  --> this : Filter.Tendsto (q (1 - sn u v ^ 2)) Filter.atTop (nhds (1 - sn u v))
  rwa [show 1 - sn u v ^ 2 = dot u v ^ 2 by rw [sn, sq_sqrt (by linarith [dot_le u v])]; ring] at this

structure Features where
  H : Type
  [i1 : NormedAddCommGroup H]
  [i2 : InnerProductSpace ℝ H]
  [i3 : CompleteSpace H]
  map : Sph → H
  eq : ∀ u v, ⟪map u, map v⟫ = 1 - sn u v

lemma features_exist : Nonempty Features := by
  let K : Matrix Sph Sph (ℝ →L[ℝ] ℝ) := Matrix.of fun u v => (1 - sn u v) • 1
  have : Fact K.PosSemidef := ⟨by
    --> ⊢ K.PosSemidef
    refine ((RKHS.posSemidef_tfae (K := K)).out 0 2 rfl rfl).2 ⟨?_, fun x => ?_⟩
    --> ⊢ K.IsHermitian
    · apply Matrix.ext; intro u v; /-> u v : ↑Sph  ⊢ K.conjTranspose u v = K u v -/ simp [K, sn_comm]
    --> x : ↑Sph →₀ ℝ  ⊢ 0 ≤ RCLike.re (x.sum fun x_1 w => x.sum fun x' w' => ⟪(K x' x_1) w, w'⟫)
    · refine (kernel_psd.2 x).trans_eq (sum_congr rfl fun u _ => sum_congr rfl fun v _ => ?_)
      --> u : ↑Sph;  x✝¹ : u ∈ x.support;  v : ↑Sph;  x✝ : v ∈ x.support
      --> ⊢ (fun j xj => star (x u) * Matrix.of (fun u v => 1 - sn u v) u j * xj) v (x v) = (fun x' w' => ⟪(K x' u) (x u), w'⟫) v (x v)
      simp [K, sn_comm]; /-> ⊢ x u * (1 - sn u v) * x v = x v * ((1 - sn u v) * x u) -/ ring⟩
  refine ⟨⟨RKHS.OfKernel K, fun u => RKHS.kerFun (RKHS.OfKernel K) u 1, fun u v => ?_⟩⟩
  --> u v : ↑Sph  ⊢ ⟪(RKHS.kerFun (RKHS.OfKernel K) u) 1, (RKHS.kerFun (RKHS.OfKernel K) v) 1⟫ = 1 - sn u v
  rw [← RKHS.kernel_inner, RKHS.OfKernel.kernel_ofKernel]
  --> ⊢ ⟪(K v u) 1, 1⟫ = 1 - sn u v
  simp [K, sn_comm]
def features : Features := Classical.choice features_exist
def Hil : Type := features.H
instance : NormedAddCommGroup Hil := features.i1
instance : InnerProductSpace ℝ Hil := features.i2
instance : CompleteSpace Hil := features.i3
def Φ : Sph → Hil := features.map
lemma inner_Φ (u v) : ⟪Φ u, Φ v⟫ = 1 - sn u v := features.eq u v
@[fun_prop] lemma cont_Φ : Continuous Φ := by
  rw [continuous_iff_continuous_dist]
  --> ⊢ Continuous fun x => dist (Φ x.1) (Φ x.2)
  refine Continuous.congr (f := fun p : Sph × Sph => √(2 * sn p.1 p.2)) (by fun_prop) fun p => ?_
  --> p : ↑Sph × ↑Sph  ⊢ √(2 * sn p.1 p.2) = dist (Φ p.1) (Φ p.2)
  rw [dist_eq_norm, norm_eq_sqrt_real_inner, real_inner_sub_sub_self]
  --> ⊢ √(2 * sn p.1 p.2) = √(⟪Φ p.1, Φ p.1⟫ - 2 * ⟪Φ p.1, Φ p.2⟫ + ⟪Φ p.2, Φ p.2⟫)
  simp only [inner_Φ, sn_self]; congr 1; /-> ⊢ 2 * sn p.1 p.2 = 1 - 0 - 2 * (1 - sn p.1 p.2) + (1 - 0) -/ ring

section Bounded
variable {E F G : Type} [NormedAddCommGroup E] [NormedAddCommGroup F] [NormedAddCommGroup G]
/-- Measurable, with values in a compact set. -/
@[fun_prop] def Bd (f : Sph → E) : Prop := AEStronglyMeasurable f volume ∧ ∃ K, IsCompact K ∧ ∀ u, f u ∈ K
lemma Bd.int {f : Sph → E} (h : Bd f) : Integrable f := by
  obtain ⟨m, K, hK, h⟩ := h
  --> m : AEStronglyMeasurable f volume;  K : Set E;  hK : IsCompact K;  h : ∀ (u : ↑Sph), f u ∈ K
  obtain ⟨C, hC⟩ := hK.isBounded.exists_norm_le
  --> C : ℝ;  hC : ∀ x ∈ K, ‖x‖ ≤ C
  exact .of_bound m C (.of_forall fun u => hC _ (h u))
@[fun_prop] lemma Bd.of_cont {f : Sph → E} (h : Continuous f) : Bd f :=
  ⟨(cint h).1, _, isCompact_range h, Set.mem_range_self⟩
lemma Bd.map2 {f : Sph → E} {g : Sph → F} (hf : Bd f) (hg : Bd g) (o : E → F → G)
    (h : Continuous fun p : E × F => o p.1 p.2) : Bd fun u => o (f u) (g u) := by
  obtain ⟨m, K, hK, a⟩ := hf
  --> m : AEStronglyMeasurable f volume;  K : Set E;  hK : IsCompact K;  a : ∀ (u : ↑Sph), f u ∈ K
  obtain ⟨m', K', hK', a'⟩ := hg
  --> m' : AEStronglyMeasurable g volume;  K' : Set F;  hK' : IsCompact K';  a' : ∀ (u : ↑Sph), g u ∈ K'
  exact ⟨h.comp_aestronglyMeasurable (m.prodMk m'), _, (hK.prod hK').image h, fun u => ⟨(f u, g u), ⟨a u, a' u⟩, rfl⟩⟩
lemma Bd.map {f : Sph → E} (hf : Bd f) (o : E → G) (h : Continuous o) : Bd fun u => o (f u) :=
  hf.map2 hf (fun a _ => o a) (by fun_prop)
@[fun_prop] lemma Bd.const (c : E) : Bd fun _ => c := .of_cont continuous_const
@[fun_prop] lemma Bd.add {f g : Sph → E} (hf : Bd f) (hg : Bd g) : Bd fun u => f u + g u := hf.map2 hg (· + ·) (by fun_prop)
@[fun_prop] lemma Bd.sub {f g : Sph → E} (hf : Bd f) (hg : Bd g) : Bd fun u => f u - g u := hf.map2 hg (· - ·) (by fun_prop)
@[fun_prop] lemma Bd.mul {f g : Sph → ℝ} (hf : Bd f) (hg : Bd g) : Bd fun u => f u * g u := hf.map2 hg (· * ·) (by fun_prop)
@[fun_prop] lemma Bd.smul {f : Sph → ℝ} {g : Sph → Hil} (hf : Bd f) (hg : Bd g) : Bd fun u => f u • g u := hf.map2 hg (· • ·) (by fun_prop)
@[fun_prop] lemma Bd.inner {f g : Sph → Hil} (hf : Bd f) (hg : Bd g) : Bd fun u => ⟪f u, g u⟫ := hf.map2 hg (⟪·, ·⟫) (by fun_prop)
@[fun_prop] lemma Bd.exp {f : Sph → ℝ} (hf : Bd f) : Bd fun u => Real.exp (f u) := hf.map _ continuous_exp
@[fun_prop] lemma Bd.pow {f : Sph → ℝ} (hf : Bd f) (n : ℕ) : Bd fun u => f u ^ n := hf.map (· ^ n) (by fun_prop)
@[fun_prop] lemma Bd.div {f : Sph → ℝ} (hf : Bd f) (c : ℝ) : Bd fun u => f u / c := hf.map (· / c) (by fun_prop)
variable [NormedSpace ℝ E]
lemma iadd {f g : Sph → E} (hf : Bd f) (hg : Bd g) : ∫ u, f u + g u = (∫ u, f u) + ∫ u, g u := integral_add hf.int hg.int
lemma isub {f g : Sph → E} (hf : Bd f) (hg : Bd g) : ∫ u, f u - g u = (∫ u, f u) - ∫ u, g u := integral_sub hf.int hg.int
lemma imono {f g : Sph → ℝ} (h : ∀ u, f u ≤ g u) (hf : Bd f := by fun_prop) (hg : Bd g := by fun_prop) :
    ∫ u, f u ≤ ∫ u, g u := integral_mono hf.int hg.int h
lemma iinner (a : Hil) (f : Sph → ℝ) (g : Sph → Hil) (hf : Bd f := by fun_prop) (hg : Bd g := by fun_prop) :
    ∫ u, f u * ⟪a, g u⟫ = ⟪a, ∫ u, f u • g u⟫ := by
  rw [← integral_inner (hf.smul hg).int]; /-> ⊢ ∫ (u : ↑Sph), f u * ⟪a, g u⟫ = ∫ (x : ↑Sph), ⟪a, f x • g x⟫ -/ simp only [real_inner_smul_right]
end Bounded

abbrev Turn := ZMod 24
def co (j : Turn) : ℝ := (ZMod.stdAddChar j).re
def si (j : Turn) : ℝ := (ZMod.stdAddChar j).im
lemma char_nat (k : ℕ) : ZMod.stdAddChar (k : Turn) = Complex.exp ((2 * π * k / 24 : ℝ) * Complex.I) := by
  have := ZMod.stdAddChar_coe (N := 24) k
  --> this : ZMod.stdAddChar ↑↑k = Complex.exp (2 * ↑π * Complex.I * ↑↑k / ↑24)
  rw [Int.cast_natCast] at this
  --> this : ZMod.stdAddChar ↑k = Complex.exp (2 * ↑π * Complex.I * ↑↑k / ↑24)
  rw [this]; congr 1; push_cast; /-> ⊢ 2 * ↑π * Complex.I * ↑k / 24 = 2 * ↑π * ↑k / 24 * Complex.I -/ ring
lemma co_nat (k : ℕ) : co k = cos (2 * π * k / 24) := by rw [co, char_nat, Complex.exp_ofReal_mul_I_re]
lemma si_nat (k : ℕ) : si k = sin (2 * π * k / 24) := by rw [si, char_nat, Complex.exp_ofReal_mul_I_im]
lemma co_add (i j) : co (i + j) = co i * co j - si i * si j := by simp [co, si, AddChar.map_add_eq_mul]
lemma si_add (i j) : si (i + j) = co i * si j + si i * co j := by simp [co, si, AddChar.map_add_eq_mul]
lemma co_neg (j) : co (-j) = co j := by simp [co, AddChar.map_neg_eq_conj]
lemma si_neg (j) : si (-j) = -si j := by simp [si, AddChar.map_neg_eq_conj]
lemma co_sub (i j) : co (i - j) = co i * co j + si i * si j := by simp [sub_eq_add_neg, co_add, co_neg, si_neg]
lemma co_zero : co 0 = 1 := by simp [co]
lemma sum_co (d : Turn) : ∑ m, co (m * d) = if d = 0 then 24 else 0 := by
  simp only [co, ← Complex.re_sum, AddChar.sum_mulShift d (ZMod.isPrimitive_stdAddChar 24)]
  --> ⊢ (↑(if d = 0 then Fintype.card Turn else 0)).re = if d = 0 then 24 else 0
  split_ifs <;> simp
lemma sum_co1 : ∑ m, co m = 0 := by simpa [show (1 : Turn) ≠ 0 by decide] using sum_co 1
lemma sum_si1 : ∑ m, si m = 0 := by
  have := Equiv.sum_comp (Equiv.neg Turn) si
  --> this : ∑ i, si ((Equiv.neg Turn) i) = ∑ i, si i
  simp [si_neg] at this; /-> this : -∑ x, si x = ∑ x, si x -/ linarith
lemma sum_co2 (j d : Turn) : ∑ m, co (m * j) * co (m * d) = (if j = d then 12 else 0) + if j = -d then 12 else 0 := by
  have this (m) : co (m * j) * co (m * d) = co (m * (j - d)) / 2 + co (m * (j + d)) / 2 := by
    rw [mul_sub, mul_add, co_sub, co_add]; /-> ⊢ co (m * j) * co (m * d) = (co (m * j) * co (m * d) + si (m * j) * si (m * d)) / 2 + (co (m * j) * co (m * d) - si (m * j) * si (m * d)) / 2 -/ ring
  simp only [this, sum_add_distrib, ← sum_div, sum_co, sub_eq_zero, add_eq_zero_iff_eq_neg]
  --> ⊢ (if j = d then 24 else 0) / 2 + (if j = -d then 24 else 0) / 2 = …
  split_ifs <;> norm_num

lemma circulant (w : Turn → Hil) (G : Turn → ℝ) (hG : ∀ i j, ⟪w i, w j⟫ = G (i - j)) {s : ℝ} (hs : 0 ≤ s)
    (h : ∀ m, ∑ d, G d * co (m * d) ≤ s) (a : Hil) : ∑ j, ⟪a, w j⟫ ^ 2 ≤ s * ‖a‖ ^ 2 := by
  have ev (d) : G (-d) = G d := by rw [← zero_sub, ← hG, real_inner_comm, hG, sub_zero]
  have h1 (d) : ∑ m, (s - ∑ j, G j * co (m * j)) * co (m * d) = 24 * ((if d = 0 then s else 0) - G d) := by
    simp only [sub_mul, sum_sub_distrib, sum_mul]
    --> ⊢ ∑ x, s * co (x * d) - ∑ x, ∑ i, G i * co (x * i) * co (x * d) = 24 * ((if d = 0 then s else 0) - G d)
    rw [sum_comm]
    --> ⊢ ∑ x, s * co (x * d) - ∑ y, ∑ x, G y * co (x * y) * co (x * d) = 24 * ((if d = 0 then s else 0) - G d)
    simp only [mul_assoc, ← mul_sum, sum_co, sum_co2]
    --> ⊢ (s * if d = 0 then 24 else 0) - ∑ x, G x * ((if x = d then 12 else 0) + if x = -d then 12 else 0) = …
    simp [mul_add, sum_add_distrib, ev]; /-> ⊢ (if d = 0 then s * 24 else 0) - (G d * 12 + G d * 12) = 24 * ((if d = 0 then s else 0) - G d) -/ split_ifs <;> ring
  have h2 (x : Turn → ℝ) : ‖∑ j, x j • w j‖ ^ 2 ≤ s * ∑ j, x j ^ 2 := by
    have : 0 ≤ ∑ m, ∑ i, ∑ j, x i * x j * ((s - ∑ j, G j * co (m * j)) * co (m * (i - j))) := by
      refine sum_nonneg fun m _ => ?_
      --> m : Turn;  x✝ : m ∈ univ
      --> ⊢ 0 ≤ ∑ i, ∑ j, x i * x j * ((s - ∑ j, G j * co (m * j)) * co (m * (i - j)))
      refine (mul_nonneg (sub_nonneg.2 (h m)) (add_nonneg (mul_self_nonneg (∑ i, x i * co (m * i)))
        (mul_self_nonneg (∑ i, x i * si (m * i))))).trans_eq ?_
      --> ⊢ (s - ∑ d, G d * co (m * d)) * ((∑ i, x i * co (m * i)) * ∑ i, x i * co (m * i) + (∑ i, x i * si (m * i)) * ∑ i, x i * si (m * i)) = …
      generalize s - _ = c
      --> c : ℝ  ⊢ c * … = ∑ i, ∑ j, x i * x j * (c * co (m * (i - j)))
      rw [sum_mul_sum, sum_mul_sum]
      --> ⊢ c * (∑ i, ∑ j, x i * co (m * i) * (x j * co (m * j)) + ∑ i, ∑ j, x i * si (m * i) * (x j * si (m * j))) = …
      simp only [← sum_add_distrib, mul_sum, mul_sub, co_sub]
      --> ⊢ ∑ x_1, ∑ i, c * (x x_1 * co (m * x_1) * (x i * co (m * i)) + x x_1 * si (m * x_1) * (x i * si (m * i))) = ∑ x_1, ∑ x_2, x x_1 * x x_2 * (c * (co (m * x_1) * co (m * x_2) + si (m * x_1) * si (m * x_2)))
      exact sum_congr rfl fun i _ => sum_congr rfl fun j _ => by ring
    rw [sum_comm, sum_congr rfl fun i _ => sum_comm] at this
    --> this : 0 ≤ ∑ i, ∑ y, ∑ x_1, x i * x y * ((s - ∑ j, G j * co (x_1 * j)) * co (x_1 * (i - y)))
    simp only [← mul_sum, h1, sub_eq_zero, ← hG] at this
    --> this : 0 ≤ ∑ x_1, ∑ x_2, x x_1 * x x_2 * (24 * ((if x_1 = x_2 then s else 0) - ⟪w x_1, w x_2⟫))
    have e (i j) : x i * x j * (24 * ((if i = j then s else 0) - ⟪w i, w j⟫)) =
        24 * ((if i = j then s * x i ^ 2 else 0) - ⟪x i • w i, x j • w j⟫) := by
      rw [real_inner_smul_left, real_inner_smul_right]; split_ifs with h
      --> h : i = j  ⊢ x i * x j * (24 * (s - ⟪w i, w j⟫)) = 24 * (s * x i ^ 2 - x i * (x j * ⟪w i, w j⟫))
      · rw [h]; /-> ⊢ x j * x j * (24 * (s - ⟪w j, w j⟫)) = 24 * (s * x j ^ 2 - x j * (x j * ⟪w j, w j⟫)) -/ ring
      --> h : ¬i = j  ⊢ x i * x j * (24 * (0 - ⟪w i, w j⟫)) = 24 * (0 - x i * (x j * ⟪w i, w j⟫))
      · ring
    simp only [e, ← mul_sum, sum_sub_distrib, sum_ite_eq, mem_univ, if_true, ← inner_sum, ← sum_inner,
      real_inner_self_eq_norm_sq] at this
    --> this : 0 ≤ 24 * (s * ∑ i, x i ^ 2 - ‖∑ i, x i • w i‖ ^ 2)
    linarith
  have h3 := real_inner_mul_inner_self_le a (∑ j, ⟪a, w j⟫ • w j)
  --> h3 : ⟪a, ∑ j, ⟪a, w j⟫ • w j⟫ * ⟪a, ∑ j, ⟪a, w j⟫ • w j⟫ ≤ ⟪a, a⟫ * ⟪∑ j, ⟪a, w j⟫ • w j, ∑ j, ⟪a, w j⟫ • w j⟫
  rw [real_inner_self_eq_norm_sq, real_inner_self_eq_norm_sq] at h3
  --> h3 : ⟪a, ∑ j, ⟪a, w j⟫ • w j⟫ * ⟪a, ∑ j, ⟪a, w j⟫ • w j⟫ ≤ ‖a‖ ^ 2 * ‖∑ j, ⟪a, w j⟫ • w j‖ ^ 2
  simp only [inner_sum, real_inner_smul_right, ← sq] at h3
  --> h3 : (∑ x, ⟪a, w x⟫ ^ 2) ^ 2 ≤ ‖a‖ ^ 2 * ‖∑ j, ⟪a, w j⟫ • w j‖ ^ 2
  have h4 := h3.trans (mul_le_mul_of_nonneg_left (h2 _) (sq_nonneg _))
  --> h4 : (∑ x, ⟪a, w x⟫ ^ 2) ^ 2 ≤ ‖a‖ ^ 2 * (s * ∑ j, ⟪a, w j⟫ ^ 2)
  have : 0 ≤ s * ‖a‖ ^ 2 := by positivity
  by_contra! hc
  --> hc : s * ‖a‖ ^ 2 < ∑ j, ⟪a, w j⟫ ^ 2  ⊢ False
  nlinarith

def rot (j : Turn) : Sph → Sph := rz (2 * π * j.val / 24)
lemma cx_rot (j u) : cx (rot j u) = co j * cx u - si j * cy u := by
  rw [rot, cx_rz, ← co_nat, ← si_nat, ZMod.natCast_zmod_val]
lemma cy_rot (j u) : cy (rot j u) = si j * cx u + co j * cy u := by
  rw [rot, cy_rz, ← co_nat, ← si_nat, ZMod.natCast_zmod_val]
@[simp] lemma cz_rot (j u) : cz (rot j u) = cz u := cz_rz _ _
@[fun_prop] lemma cont_rot (j) : Continuous (rot j) := cont_rz _
lemma int_rot (j) (F : Sph → ℝ) : ∫ u, F (rot j u) = ∫ u, F u := int_rz _ F
lemma sn_rot (j u v) : sn (rot j u) (rot j v) = sn u v := sn_rz _ _ _
lemma rot_rot (i j u) : rot i (rot j u) = rot (i + j) u := by
  apply sph_ext <;> simp [cx_rot, cy_rot, co_add, si_add] <;> ring
lemma rot_zero (u) : rot 0 u = u := by apply sph_ext <;> simp [rot]
def Zonal {E : Type} (F : Sph → E) : Prop := ∀ j u, F (rot j u) = F u
def arc (y : ℝ) (j : Turn) : ℝ := √(1 - (y + (1 - y) * co j) ^ 2)
def arcMean (y : ℝ) : ℝ := (∑ j, arc y j) / 24
lemma plane (i j u) : cx (rot i u) * cx (rot j u) + cy (rot i u) * cy (rot j u) = (1 - cz u ^ 2) * co (i - j) := by
  simp only [cx_rot, cy_rot, co_sub]; /-> ⊢ (co i * cx u - si i * cy u) * (co j * cx u - si j * cy u) + (si i * cx u + co i * cy u) * (si j * cx u + co j * cy u) = (1 - cz u ^ 2) * (co i * co j + si i * si j) -/ linear_combination (co i * co j + si i * si j) * unit u
lemma sn_arc (i j u) : sn (rot i u) (rot j u) = arc (cz u ^ 2) (i - j) := by
  simp only [sn, dot, plane, arc, cz_rot]; congr 1; /-> ⊢ 1 - ((1 - cz u ^ 2) * co (i - j) + cz u * cz u) ^ 2 = 1 - (cz u ^ 2 + (1 - cz u ^ 2) * co (i - j)) ^ 2 -/ ring
def Φ₀ (u : Sph) : Hil := (24 : ℝ)⁻¹ • ∑ j, Φ (rot j u)
@[fun_prop] lemma cont_Φ₀ : Continuous Φ₀ := by unfold Φ₀; /-> ⊢ Continuous fun u => 24⁻¹ • ∑ j, Φ (rot j u) -/ fun_prop
lemma Φ₀_rot (j u) : Φ₀ (rot j u) = Φ₀ u := by
  simp only [Φ₀, rot_rot]; rw [← Equiv.sum_comp (Equiv.addRight j) fun i => Φ (rot i u)]; /-> ⊢ 24⁻¹ • ∑ x, Φ (rot (x + j) u) = 24⁻¹ • ∑ i, Φ (rot ((Equiv.addRight j) i) u) -/ rfl
lemma inner_Φ₀ (a : Hil) (u) : ⟪a, Φ₀ u⟫ = (∑ j, ⟪a, Φ (rot j u)⟫) / 24 := by
  rw [Φ₀, real_inner_smul_right, inner_sum]; /-> ⊢ 24⁻¹ * ∑ i, ⟪a, Φ (rot i u)⟫ = (∑ j, ⟪a, Φ (rot j u)⟫) / 24 -/ ring
lemma Φ₀_Φ₀ (u v) : ⟪Φ₀ u, Φ₀ v⟫ = ⟪Φ u, Φ₀ v⟫ := by
  have this (j) : ⟪Φ₀ v, Φ (rot j u)⟫ = ⟪Φ u, Φ₀ v⟫ := by
    rw [real_inner_comm]
    --> ⊢ ⟪Φ (rot j u), Φ₀ v⟫ = ⟪Φ u, Φ₀ v⟫
    conv_lhs => rw [← Φ₀_rot j v]
    --> ⊢ ⟪Φ (rot j u), Φ₀ (rot j v)⟫ = ⟪Φ u, Φ₀ v⟫
    simp only [inner_Φ₀, inner_Φ, rot_rot, add_comm _ j]
    --> ⊢ (∑ x, (1 - sn (rot j u) (rot (j + x) v))) / 24 = (∑ x, (1 - sn u (rot x v))) / 24
    simp only [← rot_rot, sn_rot]
  rw [real_inner_comm, inner_Φ₀]; /-> ⊢ (∑ j, ⟪Φ₀ v, Φ (rot j u)⟫) / 24 = ⟪Φ u, Φ₀ v⟫ -/ simp [this]
lemma norm_Φ₀ (u) : ‖Φ₀ u‖ ^ 2 = 1 - arcMean (cz u ^ 2) := by
  have this (j) : sn u (rot j u) = arc (cz u ^ 2) j := by simpa [rot_zero, sn_comm] using sn_arc j 0 u
  rw [← real_inner_self_eq_norm_sq, Φ₀_Φ₀, inner_Φ₀]
  --> ⊢ (∑ j, ⟪Φ u, Φ (rot j u)⟫) / 24 = 1 - arcMean (cz u ^ 2)
  simp [inner_Φ, this, arcMean]; /-> ⊢ (24 - ∑ x, arc (cz u ^ 2) x) / 24 = 1 - (∑ x, arc (cz u ^ 2) x) / 24 -/ ring
def mom (f : Sph → ℝ) : Hil := ∫ u, f u • Φ₀ u
lemma inner_mom {p : Sph → ℝ} (hp : Continuous p) (hz : Zonal p) (u) : ⟪Φ₀ u, mom p⟫ = ∫ v, (1 - sn u v) * p v := by
  rw [mom, ← iinner _ p Φ₀]
  --> ⊢ ∫ (u_1 : ↑Sph), p u_1 * ⟪Φ₀ u, Φ₀ u_1⟫ = ∫ (v : ↑Sph), (1 - sn u v) * p v
  simp only [Φ₀_Φ₀]
  --> ⊢ ∫ (u_1 : ↑Sph), p u_1 * ⟪Φ u, Φ₀ u_1⟫ = ∫ (v : ↑Sph), (1 - sn u v) * p v
  simp only [inner_Φ₀, inner_Φ, ← mul_div_assoc, mul_sum, integral_div]
  --> ⊢ (∫ (a : ↑Sph), ∑ i, p a * (1 - sn u (rot i a))) / 24 = ∫ (v : ↑Sph), (1 - sn u v) * p v
  rw [integral_finsetSum _ fun j _ => cint (by fun_prop)]
  --> ⊢ (∑ i, ∫ (a : ↑Sph), p a * (1 - sn u (rot i a))) / 24 = ∫ (v : ↑Sph), (1 - sn u v) * p v
  have this (j) : ∫ v, p v * (1 - sn u (rot j v)) = ∫ v, (1 - sn u v) * p v := by
    rw [← int_rot j fun v => (1 - sn u v) * p v]; /-> ⊢ ∫ (v : ↑Sph), p v * (1 - sn u (rot j v)) = ∫ (u_1 : ↑Sph), (1 - sn u (rot j u_1)) * p (rot j u_1) -/ simp only [hz j, mul_comm]
  simp [this]
lemma one_sub_sn {f} (hf : Density f) (u) : ∫ v, (1 - sn u v) * f v = 1 - ∫ v, sn u v * f v := by
  have := hf.cont
  --> this : Continuous f
  simp (disch := fun_prop) only [sub_mul, one_mul, isub, hf.one]
lemma energy_aux {f} (hf : Density f) {Ψ : Sph → Hil} (hc : Continuous Ψ)
    (h : ∀ u, ⟪Ψ u, ∫ v, f v • Ψ v⟫ = ∫ v, (1 - sn u v) * f v) : energy f = 1 - ‖∫ u, f u • Ψ u‖ ^ 2 := by
  have := hf.cont
  --> this : Continuous f
  have e (u) : ∫ v, sn u v * f v = 1 - ⟪∫ v, f v • Ψ v, Ψ u⟫ := by rw [real_inner_comm, h, one_sub_sn hf]; /-> ⊢ ∫ (v : ↑Sph), sn u v * f v = 1 - (1 - ∫ (v : ↑Sph), sn u v * f v) -/ ring
  simp (disch := fun_prop) only [energy, e, mul_sub, mul_one, isub, hf.one]
  --> ⊢ 1 - ∫ (u : ↑Sph), f u * ⟪∫ (v : ↑Sph), f v • Ψ v, Ψ u⟫ = 1 - ‖∫ (u : ↑Sph), f u • Ψ u‖ ^ 2
  rw [iinner _ f Ψ, real_inner_self_eq_norm_sq]
lemma energy_split {f} (hf : Density f) : energy f = 1 - ‖mom f‖ ^ 2 - ‖(∫ u, f u • Φ u) - mom f‖ ^ 2 := by
  have := hf.cont
  --> this : Continuous f
  have e (u) : ⟪mom f, Φ u⟫ = ⟪mom f, Φ₀ u⟫ := by
    rw [real_inner_comm, real_inner_comm (Φ₀ u), mom, ← iinner _ f Φ₀, ← iinner _ f Φ₀]; /-> ⊢ ∫ (u_1 : ↑Sph), f u_1 * ⟪Φ u, Φ₀ u_1⟫ = ∫ (u_1 : ↑Sph), f u_1 * ⟪Φ₀ u, Φ₀ u_1⟫ -/ simp only [Φ₀_Φ₀]
  rw [energy_aux hf cont_Φ fun u => by rw [← iinner _ f Φ]; /-> u : ↑Sph  ⊢ ∫ (u_1 : ↑Sph), f u_1 * ⟪Φ u, Φ u_1⟫ = ∫ (v : ↑Sph), (1 - sn u v) * f v -/ simp only [inner_Φ, mul_comm],
    norm_sub_sq_real, real_inner_comm, ← iinner _ f Φ]
  --> ⊢ 1 - ‖∫ (u : ↑Sph), f u • Φ u‖ ^ 2 = 1 - ‖mom f‖ ^ 2 - ((‖∫ (u : ↑Sph), f u • Φ u‖ ^ 2 - 2 * ∫ (u : ↑Sph), f u * ⟪mom f, Φ u⟫) + ‖mom f‖ ^ 2)
  simp only [e]
  --> ⊢ 1 - ‖∫ (u : ↑Sph), f u • Φ u‖ ^ 2 = 1 - ‖mom f‖ ^ 2 - ((‖∫ (u : ↑Sph), f u • Φ u‖ ^ 2 - 2 * ∫ (u : ↑Sph), f u * ⟪mom f, Φ₀ u⟫) + ‖mom f‖ ^ 2)
  rw [iinner _ f Φ₀, ← mom, real_inner_self_eq_norm_sq]; /-> ⊢ 1 - ‖∫ (u : ↑Sph), f u • Φ u‖ ^ 2 = 1 - ‖mom f‖ ^ 2 - (‖∫ (u : ↑Sph), f u • Φ u‖ ^ 2 - 2 * ‖mom f‖ ^ 2 + ‖mom f‖ ^ 2) -/ ring

/-- A bound of Bennett's kind, for 24 equally likely values. -/
def SubGaussian : Prop := ∀ (x : Turn → ℝ) (r s : ℝ), ∑ j, x j = 0 → (∀ j, x j ^ 2 ≤ r) →
  ∑ j, x j ^ 2 ≤ 24 * s → s ≤ 0.45 * r → ∑ j, exp (x j) ≤ 24 * exp ((0.28 * r + 1.615 * s) / 4)
def Stiff (C y red : ℝ) : Prop := ∃ r s : ℝ, 0 ≤ s ∧ arcMean y - red ≤ r ∧ s ≤ 0.45 * r ∧ C = 0.28 * r + 1.615 * s ∧
  ∀ m : Turn, m ≠ 0 → -(∑ d, arc y d * co (m * d)) / 24 - (if m = 1 ∨ m = -1 then red / 2 else 0) ≤ s

lemma orbit (sg : SubGaussian) {t : ℝ → ℝ} {v w : Hil} {ν : ℝ} (hv : ∀ u, ⟪v, Φ u⟫ = t (cz u) * cx u)
    (hw : ∀ u, ⟪w, Φ u⟫ = t (cz u) * cy u) (vv : ⟪v, v⟫ = ν) (ww : ⟪w, w⟫ = ν) (vw : ⟪v, w⟫ = 0) (u : Sph) {b C : ℝ}
    (h : Stiff C (cz u ^ 2) ((1 - cz u ^ 2) * b * (2 * t (cz u) - ν * b))) (a : Hil) :
    ∑ j, exp ⟪a, Φ (rot j u) - Φ₀ u - ((b * cx (rot j u)) • v + (b * cy (rot j u)) • w)⟫ ≤ 24 * exp (‖a‖ ^ 2 / 4 * C) := by
  set red := (1 - cz u ^ 2) * b * (2 * t (cz u) - ν * b) with hred
  obtain ⟨r, s, s0, hr, hs, rfl, hm⟩ := h
  --> r s : ℝ;  s0 : 0 ≤ s;  hr : arcMean (cz u ^ 2) - red ≤ r;  hs : s ≤ 0.45 * r
  --> hm : ∀ (m : Turn), m ≠ 0 → ((-∑ d, arc (cz u ^ 2) d * co (m * d)) / 24 - if m = 1 ∨ m = -1 then red / 2 else 0) ≤ s
  --> ⊢ … ≤ 24 * rexp (‖a‖ ^ 2 / 4 * (0.28 * r + 1.615 * s))
  let W (j) := Φ (rot j u) - Φ₀ u - ((b * cx (rot j u)) • v + (b * cy (rot j u)) • w)
  have sx : ∑ j, cx (rot j u) = 0 := by simp [cx_rot, ← sum_mul, sum_co1, sum_si1]
  have sy : ∑ j, cy (rot j u) = 0 := by simp [cy_rot, sum_add_distrib, ← sum_mul, sum_co1, sum_si1]
  have v0 : ⟪v, Φ₀ u⟫ = 0 := by simp [inner_Φ₀, hv, ← mul_sum, sx]
  have w0 : ⟪w, Φ₀ u⟫ = 0 := by simp [inner_Φ₀, hw, ← mul_sum, sy]
  have p0 : ⟪Φ₀ u, Φ₀ u⟫ = 1 - arcMean (cz u ^ 2) := by rw [real_inner_self_eq_norm_sq, norm_Φ₀]
  have p1 (j) : ⟪Φ (rot j u), Φ₀ u⟫ = 1 - arcMean (cz u ^ 2) := by rw [← Φ₀_Φ₀, Φ₀_rot, p0]
  have sw {x y : Hil} {c : ℝ} (h : ⟪x, y⟫ = c) : ⟪y, x⟫ = c := by rwa [real_inner_comm]
  have hG (i j) : ⟪W i, W j⟫ = arcMean (cz u ^ 2) - arc (cz u ^ 2) (i - j) - red * co (i - j) := by
    simp only [W, inner_sub_left, inner_sub_right, inner_add_left, inner_add_right, real_inner_smul_left,
      real_inner_smul_right, inner_Φ, sn_arc, p0, p1, sw (p1 _), v0, w0, sw v0, sw w0, hv, hw, sw (hv _), sw (hw _),
      vv, ww, vw, sw vw, hred, cz_rot]
    linear_combination -b * (2 * t (cz u) - ν * b) * plane i j u
  have s1 : ∑ j, ⟪a, W j⟫ = 0 := by
    simp [W, inner_sub_right, inner_add_right, real_inner_smul_right, sum_add_distrib, ← sum_mul, ← mul_sum, sx, sy, inner_Φ₀]
    --> ⊢ ∑ j, ⟪a, Φ (rot j u)⟫ - 24 * ((∑ j, ⟪a, Φ (rot j u)⟫) / 24) = 0
    ring
  refine (sg _ (r * ‖a‖ ^ 2) (s * ‖a‖ ^ 2) s1 (fun j => ?_) ?_ (by nlinarith [sq_nonneg ‖a‖])).trans_eq (by congr 2; /-> ⊢ (0.28 * (r * ‖a‖ ^ 2) + 1.615 * (s * ‖a‖ ^ 2)) / 4 = ‖a‖ ^ 2 / 4 * (0.28 * r + 1.615 * s) -/ ring)
  --> j : Turn  ⊢ ⟪a, W j⟫ ^ 2 ≤ r * ‖a‖ ^ 2
  · have := real_inner_mul_inner_self_le a (W j)
    --> this : ⟪a, W j⟫ * ⟪a, W j⟫ ≤ ⟪a, a⟫ * ⟪W j, W j⟫
    rw [hG, real_inner_self_eq_norm_sq] at this
    --> this : ⟪a, W j⟫ * ⟪a, W j⟫ ≤ ‖a‖ ^ 2 * (arcMean (cz u ^ 2) - arc (cz u ^ 2) (j - j) - red * co (j - j))
    simp [arc, co_zero] at this
    --> this : ⟪a, W j⟫ * ⟪a, W j⟫ ≤ ‖a‖ ^ 2 * (arcMean (cz u ^ 2) - red)
    nlinarith [sq_nonneg ‖a‖]
  --> ⊢ ∑ j, ⟪a, W j⟫ ^ 2 ≤ 24 * (s * ‖a‖ ^ 2)
  · rw [← mul_assoc]
    --> ⊢ ∑ j, ⟪a, W j⟫ ^ 2 ≤ 24 * s * ‖a‖ ^ 2
    refine circulant W (fun d => arcMean (cz u ^ 2) - arc (cz u ^ 2) d - red * co d) hG (by positivity) (fun m => ?_) a
    --> m : Turn  ⊢ ∑ d, (arcMean (cz u ^ 2) - arc (cz u ^ 2) d - red * co d) * co (m * d) ≤ 24 * s
    have e1 := sum_co m
    --> e1 : ∑ m_1, co (m_1 * m) = if m = 0 then 24 else 0
    have e2 := sum_co2 m 1
    --> e2 : ∑ m_1, co (m_1 * m) * co (m_1 * 1) = (if m = 1 then 12 else 0) + if m = -1 then 12 else 0
    simp only [mul_comm _ m, mul_one, mul_comm (co (m * _))] at e1 e2
    --> e1 : ∑ x, co (m * x) = if m = 0 then 24 else 0
    --> e2 : ∑ x, co x * co (m * x) = (if m = 1 then 12 else 0) + if m = -1 then 12 else 0
    simp only [sub_mul _ _ (co _), sum_sub_distrib, mul_assoc red, ← mul_sum, e1, e2]
    --> ⊢ (arcMean (cz u ^ 2) * if m = 0 then 24 else 0) - ∑ x, arc (cz u ^ 2) x * co (m * x) - red * ((if m = 1 then 12 else 0) + if m = -1 then 12 else 0) ≤ 24 * s
    by_cases h0 : m = 0
    --> h0 : m = 0
    · subst h0
      --> e1 : ∑ x, co (0 * x) = if 0 = 0 then 24 else 0
      --> e2 : ∑ x, co x * co (0 * x) = (if 0 = 1 then 12 else 0) + if 0 = -1 then 12 else 0
      --> ⊢ (arcMean (cz u ^ 2) * if 0 = 0 then 24 else 0) - ∑ x, arc (cz u ^ 2) x * co (0 * x) - red * ((if 0 = 1 then 12 else 0) + if 0 = -1 then 12 else 0) ≤ 24 * s
      rw [if_pos rfl, if_neg (by decide), if_neg (by decide)]
      --> ⊢ arcMean (cz u ^ 2) * 24 - ∑ x, arc (cz u ^ 2) x * co (0 * x) - red * (0 + 0) ≤ 24 * s
      simp [co_zero, arcMean, s0]
    --> h0 : ¬m = 0
    · have := hm m h0
      --> this : ((-∑ d, arc (cz u ^ 2) d * co (m * d)) / 24 - if m = 1 ∨ m = -1 then red / 2 else 0) ≤ s
      by_cases h1 : m = 1
      --> h1 : m = 1
      · rw [if_pos (.inl h1)] at this
        --> this : (-∑ d, arc (cz u ^ 2) d * co (m * d)) / 24 - red / 2 ≤ s
        rw [if_neg h0, if_pos h1, if_neg (by rw [h1]; decide)]; /-> ⊢ arcMean (cz u ^ 2) * 0 - ∑ x, arc (cz u ^ 2) x * co (m * x) - red * (12 + 0) ≤ 24 * s -/ linarith
      --> h1 : ¬m = 1
      · simp only [h0, h1, false_or, if_false] at this ⊢
        --> this : ((-∑ d, arc (cz u ^ 2) d * co (m * d)) / 24 - if m = -1 then red / 2 else 0) ≤ s
        --> ⊢ arcMean (cz u ^ 2) * 0 - ∑ x, arc (cz u ^ 2) x * co (m * x) - red * (0 + if m = -1 then 12 else 0) ≤ 24 * s
        split_ifs at this ⊢ <;> linarith

/-- With coupling `l`, the free energy of `f` is at least that of its average about the axis, in dual form. -/
def Reduced (l : ℝ) (f : Sph → ℝ) : Prop := ∀ Y : Sph → ℝ, Bd Y → Zonal Y →
  (∫ u, f u * Y u) + 1 - (∫ u, exp (Y u)) + l * (1 - ‖mom f‖ ^ 2) ≤ free l f

lemma reduce (sg : SubGaussian) {q t b : ℝ → ℝ} (hq : Continuous q) (ht : Continuous t) (hb : Continuous b)
    (fh : ∀ a b : ℝ, a ^ 2 + b ^ 2 = 1 → ∀ u, ∫ v, (1 - sn u v) * (q (cz v) * (a * cx v + b * cy v)) = t (cz u) * (a * cx u + b * cy u))
    {ν : ℝ} (hν : ∫ u, q (cz u) * t (cz u) * (1 - cz u ^ 2) = 2 * ν) {C : Sph → ℝ} (hC : Bd C) (zC : Zonal C)
    (st : ∀ u, Stiff (C u) (cz u ^ 2) ((1 - cz u ^ 2) * b (cz u) * (2 * t (cz u) - ν * b (cz u))))
    {f} (hf : Density f) (gx : ∫ u, f u * (b (cz u) * cx u) = 0) (gy : ∫ u, f u * (b (cz u) * cy u) = 0)
    {l : ℝ} (l0 : 0 ≤ l) (hl : l * ∫ u, f u * C u ≤ 1) : Reduced l f := by
  have cf := hf.cont
  --> cf : Continuous f
  obtain ⟨v, dv⟩ : ∃ v : Hil, ∀ a, ⟪v, a⟫ = ∫ u, q (cz u) * cx u * ⟪a, Φ u⟫ :=
    ⟨_, fun a => ((iinner a (fun u => q (cz u) * cx u) Φ (.of_cont (by fun_prop))).trans (real_inner_comm _ _)).symm⟩
  obtain ⟨w, dw⟩ : ∃ v : Hil, ∀ a, ⟪v, a⟫ = ∫ u, q (cz u) * cy u * ⟪a, Φ u⟫ :=
    ⟨_, fun a => ((iinner a (fun u => q (cz u) * cy u) Φ (.of_cont (by fun_prop))).trans (real_inner_comm _ _)).symm⟩
  have hv (u) : ⟪v, Φ u⟫ = t (cz u) * cx u := by simpa [dv, inner_Φ, mul_comm] using fh 1 0 (by simp) u
  have hw (u) : ⟪w, Φ u⟫ = t (cz u) * cy u := by simpa [dw, inner_Φ, mul_comm] using fh 0 1 (by simp) u
  have vv : ⟪v, v⟫ = ν := by
    have := even_moment 1 (fun z => q z * t z) (by fun_prop)
    --> this : ∫ (u : ↑Sph), q (cz u) * t (cz u) * cx u ^ (2 * 1) = wal 1 * ∫ (u : ↑Sph), q (cz u) * t (cz u) * (1 - cz u ^ 2) ^ 1
    simp only [pow_one, hν, wal_succ, wal_zero] at this
    --> this : ∫ (u : ↑Sph), q (cz u) * t (cz u) * cx u ^ (2 * 1) = (2 * ↑0 + 1) / (2 * ↑0 + 2) * 1 * (2 * ν)
    rw [dv]; simp only [hv]
    --> ⊢ ∫ (u : ↑Sph), q (cz u) * cx u * (t (cz u) * cx u) = ν
    exact Eq.trans (by congr 1; ext u; ring) (this.trans (by push_cast; /-> ⊢ (2 * 0 + 1) / (2 * 0 + 2) * 1 * (2 * ν) = ν -/ ring))
  have ww : ⟪w, w⟫ = ν := by rw [← vv, dv, dw, ← int_rz (π / 2)]; /-> ⊢ ∫ (u : ↑Sph), q (cz (rz (π / 2) u)) * cy (rz (π / 2) u) * ⟪w, Φ (rz (π / 2) u)⟫ = ∫ (u : ↑Sph), q (cz u) * cx u * ⟪v, Φ u⟫ -/ simp [hv, hw]
  have vw : ⟪v, w⟫ = 0 := by
    have : ⟪v, w⟫ = -⟪w, v⟫ := by rw [dv, dw, ← int_rz (π / 2)]; /-> ⊢ ∫ (u : ↑Sph), q (cz (rz (π / 2) u)) * cx (rz (π / 2) u) * ⟪w, Φ (rz (π / 2) u)⟫ = -∫ (u : ↑Sph), q (cz u) * cy u * ⟪v, Φ u⟫ -/ simp [hv, hw, integral_neg]
    linarith [real_inner_comm v w]
  obtain ⟨Ψ, dΨ⟩ : ∃ Ψ, Ψ = fun u => Φ u - Φ₀ u - ((b (cz u) * cx u) • v + (b (cz u) * cy u) • w) := ⟨_, rfl⟩
  have cΨ : Continuous Ψ := by rw [dΨ]; /-> ⊢ Continuous fun u => Φ u - Φ₀ u - ((b (cz u) * cx u) • v + (b (cz u) * cy u) • w) -/ fun_prop
  have ha : ∫ u, f u • Ψ u = (∫ u, f u • Φ u) - mom f := by
    simp (disch := exact Bd.of_cont (by fun_prop)) only [dΨ, smul_sub, smul_add, smul_smul, isub, iadd, integral_smul_const, gx, gy]
    --> ⊢ ((∫ (u : ↑Sph), f u • Φ u) - ∫ (u : ↑Sph), f u • Φ₀ u) - (0 • v + 0 • w) = (∫ (u : ↑Sph), f u • Φ u) - mom f
    simp [mom]
  intro Y hY zY
  --> Y : ↑Sph → ℝ;  hY : Bd Y;  zY : Zonal Y
  --> ⊢ ((∫ (u : ↑Sph), f u * Y u) + 1 - ∫ (u : ↑Sph), rexp (Y u)) + l * (1 - ‖mom f‖ ^ 2) ≤ free l f
  rw [free, energy_split hf]
  --> ⊢ … ≤ entropy f + l * (1 - ‖mom f‖ ^ 2 - ‖(∫ (u : ↑Sph), f u • Φ u) - mom f‖ ^ 2)
  generalize (∫ u, f u • Φ u) - mom f = d at ha
  --> d : Hil;  ha : ∫ (u : ↑Sph), f u • Ψ u = d  ⊢ … ≤ entropy f + l * (1 - ‖mom f‖ ^ 2 - ‖d‖ ^ 2)
  obtain ⟨a, da⟩ : ∃ a, a = (2 * l) • d := ⟨_, rfl⟩
  have h1 : ∫ u, exp (Y u - ‖a‖ ^ 2 / 4 * C u + ⟪a, Ψ u⟫) ≤ ∫ u, exp (Y u) := by
    have i (j) : Integrable fun u => exp (Y u - ‖a‖ ^ 2 / 4 * C u + ⟪a, Ψ (rot j u)⟫) :=
      (Bd.exp (.add (by fun_prop) (.of_cont (by fun_prop)))).int
    have := integral_mono (integrable_finsetSum univ fun j _ => i j) (hY.exp.int.const_mul 24) fun u => by
      --> u : ↑Sph  ⊢ ∑ i, rexp (Y u - ‖a‖ ^ 2 / 4 * C u + ⟪a, Ψ (rot i u)⟫) ≤ 24 * rexp (Y u)
      simp only [exp_add, ← mul_sum, dΨ, cz_rot, Φ₀_rot]
      --> ⊢ rexp (Y u - ‖a‖ ^ 2 / 4 * C u) * ∑ i, rexp ⟪a, Φ (rot i u) - Φ₀ u - ((b (cz u) * cx (rot i u)) • v + (b (cz u) * cy (rot i u)) • w)⟫ ≤ 24 * rexp (Y u)
      refine (mul_le_mul_of_nonneg_left (orbit sg hv hw vv ww vw u (st u) a) (exp_pos _).le).trans_eq ?_
      --> ⊢ rexp (Y u - ‖a‖ ^ 2 / 4 * C u) * (24 * rexp (‖a‖ ^ 2 / 4 * C u)) = 24 * rexp (Y u)
      rw [exp_sub]; /-> ⊢ rexp (Y u) / rexp (‖a‖ ^ 2 / 4 * C u) * (24 * rexp (‖a‖ ^ 2 / 4 * C u)) = 24 * rexp (Y u) -/ field_simp
    --> this : ∫ (x : ↑Sph), ∑ i, rexp (Y x - ‖a‖ ^ 2 / 4 * C x + ⟪a, Ψ (rot i x)⟫) ≤ ∫ (x : ↑Sph), 24 * rexp (Y x)
    have e (j) := int_rot j fun u => exp (Y u - ‖a‖ ^ 2 / 4 * C u + ⟪a, Ψ u⟫)
    --> e : ∀ (j : Turn), ∫ (u : ↑Sph), rexp (Y (rot j u) - ‖a‖ ^ 2 / 4 * C (rot j u) + ⟪a, Ψ (rot j u)⟫) = ∫ (u : ↑Sph), rexp (Y u - ‖a‖ ^ 2 / 4 * C u + ⟪a, Ψ u⟫)
    simp only [zY _ _, zC _ _] at e
    --> e : ∀ (j : Turn), ∫ (u : ↑Sph), rexp (Y u - ‖a‖ ^ 2 / 4 * C u + ⟪a, Ψ (rot j u)⟫) = …
    rw [integral_finsetSum _ fun j _ => i j] at this
    --> this : ∑ i, ∫ (a_1 : ↑Sph), rexp (Y a_1 - ‖a‖ ^ 2 / 4 * C a_1 + ⟪a, Ψ (rot i a_1)⟫) ≤ ∫ (x : ↑Sph), 24 * rexp (Y x)
    simpa [e, integral_const_mul] using this
  have cl : Bd fun u => f u * log (f u) := .of_cont (continuous_mul_log.comp cf)
  have h2 := imono (f := fun u => f u * Y u - ‖a‖ ^ 2 / 4 * (f u * C u) + f u * ⟪a, Ψ u⟫ + f u -
    exp (Y u - ‖a‖ ^ 2 / 4 * C u + ⟪a, Ψ u⟫)) (fun u => by
      --> u : ↑Sph
      --> ⊢ f u * Y u - ‖a‖ ^ 2 / 4 * (f u * C u) + f u * ⟪a, Ψ u⟫ + f u - rexp (Y u - ‖a‖ ^ 2 / 4 * C u + ⟪a, Ψ u⟫) ≤ f u * log (f u)
      have := add_one_le_exp (Y u - ‖a‖ ^ 2 / 4 * C u + ⟪a, Ψ u⟫ - log (f u))
      --> this : Y u - ‖a‖ ^ 2 / 4 * C u + ⟪a, Ψ u⟫ - log (f u) + 1 ≤ rexp (Y u - ‖a‖ ^ 2 / 4 * C u + ⟪a, Ψ u⟫ - log (f u))
      rw [exp_sub, exp_log (hf.pos u), le_div_iff₀ (hf.pos u)] at this
      --> this : (Y u - ‖a‖ ^ 2 / 4 * C u + ⟪a, Ψ u⟫ - log (f u) + 1) * f u ≤ rexp (Y u - ‖a‖ ^ 2 / 4 * C u + ⟪a, Ψ u⟫)
      linarith) (by fun_prop) cl
  --> h2 : ∫ (u : ↑Sph), f u * Y u - ‖a‖ ^ 2 / 4 * (f u * C u) + f u * ⟪a, Ψ u⟫ + f u - rexp (Y u - ‖a‖ ^ 2 / 4 * C u + ⟪a, Ψ u⟫) ≤ ∫ (u : ↑Sph), f u * log (f u)
  simp (disch := fun_prop) only [isub, iadd, integral_const_mul, hf.one] at h2
  --> h2 : (((∫ (u : ↑Sph), f u * Y u) - ‖a‖ ^ 2 / 4 * ∫ (a : ↑Sph), f a * C a) + ∫ (u : ↑Sph), f u * ⟪a, Ψ u⟫) + 1 - ∫ (u : ↑Sph), … ≤ ∫ (u : ↑Sph), f u * log (f u)
  have e1 : ∫ u, f u * ⟪a, Ψ u⟫ = 2 * l * ‖d‖ ^ 2 := by
    rw [iinner _ f Ψ, ha, da, real_inner_smul_left, real_inner_self_eq_norm_sq]
  have e2 : ‖a‖ ^ 2 / 4 * ∫ u, f u * C u ≤ l * ‖d‖ ^ 2 := by
    rw [da, norm_smul, mul_pow, norm_eq_abs, sq_abs]
    --> ⊢ (2 * l) ^ 2 * ‖d‖ ^ 2 / 4 * ∫ (u : ↑Sph), f u * C u ≤ l * ‖d‖ ^ 2
    linarith [mul_le_mul_of_nonneg_left hl (show 0 ≤ l * ‖d‖ ^ 2 by positivity)]
  unfold entropy; /-> ⊢ … ≤ (∫ (u : ↑Sph), f u * log (f u)) + l * (1 - ‖mom f‖ ^ 2 - ‖d‖ ^ 2) -/ linarith

lemma min_at_zero {F F' : ℝ → ℝ} (h : ∀ x, HasDerivAt F (F' x) x) (s : ∀ x, 0 ≤ x * F' x) (x : ℝ) : F 0 ≤ F x := by
  have c : Continuous F := continuous_iff_continuousAt.2 fun t => (h t).continuousAt
  rcases lt_trichotomy x 0 with hx | rfl | hx
  --> hx : x < 0
  · obtain ⟨y, hy, e⟩ := exists_hasDerivAt_eq_slope F F' hx c.continuousOn fun t _ => h t
    --> y : ℝ;  hy : y ∈ Set.Ioo x 0;  e : F' y = (F 0 - F x) / (0 - x)
    rw [eq_div_iff (by linarith)] at e
    --> e : F' y * (0 - x) = F 0 - F x
    have : F' y ≤ 0 := by nlinarith [s y, hy.2]
    nlinarith
  --> ⊢ F 0 ≤ F 0
  · rfl
  --> hx : 0 < x
  · obtain ⟨y, hy, e⟩ := exists_hasDerivAt_eq_slope F F' hx c.continuousOn fun t _ => h t
    --> y : ℝ;  hy : y ∈ Set.Ioo 0 x;  e : F' y = (F x - F 0) / (x - 0)
    rw [eq_div_iff (by linarith)] at e
    --> e : F' y * (x - 0) = F x - F 0
    have : 0 ≤ F' y := by nlinarith [s y, hy.1]
    nlinarith

lemma delyon (x : ℝ) : exp (x - x ^ 2 / 6) ≤ 1 + x + x ^ 2 / 3 := by
  have := min_at_zero (F := fun x => (1 + x + x ^ 2 / 3) * exp (-(x - x ^ 2 / 6)))
    (F' := fun x => x ^ 3 / 9 * exp (-(x - x ^ 2 / 6))) (fun x =>
      ((((hasDerivAt_id' x).const_add 1).fun_add ((hasDerivAt_pow 2 x).div_const 3)).fun_mul
        ((hasDerivAt_id' x).fun_sub ((hasDerivAt_pow 2 x).div_const 6)).fun_neg.exp).congr_deriv (by norm_num; /-> ⊢ (1 + 2 * x / 3) * rexp (x ^ 2 / 6 - x) + (1 + x + x ^ 2 / 3) * (rexp (x ^ 2 / 6 - x) * (2 * x / 6 - 1)) = x ^ 3 / 9 * rexp (x ^ 2 / 6 - x) -/ ring))
    (fun x => by linarith [show 0 ≤ x ^ 4 * exp (-(x - x ^ 2 / 6)) by positivity]) x
  --> this : (1 + 0 + 0 ^ 2 / 3) * rexp (-(0 - 0 ^ 2 / 6)) ≤ (1 + x + x ^ 2 / 3) * rexp (-(x - x ^ 2 / 6))
  rw [exp_neg (x - _), le_mul_inv_iff₀ (exp_pos _)] at this
  --> this : (1 + 0 + 0 ^ 2 / 3) * rexp (-(0 - 0 ^ 2 / 6)) * rexp (x - x ^ 2 / 6) ≤ 1 + x + x ^ 2 / 3
  simpa using this

lemma Reduced.pinsker {l f} (red : Reduced l f) (hf : Density f) {h X r : Sph → ℝ} (hh : Bd h) (hX : Bd X) (hr : Bd r)
    (zh : Zonal h) (zX : Zonal X) (le : ∀ u, X u ^ 2 ≤ r u) :
    (∫ u, f u * h u) + 1 - (∫ u, exp (h u)) + (∫ u, f u * X u) - (∫ u, exp (h u) * X u) - (∫ u, f u * r u) / 6 -
      (∫ u, exp (h u) * r u) / 3 + l * (1 - ‖mom f‖ ^ 2) ≤ free l f := by
  have := hf.cont
  --> this : Continuous f
  have h1 := red (fun u => h u + (X u - X u ^ 2 / 6)) (by fun_prop) (fun j u => by simp only [zh j u, zX j u])
  --> h1 : ((∫ (u : ↑Sph), f u * (h u + (X u - X u ^ 2 / 6))) + 1 - ∫ (u : ↑Sph), rexp (h u + (X u - X u ^ 2 / 6))) + l * (1 - ‖mom f‖ ^ 2) ≤ free l f
  have h2 := imono (f := fun u => exp (h u + (X u - X u ^ 2 / 6)))
    (g := fun u => exp (h u) + exp (h u) * X u + exp (h u) * r u / 3) fun u => by
      --> u : ↑Sph  ⊢ rexp (h u + (X u - X u ^ 2 / 6)) ≤ rexp (h u) + rexp (h u) * X u + rexp (h u) * r u / 3
      rw [exp_add]; /-> ⊢ rexp (h u) * rexp (X u - X u ^ 2 / 6) ≤ rexp (h u) + rexp (h u) * X u + rexp (h u) * r u / 3 -/ nlinarith [delyon (X u), exp_pos (h u), le u]
  --> h2 : ∫ (u : ↑Sph), rexp (h u + (X u - X u ^ 2 / 6)) ≤ ∫ (u : ↑Sph), rexp (h u) + rexp (h u) * X u + rexp (h u) * r u / 3
  have h3 := imono (f := fun u => f u * h u + f u * X u - f u * r u / 6)
    (g := fun u => f u * (h u + (X u - X u ^ 2 / 6))) fun u => by nlinarith [hf.pos u, le u]
  --> h3 : ∫ (u : ↑Sph), f u * h u + f u * X u - f u * r u / 6 ≤ ∫ (u : ↑Sph), f u * (h u + (X u - X u ^ 2 / 6))
  simp (disch := fun_prop) only [isub, iadd, integral_div] at h2 h3
  --> h2 : … ≤ ((∫ (u : ↑Sph), rexp (h u)) + ∫ (u : ↑Sph), rexp (h u) * X u) + (∫ (a : ↑Sph), rexp (h a) * r a) / 3
  --> h3 : ((∫ (u : ↑Sph), f u * h u) + ∫ (u : ↑Sph), f u * X u) - (∫ (a : ↑Sph), f a * r a) / 6 ≤ …
  linarith

lemma inner_sq_le (a : Hil) {b : Hil} {r : ℝ} (h : ‖b‖ ^ 2 ≤ r) : ⟪a, b⟫ ^ 2 ≤ ‖a‖ ^ 2 * r := by
  have := real_inner_mul_inner_self_le a b
  --> this : ⟪a, b⟫ * ⟪a, b⟫ ≤ ⟪a, a⟫ * ⟪b, b⟫
  simp only [real_inner_self_eq_norm_sq] at this
  --> this : ⟪a, b⟫ * ⟪a, b⟫ ≤ ‖a‖ ^ 2 * ‖b‖ ^ 2
  nlinarith [sq_nonneg ‖a‖]

/-- The bound for one box of moments. -/
lemma Reduced.leaf {l f} (red : Reduced l f) (hf : Density f) (l0 : 0 ≤ l) {h ψ r ρ p : Sph → ℝ} {B : Hil}
    (le : ∀ u, ‖Φ₀ u - mom p - ψ u • B‖ ^ 2 ≤ r u) (le' : ∀ u, |exp (h u) - p u| * ‖Φ₀ u - mom p‖ ≤ ρ u)
    (hh : Bd h) (hψ : Bd ψ) (hr : Bd r) (hρ : Bd ρ) (hp : Bd p) (zh : Zonal h) (zψ : Zonal ψ) {R far err κ M : ℝ}
    (hR : ∫ u, f u * r u ≤ R) (hfar : |∫ u, f u * ψ u| * ‖B‖ ≤ far)
    (herr : err = (∫ u, ρ u) + |1 - ∫ u, p u| * ‖mom p‖ + |∫ u, exp (h u) * ψ u| * ‖B‖) (κ0 : 0 ≤ κ)
    (hM : M = κ - κ ^ 2 * (R / 6 + (∫ u, exp (h u) * r u) / 3) - l) (M0 : 0 < M) :
    (∫ u, f u * (h u - 2 * l * ⟪Φ₀ u, mom p⟫)) + 1 - (∫ u, exp (h u)) + l * (1 + ‖mom p‖ ^ 2) -
      (κ * err / 2 + l * far) ^ 2 / M - l * far ^ 2 ≤ free l f := by
  have := hf.cont
  --> this : Continuous f
  have e (g : Sph → ℝ) (hg : Bd g) : ∫ u, g u • (Φ₀ u - mom p - ψ u • B) = mom g - (∫ u, g u) • mom p - (∫ u, g u * ψ u) • B := by
    simp (disch := fun_prop) only [smul_sub, smul_smul, isub, integral_smul_const]; /-> ⊢ (∫ (u : ↑Sph), g u • Φ₀ u) - (∫ (x : ↑Sph), g x) • mom p - (∫ (x : ↑Sph), g x * ψ x) • B = mom g - (∫ (x : ↑Sph), g x) • mom p - (∫ (u : ↑Sph), g u * ψ u) • B -/ rfl
  obtain ⟨d, dd⟩ : ∃ d, d = mom f - mom p - (∫ u, f u * ψ u) • B := ⟨_, rfl⟩
  have h1 := red.pinsker hf (X := fun u => ⟪κ • d, Φ₀ u - mom p - ψ u • B⟫) (r := fun u => ‖κ • d‖ ^ 2 * r u) hh (by fun_prop)
    (by fun_prop) zh (fun j u => by simp only [Φ₀_rot, zψ j u]) fun u => inner_sq_le _ (le u)
  --> h1 : ((((∫ (u : ↑Sph), f u * h u) + 1 - ∫ (u : ↑Sph), rexp (h u)) + ∫ (u : ↑Sph), f u * ⟪κ • d, Φ₀ u - mom p - ψ u • B⟫) - ∫ (u : ↑Sph), rexp (h u) * ⟪κ • d, Φ₀ u - mom p - ψ u • B⟫) - (∫ (u : ↑Sph), f u * (‖κ • d‖ ^ 2 * r u)) / 6 - (∫ (u : ↑Sph), rexp (h u) * (‖κ • d‖ ^ 2 * r u)) / 3 + l * (1 - ‖mom f‖ ^ 2) ≤ free l f
  rw [iinner _ f (fun u => Φ₀ u - mom p - ψ u • B), iinner _ (fun u => exp (h u)) (fun u => Φ₀ u - mom p - ψ u • B),
    e f (by fun_prop), e _ hh.exp, hf.one, one_smul, ← dd] at h1
  --> h1 : … + ⟪κ • d, d⟫ - ⟪κ • d, (mom fun u => rexp (h u)) - (∫ (u : ↑Sph), rexp (h u)) • mom p - (∫ (u : ↑Sph), rexp (h u) * ψ u) • B⟫ - … - … + l * (1 - ‖mom f‖ ^ 2) ≤ free l f
  simp only [mul_left_comm _ (‖κ • d‖ ^ 2), integral_const_mul] at h1
  --> h1 : … - (‖κ • d‖ ^ 2 * ∫ (a : ↑Sph), f a * r a) / 6 - (‖κ • d‖ ^ 2 * ∫ (a : ↑Sph), rexp (h a) * r a) / 3 + l * (1 - ‖mom f‖ ^ 2) ≤ free l f
  simp only [real_inner_smul_left, real_inner_self_eq_norm_sq, norm_smul, mul_pow, norm_eq_abs, sq_abs] at h1
  --> h1 : … + κ * ‖d‖ ^ 2 - κ * ⟪d, …⟫ - (κ ^ 2 * ‖d‖ ^ 2 * ∫ (a : ↑Sph), f a * r a) / 6 - (κ ^ 2 * ‖d‖ ^ 2 * ∫ (a : ↑Sph), rexp (h a) * r a) / 3 + l * (1 - ‖mom f‖ ^ 2) ≤ free l f
  have h2 : ‖mom (fun u => exp (h u)) - (∫ u, exp (h u)) • mom p - (∫ u, exp (h u) * ψ u) • B‖ ≤ err := by
    have : ‖∫ u, (exp (h u) - p u) • (Φ₀ u - mom p)‖ ≤ ∫ u, ρ u :=
      norm_integral_le_of_norm_le hρ.int (.of_forall fun u => by rw [norm_smul]; /-> u : ↑Sph  ⊢ ‖rexp (h u) - p u‖ * ‖Φ₀ u - mom p‖ ≤ ρ u -/ exact le' u)
    rw [herr, ← norm_eq_abs, ← norm_eq_abs, ← norm_smul, ← norm_smul]
    --> ⊢ … ≤ (∫ (u : ↑Sph), ρ u) + ‖(1 - ∫ (u : ↑Sph), p u) • mom p‖ + ‖(∫ (u : ↑Sph), rexp (h u) * ψ u) • B‖
    refine (norm_sub_le _ _).trans (add_le_add (le_trans (le_of_eq ?_) (norm_add_le_of_le this le_rfl)) le_rfl)
    --> ⊢ ‖…‖ = ‖(∫ (u : ↑Sph), (rexp (h u) - p u) • (Φ₀ u - mom p)) + (1 - ∫ (u : ↑Sph), p u) • mom p‖
    congr 1
    --> ⊢ (mom fun u => rexp (h u)) - (∫ (u : ↑Sph), rexp (h u)) • mom p = (∫ (u : ↑Sph), (rexp (h u) - p u) • (Φ₀ u - mom p)) + (1 - ∫ (u : ↑Sph), p u) • mom p
    simp (disch := fun_prop) only [smul_sub, sub_smul, isub, integral_smul_const]
    --> ⊢ … = ((∫ (u : ↑Sph), rexp (h u) • Φ₀ u) - ∫ (u : ↑Sph), p u • Φ₀ u) - ((∫ (u : ↑Sph), rexp (h u)) • mom p - (∫ (x : ↑Sph), p x) • mom p) + (1 • mom p - (∫ (x : ↑Sph), p x) • mom p)
    simp only [mom]; /-> ⊢ (∫ (u : ↑Sph), rexp (h u) • Φ₀ u) - (∫ (u : ↑Sph), rexp (h u)) • ∫ (u : ↑Sph), p u • Φ₀ u = … - (((∫ (u : ↑Sph), rexp (h u)) • ∫ (u : ↑Sph), p u • Φ₀ u) - (∫ (x : ↑Sph), p x) • ∫ (u : ↑Sph), p u • Φ₀ u) + ((1 • ∫ (u : ↑Sph), p u • Φ₀ u) - (∫ (x : ↑Sph), p x) • ∫ (u : ↑Sph), p u • Φ₀ u) -/ module
  have h3 : ‖mom f - mom p‖ ≤ ‖d‖ + far := by
    rw [show mom f - mom p = d + (∫ u, f u * ψ u) • B by rw [dd]; /-> ⊢ mom f - mom p = mom f - mom p - (∫ (u : ↑Sph), f u * ψ u) • B + (∫ (u : ↑Sph), f u * ψ u) • B -/ abel]
    --> ⊢ ‖d + (∫ (u : ↑Sph), f u * ψ u) • B‖ ≤ ‖d‖ + far
    exact norm_add_le_of_le le_rfl (by rwa [norm_smul])
  have h4 := mul_le_mul_of_nonneg_left (pow_le_pow_left₀ (norm_nonneg _) h3 2) l0
  --> h4 : l * ‖mom f - mom p‖ ^ 2 ≤ l * (‖d‖ + far) ^ 2
  have h5 := mul_le_mul_of_nonneg_left ((real_inner_le_norm d _).trans (mul_le_mul_of_nonneg_left h2 (norm_nonneg _))) κ0
  --> h5 : κ * ⟪d, (mom fun u => rexp (h u)) - (∫ (u : ↑Sph), rexp (h u)) • mom p - (∫ (u : ↑Sph), rexp (h u) * ψ u) • B⟫ ≤ κ * (‖d‖ * err)
  have h6 : ∫ u, f u * (h u - 2 * l * ⟪Φ₀ u, mom p⟫) = (∫ u, f u * h u) - 2 * l * ⟪mom f, mom p⟫ := by
    simp (disch := fun_prop) only [mul_sub, isub, mul_left_comm (f _), integral_const_mul, real_inner_comm (mom p)]
    --> ⊢ (∫ (u : ↑Sph), f u * h u) - 2 * l * ∫ (a : ↑Sph), f a * ⟪mom p, Φ₀ a⟫ = (∫ (u : ↑Sph), f u * h u) - 2 * l * ⟪mom p, mom f⟫
    rw [iinner _ f Φ₀]; /-> ⊢ (∫ (u : ↑Sph), f u * h u) - 2 * l * ⟪mom p, ∫ (u : ↑Sph), f u • Φ₀ u⟫ = … -/ rfl
  have h7 : 2 * (κ * err / 2 + l * far) * ‖d‖ - M * ‖d‖ ^ 2 ≤ (κ * err / 2 + l * far) ^ 2 / M := by
    rw [le_div_iff₀ M0]; /-> ⊢ (2 * (κ * err / 2 + l * far) * ‖d‖ - M * ‖d‖ ^ 2) * M ≤ (κ * err / 2 + l * far) ^ 2 -/ linarith [sq_nonneg (κ * err / 2 + l * far - M * ‖d‖)]
  rw [norm_sub_sq_real] at h4
  --> h4 : l * (‖mom f‖ ^ 2 - 2 * ⟪mom f, mom p⟫ + ‖mom p‖ ^ 2) ≤ l * (‖d‖ + far) ^ 2
  linear_combination h1 + h4 + h5 + h6 + h7 + ‖d‖ ^ 2 * hM + κ ^ 2 * ‖d‖ ^ 2 / 6 * hR

/-- In the convex region, an almost stationary density is almost a minimiser. -/
lemma Reduced.near {l f} (red : Reduced l f) (hf : Density f) (l0 : 0 ≤ l) {g r : Sph → ℝ} (hg : Density g) (zg : Zonal g)
    {A : Hil} (hr : Bd r) (le : ∀ u, ‖Φ₀ u - A‖ ^ 2 ≤ r u) (rf : l * ∫ u, f u * r u ≤ 0.49) (rg : l * ∫ u, g u * r u ≤ 0.49)
    {C ε : ℝ} (hε : ∀ u, |log (g u) + 2 * l * (∫ v, sn u v * g v) - C| ≤ ε) : free l g - 25 * ε ^ 2 ≤ free l f := by
  have := hf.cont
  --> this : Continuous f
  have := hg.cont
  --> this : Continuous g
  obtain ⟨h, dh⟩ : ∃ h : Sph → ℝ, ∀ u, log (g u) = h u := ⟨_, fun _ => rfl⟩
  have hh : Bd h := .of_cont ((hg.cont.log fun u => (hg.pos u).ne').congr dh)
  have eh (u) : exp (h u) = g u := by rw [← dh, exp_log (hg.pos u)]
  have zh : Zonal h := fun j u => by simp only [← dh, zg j u]
  obtain ⟨c, dc⟩ : ∃ c, c = C - 2 * l - 2 * l * ⟪mom f - mom g, A⟫ := ⟨_, rfl⟩
  obtain ⟨k, dk⟩ : ∃ k, k = 200 / 49 * l ^ 2 * ‖mom f - mom g‖ ^ 2 := ⟨_, rfl⟩
  have h1 := red.pinsker hf (X := fun u => 2 * l * ⟪mom f, Φ₀ u⟫ - h u + c) (r := fun u => k * r u + 50 * ε ^ 2) hh (by fun_prop)
    (by fun_prop) zh (fun j u => by simp only [Φ₀_rot, zh j u]) fun u => by
      --> u : ↑Sph  ⊢ (2 * l * ⟪mom f, Φ₀ u⟫ - h u + c) ^ 2 ≤ k * r u + 50 * ε ^ 2
      have a1 := mul_le_mul_of_nonneg_left (inner_sq_le (mom f - mom g) (le u)) (sq_nonneg l)
      --> a1 : l ^ 2 * ⟪mom f - mom g, Φ₀ u - A⟫ ^ 2 ≤ l ^ 2 * (‖mom f - mom g‖ ^ 2 * r u)
      have a2 := sq_le_sq' (abs_le.1 (hε u)).1 (abs_le.1 (hε u)).2
      --> a2 : ((log (g u) + 2 * l * ∫ (v : ↑Sph), sn u v * g v) - C) ^ 2 ≤ ε ^ 2
      have a3 := inner_mom hg.cont zg u
      --> a3 : ⟪Φ₀ u, mom g⟫ = ∫ (v : ↑Sph), (1 - sn u v) * g v
      rw [one_sub_sn hg, real_inner_comm] at a3
      --> a3 : ⟪mom g, Φ₀ u⟫ = 1 - ∫ (v : ↑Sph), sn u v * g v
      rw [show 2 * l * ⟪mom f, Φ₀ u⟫ - h u + c = 2 * l * ⟪mom f - mom g, Φ₀ u - A⟫ - (log (g u) + 2 * l * (∫ v, sn u v * g v) - C) by
        simp only [dc, inner_sub_left, inner_sub_right, a3, dh]; ring, dk]
      --> ⊢ (2 * l * ⟪mom f - mom g, Φ₀ u - A⟫ - ((log (g u) + 2 * l * ∫ (v : ↑Sph), sn u v * g v) - C)) ^ 2 ≤ 200 / 49 * l ^ 2 * ‖mom f - mom g‖ ^ 2 * r u + 50 * ε ^ 2
      generalize log (g u) + _ - C = x at *
      --> x : ℝ;  a2 : x ^ 2 ≤ ε ^ 2
      --> ⊢ (2 * l * ⟪mom f - mom g, Φ₀ u - A⟫ - x) ^ 2 ≤ 200 / 49 * l ^ 2 * ‖mom f - mom g‖ ^ 2 * r u + 50 * ε ^ 2
      linarith [sq_nonneg (2 / 7 * l * ⟪mom f - mom g, Φ₀ u - A⟫ + 7 * x)]
  --> h1 : ((((∫ (u : ↑Sph), f u * h u) + 1 - ∫ (u : ↑Sph), rexp (h u)) + ∫ (u : ↑Sph), f u * (2 * l * ⟪mom f, Φ₀ u⟫ - h u + c)) - ∫ (u : ↑Sph), rexp (h u) * (2 * l * ⟪mom f, Φ₀ u⟫ - h u + c)) - (∫ (u : ↑Sph), f u * (k * r u + 50 * ε ^ 2)) / 6 - (∫ (u : ↑Sph), rexp (h u) * (k * r u + 50 * ε ^ 2)) / 3 + l * (1 - ‖mom f‖ ^ 2) ≤ free l f
  simp (disch := fun_prop) only [eh, mul_add, mul_sub (f _), mul_sub (g _), iadd, isub, integral_mul_const] at h1
  simp only [mul_left_comm (f _), mul_left_comm (g _), integral_const_mul, hf.one, hg.one] at h1
  --> h1 : (∫ (u : ↑Sph), f u * h u) + 1 - 1 + (((2 * l * ∫ (a : ↑Sph), f a * ⟪mom f, Φ₀ a⟫) - ∫ (u : ↑Sph), f u * h u) + 1 * c) - (((2 * l * ∫ (a : ↑Sph), g a * ⟪mom f, Φ₀ a⟫) - ∫ (u : ↑Sph), g u * h u) + 1 * c) - ((k * ∫ (a : ↑Sph), f a * r a) + 1 * (50 * ε ^ 2)) / 6 - ((k * ∫ (a : ↑Sph), g a * r a) + 1 * (50 * ε ^ 2)) / 3 + l * (1 - ‖mom f‖ ^ 2) ≤ free l f
  rw [iinner _ f Φ₀, iinner _ g Φ₀, ← mom, ← mom, real_inner_self_eq_norm_sq, dk] at h1
  --> h1 : (∫ (u : ↑Sph), f u * h u) + 1 - 1 + ((2 * l * ‖mom f‖ ^ 2 - ∫ (u : ↑Sph), f u * h u) + 1 * c) - ((2 * l * ⟪mom f, mom g⟫ - ∫ (u : ↑Sph), g u * h u) + 1 * c) - ((200 / 49 * l ^ 2 * ‖mom f - mom g‖ ^ 2 * ∫ (a : ↑Sph), f a * r a) + 1 * (50 * ε ^ 2)) / 6 - ((200 / 49 * l ^ 2 * ‖mom f - mom g‖ ^ 2 * ∫ (a : ↑Sph), g a * r a) + 1 * (50 * ε ^ 2)) / 3 + l * (1 - ‖mom f‖ ^ 2) ≤ free l f
  have h2 : free l g = (∫ u, g u * h u) + l * (1 - ‖mom g‖ ^ 2) := by
    rw [free, energy_aux hg cont_Φ₀ (inner_mom hg.cont zg)]; /-> ⊢ entropy g + l * (1 - ‖∫ (u : ↑Sph), g u • Φ₀ u‖ ^ 2) = (∫ (u : ↑Sph), g u * h u) + l * (1 - ‖mom g‖ ^ 2) -/ simp only [entropy, dh, mom]
  have h3 := mul_le_mul_of_nonneg_left (add_le_add_three rf rg rg) (show 0 ≤ l * ‖mom f - mom g‖ ^ 2 by positivity)
  --> h3 : l * ‖mom f - mom g‖ ^ 2 * (((l * ∫ (u : ↑Sph), f u * r u) + l * ∫ (u : ↑Sph), g u * r u) + l * ∫ (u : ↑Sph), g u * r u) ≤ l * ‖mom f - mom g‖ ^ 2 * (0.49 + 0.49 + 0.49)
  linarith [congrArg (l * ·) (norm_sub_sq_real (mom f) (mom g))]

lemma exp_le_quad {y R : ℝ} (hR : 0 < R) (h : y ≤ R) : exp y ≤ 1 + y + y ^ 2 * ((exp R - 1 - R) / R ^ 2) := by
  have e (x : ℝ) : exp x - 1 - x = x ^ 2 * ∫ t in (0 : ℝ)..1, (1 - t) * exp (x * t) := by
    rw [← intervalIntegral.integral_const_mul, intervalIntegral.integral_eq_sub_of_hasDerivAt
      (f := fun t => (1 + x * (1 - t)) * exp (x * t)) (fun t _ =>
        (((((hasDerivAt_id' t).const_sub 1).const_mul x).const_add 1).fun_mul ((hasDerivAt_id' t).const_mul x).exp).congr_deriv (by ring))
      (Continuous.intervalIntegrable (by fun_prop) _ _)]
    --> ⊢ rexp x - 1 - x = (1 + x * (1 - 1)) * rexp (x * 1) - (1 + x * (1 - 0)) * rexp (x * 0)
    simp; /-> ⊢ rexp x - 1 - x = rexp x - (1 + x) -/ ring
  rw [e R, mul_div_cancel_left₀ _ (by positivity)]
  --> ⊢ rexp y ≤ 1 + y + y ^ 2 * ∫ (t : ℝ) in 0..1, (1 - t) * rexp (R * t)
  have : ∫ t in (0 : ℝ)..1, (1 - t) * exp (y * t) ≤ ∫ t in (0 : ℝ)..1, (1 - t) * exp (R * t) :=
    intervalIntegral.integral_mono_on zero_le_one (Continuous.intervalIntegrable (by fun_prop) _ _)
      (Continuous.intervalIntegrable (by fun_prop) _ _) fun t ht =>
      mul_le_mul_of_nonneg_left (exp_le_exp.2 (mul_le_mul_of_nonneg_right h ht.1)) (sub_nonneg.2 ht.2)
  nlinarith [e y, sq_nonneg y]

end Onsager
end

/-! ## The numerical facts about cells and boxes imply the global dichotomy -/
noncomputable section
namespace Onsager
open Real Finset Numerics
open scoped RealInnerProductSpace

lemma subGaussian (F : Facts) : SubGaussian := by
  obtain ⟨b0, b1, bk⟩ := F.1
  --> b0 : bn 0 0 = 0;  b1 : 1 ≤ 7e-2 * bn nb 0
  --> bk : ∀ k < nb, 0 ≤ bn k 0 ∧ bn k 1 < bn (k + 1) 0 ∧ 0 ≤ bn k 3 ∧ bn k 3 ≤ 1 ∧ rexp (bn k 1) * (1 - bn k 1 + bn k 1 ^ 2 * curve (bn (k + 1) 0 - bn k 1)) ≤ rexp (bn k 2) * (1 + bn k 3 * 7e-2 * bn k 0 ^ 2 - bn k 2) ∧ rexp (bn k 1) * curve (bn (k + 1) 0 - bn k 1) ≤ rexp (bn k 2) * ((1.615 + (1 - bn k 3) * 28 / 45) / 4)
  intro x r s h0 hr hs hsr
  --> x : Turn → ℝ;  r s : ℝ;  h0 : ∑ j, x j = 0;  hr : ∀ (j : Turn), x j ^ 2 ≤ r
  --> hs : ∑ j, x j ^ 2 ≤ 24 * s;  hsr : s ≤ 0.45 * r
  --> ⊢ ∑ j, rexp (x j) ≤ 24 * rexp ((0.28 * r + 1.615 * s) / 4)
  have r0 : 0 ≤ r := (sq_nonneg _).trans (hr 0)
  have s0 : 0 ≤ s := by linarith [show 0 ≤ ∑ j, x j ^ 2 by positivity]
  have hx (j) : x j ≤ √r := le_sqrt_of_sq_le (hr j)
  have rr := sq_sqrt r0
  --> rr : √r ^ 2 = r
  by_cases big : bn nb 0 ≤ √r
  --> big : bn nb 0 ≤ √r
  · refine (sum_le_sum fun j _ => exp_le_exp.2 (show x j ≤ (0.28 * r + 1.615 * s) / 4 by
      nlinarith [hx j, sqrt_nonneg r])).trans (by simp)
  --> big : ¬bn nb 0 ≤ √r
  obtain ⟨k, hk, k1, k2⟩ : ∃ k < nb, bn k 0 ≤ √r ∧ √r ≤ bn (k + 1) 0 := by
    by_contra! h
    --> h : ∀ k < nb, bn k 0 ≤ √r → bn (k + 1) 0 < √r  ⊢ False
    have : ∀ k ≤ nb, bn k 0 ≤ √r := by
      intro k; induction k with
      --> ⊢ 0 ≤ nb → bn 0 0 ≤ √r
      | zero => simp [b0]
      --> k : ℕ;  ih : k ≤ nb → bn k 0 ≤ √r  ⊢ k + 1 ≤ nb → bn (k + 1) 0 ≤ √r
      | succ k ih => exact fun hk => (h k hk (ih (by omega))).le
    exact big (this _ le_rfl)
  obtain ⟨p0, p1, t0, t1, c1, c2⟩ := bk k hk
  --> p0 : 0 ≤ bn k 0;  p1 : bn k 1 < bn (k + 1) 0;  t0 : 0 ≤ bn k 3;  t1 : bn k 3 ≤ 1
  --> c1 : rexp (bn k 1) * (1 - bn k 1 + bn k 1 ^ 2 * curve (bn (k + 1) 0 - bn k 1)) ≤ rexp (bn k 2) * (1 + bn k 3 * 7e-2 * bn k 0 ^ 2 - bn k 2)
  --> c2 : rexp (bn k 1) * curve (bn (k + 1) 0 - bn k 1) ≤ rexp (bn k 2) * ((1.615 + (1 - bn k 3) * 28 / 45) / 4)
  have q (y) (h : y ≤ bn (k + 1) 0 - bn k 1) : exp y ≤ 1 + y + y ^ 2 * curve (bn (k + 1) 0 - bn k 1) :=
    exp_le_quad (by linarith) h
  have e0 : 0 ≤ curve (bn (k + 1) 0 - bn k 1) :=
    div_nonneg (by linarith [add_one_le_exp (bn (k + 1) 0 - bn k 1)]) (sq_nonneg _)
  generalize curve _ = e at *
  --> e : ℝ
  --> c1 : rexp (bn k 1) * (1 - bn k 1 + bn k 1 ^ 2 * e) ≤ rexp (bn k 2) * (1 + bn k 3 * 7e-2 * bn k 0 ^ 2 - bn k 2)
  --> c2 : rexp (bn k 1) * e ≤ rexp (bn k 2) * ((1.615 + (1 - bn k 3) * 28 / 45) / 4)
  --> q : ∀ y ≤ bn (k + 1) 0 - bn k 1, rexp y ≤ 1 + y + y ^ 2 * e;  e0 : 0 ≤ e
  generalize bn k 1 = a at *
  --> a : ℝ;  p1 : a < bn (k + 1) 0
  --> c1 : rexp a * (1 - a + a ^ 2 * e) ≤ rexp (bn k 2) * (1 + bn k 3 * 7e-2 * bn k 0 ^ 2 - bn k 2)
  --> c2 : rexp a * e ≤ rexp (bn k 2) * ((1.615 + (1 - bn k 3) * 28 / 45) / 4)
  --> q : ∀ y ≤ bn (k + 1) 0 - a, rexp y ≤ 1 + y + y ^ 2 * e
  generalize bn k 2 = w at *
  --> w : ℝ;  c1 : rexp a * (1 - a + a ^ 2 * e) ≤ rexp w * (1 + bn k 3 * 7e-2 * bn k 0 ^ 2 - w)
  --> c2 : rexp a * e ≤ rexp w * ((1.615 + (1 - bn k 3) * 28 / 45) / 4)
  generalize bn k 3 = t at *
  --> t : ℝ;  t0 : 0 ≤ t;  t1 : t ≤ 1
  --> c1 : rexp a * (1 - a + a ^ 2 * e) ≤ rexp w * (1 + t * 7e-2 * bn k 0 ^ 2 - w)
  --> c2 : rexp a * e ≤ rexp w * ((1.615 + (1 - t) * 28 / 45) / 4)
  have h1 := sum_le_sum (s := univ) fun j _ => show exp (x j) ≤ exp a * (1 - a + a ^ 2 * e) + exp a * (1 - 2 * a * e) * x j + exp a * e * x j ^ 2 by
    have := q (x j - a) (by linarith [hx j])
    --> this : rexp (x j - a) ≤ 1 + (x j - a) + (x j - a) ^ 2 * e
    rw [exp_sub, div_le_iff₀ (exp_pos _)] at this; /-> this : rexp (x j) ≤ (1 + (x j - a) + (x j - a) ^ 2 * e) * rexp a -/ linarith
  --> h1 : ∑ i, rexp (x i) ≤ ∑ i, (rexp a * (1 - a + a ^ 2 * e) + rexp a * (1 - 2 * a * e) * x i + rexp a * e * x i ^ 2)
  rw [sum_add_distrib, sum_add_distrib, sum_const, ← mul_sum, ← mul_sum, h0] at h1
  --> h1 : ∑ i, rexp (x i) ≤ #univ • (rexp a * (1 - a + a ^ 2 * e)) + rexp a * (1 - 2 * a * e) * 0 + rexp a * e * ∑ i, x i ^ 2
  simp only [card_univ, ZMod.card, nsmul_eq_mul, Nat.cast_ofNat] at h1
  --> h1 : ∑ i, rexp (x i) ≤ 24 * (rexp a * (1 - a + a ^ 2 * e)) + rexp a * (1 - 2 * a * e) * 0 + rexp a * e * ∑ i, x i ^ 2
  have h2 := add_one_le_exp ((0.28 * r + 1.615 * s) / 4 - w)
  --> h2 : (0.28 * r + 1.615 * s) / 4 - w + 1 ≤ rexp ((0.28 * r + 1.615 * s) / 4 - w)
  rw [exp_sub, le_div_iff₀ (exp_pos _)] at h2
  --> h2 : ((0.28 * r + 1.615 * s) / 4 - w + 1) * rexp w ≤ rexp ((0.28 * r + 1.615 * s) / 4)
  linarith [mul_le_mul_of_nonneg_left hs (mul_nonneg (exp_pos a).le e0), mul_le_mul_of_nonneg_left c2 s0,
    mul_le_mul_of_nonneg_left hsr (mul_nonneg (exp_pos w).le (sub_nonneg.2 t1)),
    mul_le_mul_of_nonneg_left (show bn k 0 ^ 2 ≤ r by nlinarith) (mul_nonneg (exp_pos w).le t0)]

open Classical in
def idx (u : Sph) : ℕ := Nat.find (p := fun i => cz u ^ 2 ≤ gy (i + 1) ∨ nc ≤ i) ⟨nc, .inr le_rfl⟩
lemma meas_idx : Measurable idx := by
  classical
  exact measurable_find _ fun k => MeasurableSet.union (s₁ := {x | cz x ^ 2 ≤ gy (k + 1)})
    (measurableSet_le (by fun_prop) measurable_const) (.const (nc ≤ k))
lemma zonal_idx (G : ℕ → ℝ) : Zonal fun u => G (idx u) := fun j u => by simp only [idx, cz_rot]
lemma bd_idx (G : ℕ → ℝ) : Bd fun u => G (idx u) := by
  classical
  exact ⟨((measurable_of_countable G).comp meas_idx).aestronglyMeasurable, _, ((Set.finite_Iic nc).image G).isCompact,
    fun u => ⟨_, Nat.find_le (.inr le_rfl), rfl⟩⟩
lemma gz_mono (F : Facts) {i j} (h : i ≤ j) (hj : j ≤ nc) : gz i ≤ gz j := by
  induction j, h using Nat.le_induction with
  --> hj : i ≤ nc  ⊢ gz i ≤ gz i
  | base => rfl
  --> ih : j ≤ nc → gz i ≤ gz j;  hj : j + 1 ≤ nc  ⊢ gz i ≤ gz (j + 1)
  | succ j _ ih => exact (ih (by omega)).trans (F.2.1.2.2.2 j hj).le
lemma gz_mem (F : Facts) {i} (h : i ≤ nc) : 0 ≤ gz i ∧ gz i ≤ 1 :=
  ⟨F.2.1.2.1 ▸ gz_mono F (Nat.zero_le _) h, F.2.1.2.2.1 ▸ gz_mono F h le_rfl⟩
lemma idx_le (F : Facts) (u) {i} (h : i < nc) : idx u ≤ i ↔ cz u ^ 2 ≤ gy (i + 1) := by
  classical
  rw [idx, Nat.find_le_iff]
  --> ⊢ (∃ m ≤ i, cz u ^ 2 ≤ gy (m + 1) ∨ nc ≤ m) ↔ cz u ^ 2 ≤ gy (i + 1)
  refine ⟨?_, fun h => ⟨i, le_rfl, .inl h⟩⟩
  --> ⊢ (∃ m ≤ i, cz u ^ 2 ≤ gy (m + 1) ∨ nc ≤ m) → cz u ^ 2 ≤ gy (i + 1)
  rintro ⟨m, hm, a | a⟩
  --> m : ℕ;  hm : m ≤ i;  a : cz u ^ 2 ≤ gy (m + 1)
  · exact a.trans (pow_le_pow_left₀ (gz_mem F (by omega)).1 (gz_mono F (by omega) h) 2)
  --> m : ℕ;  hm : m ≤ i;  a : nc ≤ m
  · omega
lemma idx_lt (F : Facts) (u) : idx u < nc := by
  obtain ⟨-, a, b, -⟩ := F.2.1
  --> a : gz 0 = 0;  b : gz nc = 1
  obtain ⟨m, hm⟩ : ∃ m, nc = m + 1 := Nat.exists_eq_succ_of_ne_zero fun h => by rw [h] at b; /-> b : gz 0 = 1;  h : nc = 0  ⊢ False -/ linarith
  have := (idx_le F u (i := m) (by omega)).2 (by rw [← hm, gy, b]; /-> ⊢ cz u ^ 2 ≤ 1 ^ 2 -/ simpa using cz_le u)
  --> this : idx u ≤ m
  omega
lemma idx_mem (F : Facts) (u) : gy (idx u) ≤ cz u ^ 2 ∧ cz u ^ 2 ≤ gy (idx u + 1) := by
  have h := idx_lt F u
  --> h : idx u < nc
  refine ⟨?_, (idx_le F u h).1 le_rfl⟩
  --> ⊢ gy (idx u) ≤ cz u ^ 2
  rcases e : idx u with _ | m
  --> e : idx u = 0  ⊢ gy 0 ≤ cz u ^ 2
  · simp [gy, F.2.1.2.1, sq_nonneg]
  --> m : ℕ;  e : idx u = m + 1  ⊢ gy (m + 1) ≤ cz u ^ 2
  · exact (not_le.1 fun a => by have := (idx_le F u (i := m) (by omega)).2 a; omega).le
lemma int_idx (F : Facts) (G : ℕ → ℝ) : ∫ u, G (idx u) = ∑ i ∈ range nc, wt i * G i := by
  have h (i) (hi : i ≤ nc) : ∫ u, (if idx u < i then 1 else 0 : ℝ) = gz i := by
    rcases i with _ | i
    --> hi : 0 ≤ nc  ⊢ (∫ (u : ↑Sph), if idx u < 0 then 1 else 0) = gz 0
    · simp [F.2.1.2.1]
    --> hi : i + 1 ≤ nc  ⊢ (∫ (u : ↑Sph), if idx u < i + 1 then 1 else 0) = gz (i + 1)
    rw [← cap_measure (gz_mem F hi).1 (gz_mem F hi).2, ← integral_indicator_one (measurableSet_le (by fun_prop) measurable_const)]
    --> ⊢ (∫ (u : ↑Sph), if idx u < i + 1 then 1 else 0) = ∫ (x : ↑Sph), {a | cz a ^ 2 ≤ gz (i + 1) ^ 2}.indicator 1 x
    simp [Nat.lt_succ_iff, idx_le F _ hi, Set.indicator, gy]
  have e (u) : G (idx u) = ∑ i ∈ range nc, ((if idx u < i + 1 then 1 else 0) - (if idx u < i then 1 else 0)) * G i := by
    rw [sum_eq_single_of_mem (idx u) (mem_range.2 (idx_lt F u))]
    --> ⊢ G (idx u) = ((if idx u < idx u + 1 then 1 else 0) - if idx u < idx u then 1 else 0) * G (idx u)
    · simp
    --> ⊢ ∀ b ∈ range nc, b ≠ idx u → ((if idx u < b + 1 then 1 else 0) - if idx u < b then 1 else 0) * G b = 0
    · intro i _ hi; /-> i : ℕ;  a✝ : i ∈ range nc;  hi : i ≠ idx u  ⊢ ((if idx u < i + 1 then 1 else 0) - if idx u < i then 1 else 0) * G i = 0 -/ split_ifs <;> first | omega | simp
  have b (i) := bd_idx fun k => if k < i then 1 else 0
  --> b : ∀ (i : ℕ), Bd fun u => if idx u < i then 1 else 0
  simp only [e]
  --> ⊢ ∫ (u : ↑Sph), ∑ i ∈ range nc, ((if idx u < i + 1 then 1 else 0) - if idx u < i then 1 else 0) * G i = ∑ i ∈ range nc, wt i * G i
  rw [integral_finsetSum _ fun i _ => (((b _).sub (b _)).mul (.const _)).int]
  --> ⊢ ∑ i ∈ range nc, ∫ (a : ↑Sph), ((if idx a < i + 1 then 1 else 0) - if idx a < i then 1 else 0) * G i = ∑ i ∈ range nc, wt i * G i
  refine sum_congr rfl fun i hi => ?_
  --> i : ℕ;  hi : i ∈ range nc
  --> ⊢ ∫ (a : ↑Sph), ((if idx a < i + 1 then 1 else 0) - if idx a < i then 1 else 0) * G i = wt i * G i
  rw [integral_mul_const, isub (b _) (b _), h _ (mem_range.1 hi), h _ (mem_range.1 hi).le, wt]

def ev (a : ℕ → ℝ) (y : ℝ) : ℝ := ∑ k ∈ range deg, a k * y ^ k
@[fun_prop] lemma cont_ev (a) : Continuous (ev a) := by unfold ev; /-> ⊢ Continuous fun y => ∑ k ∈ range deg, a k * y ^ k -/ fun_prop
lemma der_ev {a b : ℕ → ℝ} (h : ∀ k, b k = if k + 1 < deg then (k + 1) * a (k + 1) else 0) : Der (ev a) (ev b) := by
  refine ⟨cont_ev b, fun t => (HasDerivAt.fun_sum fun k _ => (hasDerivAt_pow k t).const_mul (a k)).congr_deriv ?_⟩
  --> t : ℝ  ⊢ ∑ i ∈ range deg, a i * (↑i * t ^ (i - 1)) = ev b t
  simp only [ev, h]
  --> ⊢ … = ∑ x ∈ range deg, (if x + 1 < deg then (↑x + 1) * a (x + 1) else 0) * t ^ x
  rcases deg with _ | d
  --> ⊢ ∑ i ∈ range 0, a i * (↑i * t ^ (i - 1)) = ∑ x ∈ range 0, (if x + 1 < 0 then (↑x + 1) * a (x + 1) else 0) * t ^ x
  · simp
  --> d : ℕ
  --> ⊢ ∑ i ∈ range (d + 1), a i * (↑i * t ^ (i - 1)) = ∑ x ∈ range (d + 1), (if x + 1 < d + 1 then (↑x + 1) * a (x + 1) else 0) * t ^ x
  rw [sum_range_succ', sum_range_succ]
  --> ⊢ ∑ k ∈ range d, a (k + 1) * (↑(k + 1) * t ^ (k + 1 - 1)) + a 0 * (↑0 * t ^ (0 - 1)) = ∑ x ∈ range d, … + (if d + 1 < d + 1 then (↑d + 1) * a (d + 1) else 0) * t ^ d
  congr 1
  --> ⊢ ∑ k ∈ range d, a (k + 1) * (↑(k + 1) * t ^ (k + 1 - 1)) = ∑ x ∈ range d, (if x + 1 < d + 1 then (↑x + 1) * a (x + 1) else 0) * t ^ x
  · refine sum_congr rfl fun k hk => ?_
    --> k : ℕ;  hk : k ∈ range d
    --> ⊢ a (k + 1) * (↑(k + 1) * t ^ (k + 1 - 1)) = (if k + 1 < d + 1 then (↑k + 1) * a (k + 1) else 0) * t ^ k
    simp [mem_range.1 hk]; /-> ⊢ a (k + 1) * ((↑k + 1) * t ^ k) = (↑k + 1) * a (k + 1) * t ^ k -/ ring
  --> ⊢ a 0 * (↑0 * t ^ (0 - 1)) = (if d + 1 < d + 1 then (↑d + 1) * a (d + 1) else 0) * t ^ d
  · simp
lemma Der.sq {P P'} (h : Der P P') (c : ℝ) : Der (fun z => P (z ^ 2) - c) (fun z => 2 * (z * P' (z ^ 2))) :=
  ⟨by have := h.1; fun_prop, fun t => (((h.2 _).comp t (hasDerivAt_pow 2 t)).sub_const c).congr_deriv (by norm_num; /-> ⊢ P' (t ^ 2) * (2 * t) = 2 * (t * P' (t ^ 2)) -/ ring)⟩

lemma ii {f : ℝ → ℝ} {a b : ℝ} (h : Continuous f) : IntervalIntegrable f volume a b := h.intervalIntegrable _ _
lemma l1_le {f : ℝ → ℝ} (hf : Continuous f) {a b : ℝ} (h : a ≤ b) : ∫ t in a..b, |f t| ≤ √((b - a) * ∫ t in a..b, f t ^ 2) := by
  have := discrim_le_zero (a := b - a) (b := 2 * ∫ t in a..b, |f t|) (c := ∫ t in a..b, f t ^ 2) fun x => by
    --> x : ℝ  ⊢ 0 ≤ (b - a) * (x * x) + (2 * ∫ (t : ℝ) in a..b, |f t|) * x + ∫ (t : ℝ) in a..b, f t ^ 2
    have := intervalIntegral.integral_nonneg (μ := volume) (f := fun t => x ^ 2 + 2 * x * |f t| + f t ^ 2) h fun t _ => by
      --> t : ℝ;  x✝ : t ∈ Set.Icc a b  ⊢ 0 ≤ x ^ 2 + 2 * x * |f t| + f t ^ 2
      nlinarith [sq_nonneg (x + |f t|), sq_abs (f t)]
    --> this : 0 ≤ ∫ (u : ℝ) in a..b, x ^ 2 + 2 * x * |f u| + f u ^ 2
    rw [intervalIntegral.integral_add (ii (by fun_prop)) (ii (by fun_prop)),
      intervalIntegral.integral_add (ii (by fun_prop)) (ii (by fun_prop))] at this
    --> this : 0 ≤ ((∫ (x_1 : ℝ) in a..b, x ^ 2) + ∫ (x_1 : ℝ) in a..b, 2 * x * |f x_1|) + ∫ (x : ℝ) in a..b, f x ^ 2
    simp at this; /-> this : 0 ≤ ((b - a) * x ^ 2 + 2 * x * ∫ (x : ℝ) in a..b, |f x|) + ∫ (x : ℝ) in a..b, f x ^ 2 -/ linarith
  --> this : discrim (b - a) (2 * ∫ (t : ℝ) in a..b, |f t|) (∫ (t : ℝ) in a..b, f t ^ 2) ≤ 0
  unfold discrim at this
  --> this : (2 * ∫ (t : ℝ) in a..b, |f t|) ^ 2 - 4 * (b - a) * ∫ (t : ℝ) in a..b, f t ^ 2 ≤ 0
  exact le_sqrt_of_sq_le (by linarith)
lemma Der.sub_le {P P'} (h : Der P P') {a b : ℝ} (hab : a ≤ b) : |P b - P a| ≤ ∫ t in a..b, |P' t| := by
  rw [← intervalIntegral.integral_eq_sub_of_hasDerivAt (fun t _ => h.2 t) (ii h.1)]
  --> ⊢ |∫ (y : ℝ) in a..b, P' y| ≤ ∫ (t : ℝ) in a..b, |P' t|
  exact intervalIntegral.abs_integral_le_integral_abs hab

lemma horner_eq {d : ℕ} {y : ℝ} (a G : ℕ → ℝ) (h : ∀ n, G n = if n = 0 then 0 else a (d - n) + y * G (n - 1)) :
    G d = ∑ k ∈ range d, a k * y ^ k := by
  suffices ∀ n ≤ d, G n = ∑ k ∈ range n, a (d - n + k) * y ^ k by simpa using this d le_rfl
  intro n hn
  --> n : ℕ;  hn : n ≤ d
  induction n with
  --> hn : 0 ≤ d  ⊢ G 0 = ∑ k ∈ range 0, a (d - 0 + k) * y ^ k
  | zero => simp [h 0]
  | succ n ih =>
    --> ih : n ≤ d → G n = ∑ k ∈ range n, a (d - n + k) * y ^ k;  hn : n + 1 ≤ d
    --> ⊢ G (n + 1) = ∑ k ∈ range (n + 1), a (d - (n + 1) + k) * y ^ k
    rw [h, if_neg (by omega), Nat.add_sub_cancel, ih (by omega), sum_range_succ', mul_sum, add_comm]
    --> ⊢ ∑ i ∈ range n, y * (a (d - n + i) * y ^ i) + a (d - (n + 1)) = ∑ k ∈ range n, a (d - (n + 1) + (k + 1)) * y ^ (k + 1) + a (d - (n + 1) + 0) * y ^ 0
    congr 1
    --> ⊢ ∑ i ∈ range n, y * (a (d - n + i) * y ^ i) = ∑ k ∈ range n, a (d - (n + 1) + (k + 1)) * y ^ (k + 1)
    · exact sum_congr rfl fun k _ => by rw [show d - (n + 1) + (k + 1) = d - n + k by omega]; /-> k : ℕ;  x✝ : k ∈ range n  ⊢ y * (a (d - n + k) * y ^ k) = a (d - n + k) * y ^ (k + 1) -/ ring
    --> ⊢ a (d - (n + 1)) = a (d - (n + 1) + 0) * y ^ 0
    · simp

def pf (j s : ℕ) (u : Sph) : ℝ := ev (coef j s) (cz u ^ 2)
@[fun_prop] lemma cont_pf (j s) : Continuous (pf j s) := by unfold pf; /-> ⊢ Continuous fun u => ev (coef j s) (cz u ^ 2) -/ fun_prop
lemma pf_ball (F : Facts) (j s u) : |pf j s u - mid j s (idx u)| ≤ rad j s (idx u) := by
  obtain ⟨h1, h2⟩ := idx_mem F u
  --> h1 : gy (idx u) ≤ cz u ^ 2;  h2 : cz u ^ 2 ≤ gy (idx u + 1)
  generalize idx u = i at *
  --> i : ℕ;  h1 : gy i ≤ cz u ^ 2;  h2 : cz u ^ 2 ≤ gy (i + 1)  ⊢ |pf j s u - mid j s i| ≤ rad j s i
  have D : Der (ev (coef j s)) (ev (dcoef j s)) := der_ev fun k => rfl
  have e (y) : ev (dcoef j s) y ^ 2 = ∑ m ∈ range (2 * deg), sqc j s m * (m + 1) * y ^ m := by
    simp only [sqc, div_mul_cancel₀ _ (Nat.cast_add_one_ne_zero (R := ℝ) _), sum_mul]
    --> ⊢ ev (dcoef j s) y ^ 2 = ∑ x ∈ range (2 * deg), ∑ i ∈ range deg, (if i ≤ x ∧ x - i < deg then dcoef j s i * dcoef j s (x - i) else 0) * y ^ x
    rw [sum_comm, sq, ev, sum_mul_sum]
    --> ⊢ ∑ i ∈ range deg, ∑ j_1 ∈ range deg, dcoef j s i * y ^ i * (dcoef j s j_1 * y ^ j_1) = ∑ y_1 ∈ range deg, ∑ x ∈ range (2 * deg), (if y_1 ≤ x ∧ x - y_1 < deg then dcoef j s y_1 * dcoef j s (x - y_1) else 0) * y ^ x
    refine sum_congr rfl fun k hk => ?_
    --> k : ℕ;  hk : k ∈ range deg
    --> ⊢ ∑ j_1 ∈ range deg, dcoef j s k * y ^ k * (dcoef j s j_1 * y ^ j_1) = ∑ x ∈ range (2 * deg), (if k ≤ x ∧ x - k < deg then dcoef j s k * dcoef j s (x - k) else 0) * y ^ x
    have := mem_range.1 hk
    --> this : k < deg
    simp only [ite_mul, zero_mul, ← sum_filter]
    --> ⊢ … = ∑ a ∈ range (2 * deg) with k ≤ a ∧ a - k < deg, dcoef j s k * dcoef j s (a - k) * y ^ a
    refine sum_nbij' (k + ·) (· - k) ?_ ?_ ?_ ?_ ?_ <;> intro m hm <;> simp only [mem_filter, mem_range] at hm ⊢
    --> m : ℕ;  hm : m < deg  ⊢ k + m < 2 * deg ∧ k ≤ k + m ∧ k + m - k < deg
    any_goals omega
    --> m : ℕ;  hm : m < deg
    --> ⊢ dcoef j s k * y ^ k * (dcoef j s m * y ^ m) = dcoef j s k * dcoef j s (k + m - k) * y ^ (k + m)
    rw [Nat.add_sub_cancel_left]; /-> ⊢ dcoef j s k * y ^ k * (dcoef j s m * y ^ m) = dcoef j s k * dcoef j s m * y ^ (k + m) -/ ring
  have e2 : ∫ t in gy i..gy (i + 1), ev (dcoef j s) t ^ 2 =
      gy (i + 1) * evals (2 * deg) j s (gy (i + 1)) - gy i * evals (2 * deg) j s (gy i) := by
    have h (y) := horner_eq (d := 2 * deg) (y := y) (sqc j s) (evals · j s y) fun n => by rw [evals]
    --> h : ∀ (y : ℝ), evals (2 * deg) j s y = ∑ k ∈ range (2 * deg), sqc j s k * y ^ k
    simp only [e, h, mul_sum, ← sum_sub_distrib]
    --> ⊢ ∫ (t : ℝ) in gy i..gy (i + 1), ∑ m ∈ range (2 * deg), sqc j s m * (↑m + 1) * t ^ m = ∑ x ∈ range (2 * deg), (gy (i + 1) * (sqc j s x * gy (i + 1) ^ x) - gy i * (sqc j s x * gy i ^ x))
    rw [intervalIntegral.integral_finsetSum fun m _ => ii (by fun_prop)]
    --> ⊢ ∑ i_1 ∈ range (2 * deg), ∫ (x : ℝ) in gy i..gy (i + 1), sqc j s i_1 * (↑i_1 + 1) * x ^ i_1 = …
    refine sum_congr rfl fun m _ => ?_
    --> m : ℕ;  x✝ : m ∈ range (2 * deg)
    --> ⊢ ∫ (x : ℝ) in gy i..gy (i + 1), sqc j s m * (↑m + 1) * x ^ m = gy (i + 1) * (sqc j s m * gy (i + 1) ^ m) - gy i * (sqc j s m * gy i ^ m)
    rw [intervalIntegral.integral_const_mul, integral_pow]; field_simp; /-> ⊢ sqc j s m * (gy (i + 1) ^ (m + 1) - gy i ^ (m + 1)) = sqc j s m * (gy (i + 1) * gy (i + 1) ^ m - gy i * gy i ^ m) -/ ring
  have e3 : mid j s i = (ev (coef j s) (gy i) + ev (coef j s) (gy (i + 1))) / 2 := by
    have h (y) := horner_eq (d := deg) (y := y) (coef j s) (evalc · j s y) fun n => by rw [evalc]
    --> h : ∀ (y : ℝ), evalc deg j s y = ∑ k ∈ range deg, coef j s k * y ^ k
    simp only [mid, ev, h]
  have a1 := abs_le.1 (D.sub_le h1)
  --> a1 : -∫ (t : ℝ) in gy i..cz u ^ 2, |ev (dcoef j s) t| ≤ ev (coef j s) (cz u ^ 2) - ev (coef j s) (gy i) ∧ ev (coef j s) (cz u ^ 2) - ev (coef j s) (gy i) ≤ ∫ (t : ℝ) in gy i..cz u ^ 2, |ev (dcoef j s) t|
  have a2 := abs_le.1 (D.sub_le h2)
  --> a2 : -∫ (t : ℝ) in cz u ^ 2..gy (i + 1), |ev (dcoef j s) t| ≤ ev (coef j s) (gy (i + 1)) - ev (coef j s) (cz u ^ 2) ∧ ev (coef j s) (gy (i + 1)) - ev (coef j s) (cz u ^ 2) ≤ ∫ (t : ℝ) in cz u ^ 2..gy (i + 1), |ev (dcoef j s) t|
  have a3 := l1_le D.1 (h1.trans h2)
  --> a3 : ∫ (t : ℝ) in gy i..gy (i + 1), |ev (dcoef j s) t| ≤ √((gy (i + 1) - gy i) * ∫ (t : ℝ) in gy i..gy (i + 1), ev (dcoef j s) t ^ 2)
  rw [e2, ← intervalIntegral.integral_add_adjacent_intervals (b := cz u ^ 2) (ii (by fun_prop)) (ii (by fun_prop))] at a3
  --> a3 : (∫ (x : ℝ) in gy i..cz u ^ 2, |ev (dcoef j s) x|) + ∫ (x : ℝ) in cz u ^ 2..gy (i + 1), |ev (dcoef j s) x| ≤ √((gy (i + 1) - gy i) * (gy (i + 1) * evals (2 * deg) j s (gy (i + 1)) - gy i * evals (2 * deg) j s (gy i)))
  rw [abs_le, e3, rad, pf]
  --> ⊢ -(√((gy (i + 1) - gy i) * (gy (i + 1) * evals (2 * deg) j s (gy (i + 1)) - gy i * evals (2 * deg) j s (gy i))) / 2) ≤ ev (coef j s) (cz u ^ 2) - (ev (coef j s) (gy i) + ev (coef j s) (gy (i + 1))) / 2 ∧ ev (coef j s) (cz u ^ 2) - (ev (coef j s) (gy i) + ev (coef j s) (gy (i + 1))) / 2 ≤ √((gy (i + 1) - gy i) * (gy (i + 1) * evals (2 * deg) j s (gy (i + 1)) - gy i * evals (2 * deg) j s (gy i))) / 2
  constructor <;> linarith [a1.1, a1.2, a2.1, a2.2]

lemma catr_eq (n : ℕ) : catr n = cat n := by
  induction n with
  --> ⊢ catr 0 = ↑(cat 0)
  | zero => rw [catr]; /-> ⊢ (if 0 = 0 then 1 else catr (0 - 1) * (4 * ↑0 - 2) / (↑0 + 1)) = ↑(cat 0) -/ simp [cat_zero]
  --> ih : catr n = ↑(cat n)  ⊢ catr (n + 1) = ↑(cat (n + 1))
  | succ n ih => rw [catr, cat_succ']; simp [ih]; /-> ⊢ ↑(cat n) * (4 * (↑n + 1) - 2) / (↑n + 1 + 1) = (4 * ↑n + 2) / (↑n + 2) * ↑(cat n) -/ ring
lemma kcr_eq (n k : ℕ) : kcr n k = kc n k := by
  rcases k with _ | k <;> simp only [kcr, kc, ee, bet, catr_eq] <;> simp
lemma pot_eq (j : ℕ) (e u : Sph) : ∫ v, (1 - sn u v) * ev (coef j 0) (dot e v ^ 2) = ev (coef j 1) (dot e u ^ 2) := by
  have h (n) (hn : n < deg) : ∫ v, (1 - sn u v) * (dot e v ^ 2) ^ n = ∑ k ∈ range deg, tmat n k * (dot e u ^ 2) ^ k := by
    simp (disch := fun_prop) only [sub_mul, isub, one_mul, funk_hecke, tmat, sum_sub_distrib]
    --> ⊢ (∫ (u : ↑Sph), (dot e u ^ 2) ^ n) - π / 4 * ∑ k ∈ range (n + 1), ↑(kc n k) / 16 ^ n * (dot e u ^ 2) ^ k = ∑ x ∈ range deg, (if x = 0 then hil n else 0) * (dot e u ^ 2) ^ x - ∑ x ∈ range deg, π / 4 * (kcr n x / 16 ^ n) * (dot e u ^ 2) ^ x
    congr 1
    --> ⊢ ∫ (u : ↑Sph), (dot e u ^ 2) ^ n = ∑ x ∈ range deg, (if x = 0 then hil n else 0) * (dot e u ^ 2) ^ x
    · obtain ⟨L, rfl⟩ := transitive e
      --> L : Space ≃ₗᵢ[ℝ] Space
      --> ⊢ ∫ (u : ↑Sph), (dot (act L pole) u ^ 2) ^ n = ∑ x ∈ range deg, (if x = 0 then hil n else 0) * (dot (act L pole) u ^ 2) ^ x
      rw [← int_act L]; /-> ⊢ ∫ (u : ↑Sph), (dot (act L pole) (act L u) ^ 2) ^ n = … -/ simp [z_moment, hil, show 0 < deg by omega]
    --> ⊢ π / 4 * ∑ k ∈ range (n + 1), ↑(kc n k) / 16 ^ n * (dot e u ^ 2) ^ k = ∑ x ∈ range deg, π / 4 * (kcr n x / 16 ^ n) * (dot e u ^ 2) ^ x
    · simp only [mul_assoc, ← mul_sum, kcr_eq]
      --> ⊢ … = π / 4 * ∑ i ∈ range deg, ↑(kc n i) / 16 ^ n * (dot e u ^ 2) ^ i
      congr 1
      --> ⊢ ∑ k ∈ range (n + 1), ↑(kc n k) / 16 ^ n * (dot e u ^ 2) ^ k = ∑ i ∈ range deg, ↑(kc n i) / 16 ^ n * (dot e u ^ 2) ^ i
      exact sum_subset (range_mono hn) fun k _ hk => by simp [kc, show ¬k ≤ n by simpa using hk]
  simp only [ev, mul_sum, mul_left_comm (1 - sn _ _)]
  --> ⊢ ∫ (v : ↑Sph), ∑ x ∈ range deg, coef j 0 x * ((1 - sn u v) * (dot e v ^ 2) ^ x) = ∑ k ∈ range deg, coef j 1 k * (dot e u ^ 2) ^ k
  rw [integral_finsetSum _ fun k _ => cint (by fun_prop),
    sum_congr rfl fun n hn => by rw [integral_const_mul, h n (mem_range.1 hn), mul_sum], sum_comm]
  --> ⊢ ∑ y ∈ range deg, ∑ x ∈ range deg, coef j 0 x * (tmat x y * (dot e u ^ 2) ^ y) = …
  simp [coef, pot, sum_mul, mul_assoc]
lemma inner_pf (j u) : ⟪Φ₀ u, mom (pf j 0)⟫ = pf j 1 u := by
  rw [inner_mom (cont_pf j 0) fun k u => by simp [pf]]
  --> ⊢ ∫ (v : ↑Sph), (1 - sn u v) * pf j 0 v = pf j 1 u
  simpa [pf] using pot_eq j pole u
lemma int_pf (j s) {w : Sph → ℝ} (hw : Continuous w) : ∫ u, pf j s u * w u = ∑ k ∈ range deg, coef j s k * ∫ u, w u * (cz u ^ 2) ^ k := by
  simp only [pf, ev, sum_mul]
  --> ⊢ ∫ (u : ↑Sph), ∑ i ∈ range deg, coef j s i * (cz u ^ 2) ^ i * w u = …
  rw [integral_finsetSum _ fun k _ => cint (by fun_prop)]
  --> ⊢ ∑ i ∈ range deg, ∫ (a : ↑Sph), coef j s i * (cz a ^ 2) ^ i * w a = …
  simp only [mul_assoc, integral_const_mul, mul_comm (w _)]
lemma ip_eq (j s i t e) : ip j s i t e = ∫ u, pf j s u * (pf i t u * (cz u ^ 2) ^ e) := by
  rw [int_pf _ _ (by fun_prop)]
  --> ⊢ ip j s i t e = ∑ k ∈ range deg, coef j s k * ∫ (u : ↑Sph), pf i t u * (cz u ^ 2) ^ e * (cz u ^ 2) ^ k
  refine sum_congr rfl fun k _ => ?_
  --> k : ℕ;  x✝ : k ∈ range deg  ⊢ coef j s k * ∑ m ∈ range deg, coef i t m * hil (k + m + e) = …
  simp only [mul_assoc]
  --> ⊢ … = coef j s k * ∫ (u : ↑Sph), pf i t u * ((cz u ^ 2) ^ e * (cz u ^ 2) ^ k)
  rw [int_pf _ _ (by fun_prop)]
  --> ⊢ … = coef j s k * ∑ k_1 ∈ range deg, coef i t k_1 * ∫ (u : ↑Sph), (cz u ^ 2) ^ e * (cz u ^ 2) ^ k * (cz u ^ 2) ^ k_1
  simp only [← pow_add, z_moment, hil, add_comm _ e, add_assoc e]
lemma ip_inner (j i) : ip j 0 i 1 0 = ⟪mom (pf j 0), mom (pf i 0)⟫ := by
  rw [ip_eq, real_inner_comm]
  --> ⊢ ∫ (u : ↑Sph), pf j 0 u * (pf i 1 u * (cz u ^ 2) ^ 0) = ⟪mom (pf i 0), mom (pf j 0)⟫
  simp only [pow_zero, mul_one, ← inner_pf, real_inner_comm _ (Φ₀ _)]
  --> ⊢ ∫ (u : ↑Sph), pf j 0 u * ⟪mom (pf i 0), Φ₀ u⟫ = ⟪mom (pf i 0), mom (pf j 0)⟫
  exact iinner _ (pf j 0) Φ₀

lemma sum_turn (G : Turn → ℝ) : ∑ j, G j = ∑ d ∈ range 24, G d :=
  sum_nbij' ZMod.val Nat.cast (fun j _ => mem_range.2 j.val_lt) (by simp) (fun j _ => ZMod.natCast_zmod_val j)
    (fun d hd => ZMod.val_natCast_of_lt (mem_range.1 hd)) (fun j _ => by rw [ZMod.natCast_zmod_val])
lemma arc_mem (F : Facts) (u) (d : ℕ) : alo (idx u) d ≤ arc (cz u ^ 2) d ∧ arc (cz u ^ 2) d ≤ ahi (idx u) d := by
  obtain ⟨h1, h2⟩ := idx_mem F u
  --> h1 : gy (idx u) ≤ cz u ^ 2;  h2 : cz u ^ 2 ≤ gy (idx u + 1)
  have h0 : 0 ≤ gy (idx u) := sq_nonneg _
  have h3 : gy (idx u + 1) ≤ 1 := pow_le_one₀ (gz_mem F (idx_lt F u)).1 (gz_mem F (idx_lt F u)).2
  have c1 : cs d ≤ 1 := cos_le_one _
  have c2 : -1 ≤ cs d := neg_one_le_cos _
  rw [arc, show co d = cs d from co_nat d, alo, ahi]
  --> ⊢ √((1 - chord (idx u + 1) d) * (1 + chord (idx u) d)) ≤ √(1 - (cz u ^ 2 + (1 - cz u ^ 2) * cs d) ^ 2) ∧ √(1 - (cz u ^ 2 + (1 - cz u ^ 2) * cs d) ^ 2) ≤ √((1 - chord (idx u) d) * (1 + chord (idx u + 1) d))
  have a0 : -1 ≤ chord (idx u) d := by unfold chord; /-> ⊢ -1 ≤ gy (idx u) + (1 - gy (idx u)) * cs d -/ nlinarith
  have a1 : chord (idx u) d ≤ cz u ^ 2 + (1 - cz u ^ 2) * cs d := by unfold chord; /-> ⊢ gy (idx u) + (1 - gy (idx u)) * cs d ≤ cz u ^ 2 + (1 - cz u ^ 2) * cs d -/ nlinarith
  have a2 : cz u ^ 2 + (1 - cz u ^ 2) * cs d ≤ chord (idx u + 1) d := by unfold chord; /-> ⊢ cz u ^ 2 + (1 - cz u ^ 2) * cs d ≤ gy (idx u + 1) + (1 - gy (idx u + 1)) * cs d -/ nlinarith
  have a3 : chord (idx u + 1) d ≤ 1 := by unfold chord; /-> ⊢ gy (idx u + 1) + (1 - gy (idx u + 1)) * cs d ≤ 1 -/ nlinarith
  generalize cz u ^ 2 + _ = t at *
  --> t : ℝ;  a1 : chord (idx u) d ≤ t;  a2 : t ≤ chord (idx u + 1) d
  --> ⊢ … ≤ √(1 - t ^ 2) ∧ √(1 - t ^ 2) ≤ …
  rw [show 1 - t ^ 2 = (1 - t) * (1 + t) by ring]
  --> ⊢ … ≤ √((1 - t) * (1 + t)) ∧ √((1 - t) * (1 + t)) ≤ …
  constructor <;> apply sqrt_le_sqrt <;> apply mul_le_mul <;> linarith
lemma min_mul {a b x : ℝ} (h : a ≤ x ∧ x ≤ b) (c : ℝ) : min (a * c) (b * c) ≤ x * c ∧ x * c ≤ max (a * c) (b * c) := by
  rcases le_total 0 c with hc | hc
  --> hc : 0 ≤ c
  · exact ⟨min_le_of_left_le (by nlinarith), le_max_of_le_right (by nlinarith)⟩
  --> hc : c ≤ 0
  · exact ⟨min_le_of_right_le (by nlinarith), le_max_of_le_left (by nlinarith)⟩
lemma ball_mul {x y a b r s : ℝ} (h : |x - a| ≤ r) (k : |y - b| ≤ s) : |x * y - a * b| ≤ prad a r b s := by
  rw [show x * y - a * b = a * (y - b) + b * (x - a) + (x - a) * (y - b) by ring]
  --> ⊢ |a * (y - b) + b * (x - a) + (x - a) * (y - b)| ≤ prad a r b s
  refine (abs_add_three _ _ _).trans ?_
  --> ⊢ |a * (y - b)| + |b * (x - a)| + |(x - a) * (y - b)| ≤ prad a r b s
  have := (abs_nonneg _).trans h
  --> this : 0 ≤ r
  simp only [abs_mul, prad]; /-> ⊢ |a| * |y - b| + |b| * |x - a| + |x - a| * |y - b| ≤ |a| * s + |b| * r + r * s -/ gcongr
lemma red_le (F : Facts) (u) : red (idx u) ≤ cz u ^ 2 * (1 - cz u ^ 2) * pf 0 2 u * (2 * pf 1 3 u - norm1 * pf 0 2 u) := by
  obtain ⟨h1, h2⟩ := idx_mem F u
  --> h1 : gy (idx u) ≤ cz u ^ 2;  h2 : cz u ^ 2 ≤ gy (idx u + 1)
  unfold red; extract_lets y dy b rb t
  --> y dy b rb t : ℝ
  --> ⊢ y * (1 - y) * b * t - prad (y * (1 - y) * b) (prad (y * (1 - y)) (prad y dy (1 - y) dy) b rb) t (2 * rad 1 3 (idx u) + |norm1| * rb) ≤ …
  have a1 : |cz u ^ 2 - y| ≤ dy := by simp only [y, dy, abs_le]; /-> ⊢ -((gy (idx u + 1) - gy (idx u)) / 2) ≤ cz u ^ 2 - (gy (idx u) + gy (idx u + 1)) / 2 ∧ cz u ^ 2 - (gy (idx u) + gy (idx u + 1)) / 2 ≤ (gy (idx u + 1) - gy (idx u)) / 2 -/ constructor <;> linarith
  have a2 : |1 - cz u ^ 2 - (1 - y)| ≤ dy := by simp only [y, dy, abs_le]; /-> ⊢ -((gy (idx u + 1) - gy (idx u)) / 2) ≤ 1 - cz u ^ 2 - (1 - (gy (idx u) + gy (idx u + 1)) / 2) ∧ 1 - cz u ^ 2 - (1 - (gy (idx u) + gy (idx u + 1)) / 2) ≤ (gy (idx u + 1) - gy (idx u)) / 2 -/ constructor <;> linarith
  have a3 : |pf 0 2 u - b| ≤ rb := pf_ball F 0 2 u
  have a4 : |2 * pf 1 3 u - norm1 * pf 0 2 u - t| ≤ 2 * rad 1 3 (idx u) + |norm1| * rb := by
    rw [show 2 * pf 1 3 u - norm1 * pf 0 2 u - t = 2 * (pf 1 3 u - mid 1 3 (idx u)) - norm1 * (pf 0 2 u - b) by simp only [t]; /-> ⊢ 2 * pf 1 3 u - norm1 * pf 0 2 u - (2 * mid 1 3 (idx u) - norm1 * b) = … -/ ring]
    --> ⊢ |2 * (pf 1 3 u - mid 1 3 (idx u)) - norm1 * (pf 0 2 u - b)| ≤ 2 * rad 1 3 (idx u) + |norm1| * rb
    refine (abs_sub _ _).trans ?_
    --> ⊢ |2 * (pf 1 3 u - mid 1 3 (idx u))| + |norm1 * (pf 0 2 u - b)| ≤ 2 * rad 1 3 (idx u) + |norm1| * rb
    have := pf_ball F 1 3 u
    --> this : |pf 1 3 u - mid 1 3 (idx u)| ≤ rad 1 3 (idx u)
    simp only [abs_mul, abs_two]; /-> ⊢ 2 * |pf 1 3 u - mid 1 3 (idx u)| + |norm1| * |pf 0 2 u - b| ≤ 2 * rad 1 3 (idx u) + |norm1| * rb -/ gcongr
  linarith [(abs_le.1 (ball_mul (ball_mul (ball_mul a1 a2) a3) a4)).1]
lemma topeig_ge (i n : ℕ) : 0 ≤ topeig i n ∧ ∀ m, m ≠ 0 → m ≤ n → eig i m ≤ topeig i n := by
  induction n with
  --> ⊢ 0 ≤ topeig i 0 ∧ ∀ (m : ℕ), m ≠ 0 → m ≤ 0 → eig i m ≤ topeig i 0
  | zero => exact ⟨by rw [topeig]; simp, by omega⟩
  | succ n ih =>
    --> ih : 0 ≤ topeig i n ∧ ∀ (m : ℕ), m ≠ 0 → m ≤ n → eig i m ≤ topeig i n
    --> ⊢ 0 ≤ topeig i (n + 1) ∧ ∀ (m : ℕ), m ≠ 0 → m ≤ n + 1 → eig i m ≤ topeig i (n + 1)
    rw [topeig, if_neg (by omega)]
    --> ⊢ 0 ≤ max (topeig i (n + 1 - 1)) (eig i (n + 1)) ∧ ∀ (m : ℕ), m ≠ 0 → m ≤ n + 1 → eig i m ≤ max (topeig i (n + 1 - 1)) (eig i (n + 1))
    refine ⟨le_max_of_le_left ih.1, fun m h0 h => ?_⟩
    --> m : ℕ;  h0 : m ≠ 0;  h : m ≤ n + 1
    rcases h.eq_or_lt with rfl | h
    --> h0 : n + 1 ≠ 0;  h : n + 1 ≤ n + 1  ⊢ eig i (n + 1) ≤ max (topeig i (n + 1 - 1)) (eig i (n + 1))
    exacts [le_max_right _ _, le_max_of_le_left (ih.2 m h0 (by omega))]
lemma stiff_ok (F : Facts) (u) {x : ℝ} (h : red (idx u) ≤ x) : Stiff (psi (idx u) 0) (cz u ^ 2) x := by
  obtain ⟨s0, hs⟩ := topeig_ge (idx u) 23
  --> s0 : 0 ≤ topeig (idx u) 23;  hs : ∀ (m : ℕ), m ≠ 0 → m ≤ 23 → eig (idx u) m ≤ topeig (idx u) 23
  simp only [psi, if_true, stiff]
  --> ⊢ Stiff (0.28 * max ((∑ d ∈ range 24, ahi (idx u) d) / 24 - red (idx u)) (topeig (idx u) 23 / 0.45) + 1.615 * topeig (idx u) 23) (cz u ^ 2) x
  generalize topeig (idx u) 23 = s at *
  --> s : ℝ;  s0 : 0 ≤ s;  hs : ∀ (m : ℕ), m ≠ 0 → m ≤ 23 → eig (idx u) m ≤ s
  --> ⊢ Stiff (0.28 * max ((∑ d ∈ range 24, ahi (idx u) d) / 24 - red (idx u)) (s / 0.45) + 1.615 * s) (cz u ^ 2) x
  refine ⟨_, s, s0, ?_, ?_, rfl, fun m hm => ?_⟩
  --> ⊢ arcMean (cz u ^ 2) - x ≤ max ((∑ d ∈ range 24, ahi (idx u) d) / 24 - red (idx u)) (s / 0.45)
  · apply le_max_of_le_left
    --> ⊢ arcMean (cz u ^ 2) - x ≤ (∑ d ∈ range 24, ahi (idx u) d) / 24 - red (idx u)
    rw [arcMean, sum_turn]
    --> ⊢ (∑ d ∈ range 24, arc (cz u ^ 2) ↑d) / 24 - x ≤ (∑ d ∈ range 24, ahi (idx u) d) / 24 - red (idx u)
    linarith [sum_le_sum (s := range 24) fun d _ => (arc_mem F u d).2]
  --> ⊢ s ≤ 0.45 * max ((∑ d ∈ range 24, ahi (idx u) d) / 24 - red (idx u)) (s / 0.45)
  · exact (div_le_iff₀' (by norm_num)).1 (le_max_right _ _)
  --> m : Turn;  hm : m ≠ 0
  --> ⊢ ((-∑ d, arc (cz u ^ 2) d * co (m * d)) / 24 - if m = 1 ∨ m = -1 then x / 2 else 0) ≤ s
  obtain ⟨k, hk, rfl⟩ : ∃ k : ℕ, k < 24 ∧ m = k := ⟨m.val, m.val_lt, (ZMod.natCast_zmod_val m).symm⟩
  --> ⊢ ((-∑ d, arc (cz u ^ 2) d * co (↑k * d)) / 24 - if ↑k = 1 ∨ ↑k = -1 then x / 2 else 0) ≤ s
  refine le_trans ?_ (hs k (by rintro rfl; simp at hm) (by omega))
  --> ⊢ ((-∑ d, arc (cz u ^ 2) d * co (↑k * d)) / 24 - if ↑k = 1 ∨ ↑k = -1 then x / 2 else 0) ≤ eig (idx u) k
  have e : ∀ k : ℕ, k < 24 → ((k : Turn) = 1 ∨ (k : Turn) = -1 ↔ k = 1 ∨ k = 23) := by decide
  have e2 (d : ℕ) : co (k * d) = cs (k * d) := by rw [← Nat.cast_mul]; /-> ⊢ co ↑(k * d) = cs (k * d) -/ exact co_nat _
  simp only [e k hk, sum_turn, eig, e2]
  --> ⊢ ((-∑ x ∈ range 24, arc (cz u ^ 2) ↑x * cs (k * x)) / 24 - if k = 1 ∨ k = 23 then x / 2 else 0) ≤ (-∑ d ∈ range 24, min (alo (idx u) d * cs (k * d)) (ahi (idx u) d * cs (k * d))) / 24 - if k = 1 ∨ k = 23 then red (idx u) / 2 else 0
  have := sum_le_sum (s := range 24) fun d _ => (min_mul (arc_mem F u d) (cs (k * d))).1
  --> this : ∑ i ∈ range 24, min (alo (idx u) i * cs (k * i)) (ahi (idx u) i * cs (k * i)) ≤ ∑ i ∈ range 24, arc (cz u ^ 2) ↑i * cs (k * i)
  split_ifs <;> linarith
lemma dist_le (F : Facts) (j u) : ‖Φ₀ u - mom (pf j 0)‖ ^ 2 ≤ ringn (idx u) - 2 * (mid j 1 (idx u) - rad j 1 (idx u)) + ip j 0 j 1 0 := by
  rw [norm_sub_sq_real, norm_Φ₀, inner_pf, ip_inner, real_inner_self_eq_norm_sq, arcMean, sum_turn, ringn]
  --> ⊢ 1 - (∑ d ∈ range 24, arc (cz u ^ 2) ↑d) / 24 - 2 * pf j 1 u + ‖mom (pf j 0)‖ ^ 2 ≤ 1 - (∑ d ∈ range 24, alo (idx u) d) / 24 - … + ‖mom (pf j 0)‖ ^ 2
  linarith [sum_le_sum (s := range 24) fun d _ => (arc_mem F u d).1, (abs_le.1 (pf_ball F j 1 u)).1]

def avg (f : Sph → ℝ) (j : ℕ) : ℝ := ∫ u, f u * psi (idx u) j
@[fun_prop] lemma bd_psi (j) : Bd fun u => psi (idx u) j := bd_idx (psi · j)
lemma int_comb {f} (hf : Density f) (c : ℕ → ℝ) : ∫ u, f u * ∑ k ∈ range 4, psi (idx u) k * c k = ∑ k ∈ range 4, avg f k * c k := by
  simp only [mul_sum, ← mul_assoc]
  --> ⊢ ∫ (u : ↑Sph), ∑ x ∈ range 4, f u * psi (idx u) x * c x = ∑ k ∈ range 4, avg f k * c k
  rw [integral_finsetSum _ fun k _ => (((Bd.of_cont hf.cont).mul (bd_psi k)).mul (.const _)).int]
  --> ⊢ ∑ i ∈ range 4, ∫ (a : ↑Sph), f a * psi (idx a) i * c i = ∑ k ∈ range 4, avg f k * c k
  simp only [integral_mul_const, avg]

lemma leaf_ok (F : Facts) {f} (hf : Density f) (n : ℕ) (box : ∀ j < 4, lo n j ≤ avg f j ∧ avg f j ≤ hi n j)
    (hlow : ∫ u, f u * low (idx u) ≤ energy f) (hred : Reduced (par n 0) f) (l0 : 0 ≤ par n 0) (l1 : par n 0 ≤ lam)
    (H : target ≤ leafBound n) : target ≤ free lam f := by
  unfold leafBound at H
  extract_lets j lm κ x0 aa ab bb tm tr h g dx r0 r rf far err room value at H
  --> j : ℕ;  lm κ x0 aa ab bb : ℝ;  tm tr h g dx r0 r : ℕ → ℝ;  rf far err room value : ℝ
  --> H : target ≤ if 0 ≤ κ ∧ 0 < room ∧ ∀ i < nc, r i ≤ ∑ k ∈ range 4, psi i k * cover n k then value else target - 1
  split_ifs at H with C
  swap; /-> C : ¬(0 ≤ κ ∧ 0 < room ∧ ∀ i < nc, r i ≤ ∑ k ∈ range 4, psi i k * cover n k);  H : target ≤ target - 1 -/ linarith
  --> C : 0 ≤ κ ∧ 0 < room ∧ ∀ i < nc, r i ≤ ∑ k ∈ range 4, psi i k * cover n k;  H : target ≤ value
  obtain ⟨κ0, room0, env⟩ := C
  --> κ0 : 0 ≤ κ;  room0 : 0 < room;  env : ∀ i < nc, r i ≤ ∑ k ∈ range 4, psi i k * cover n k
  have bf := Bd.of_cont hf.cont
  --> bf : Bd f
  have ea : aa = ‖mom (pf j 0)‖ ^ 2 := (ip_inner _ _).trans (real_inner_self_eq_norm_sq _)
  have eb : bb = ‖mom (pf (j + 1) 0)‖ ^ 2 := (ip_inner _ _).trans (real_inner_self_eq_norm_sq _)
  have d0 (u) : ‖Φ₀ u - mom (pf j 0)‖ ^ 2 ≤ r0 (idx u) := dist_le F j u
  let ρ (i) := (|g i - mid j 0 i| + rad j 0 i) * √(r0 i)
  have main := Reduced.leaf (l := lm) hred hf l0 (h := fun u => h (idx u)) (ψ := fun u => dx (idx u)) (r := fun u => r (idx u))
    (ρ := fun u => ρ (idx u)) (p := pf j 0) (B := mom (pf (j + 1) 0)) (R := rf) (far := far) (err := err) (κ := κ) (M := room)
    (fun u => by
      --> u : ↑Sph  ⊢ ‖Φ₀ u - mom (pf j 0) - dx (idx u) • mom (pf (j + 1) 0)‖ ^ 2 ≤ r (idx u)
      rw [norm_sub_sq_real, real_inner_smul_right, inner_sub_left, inner_pf, ← ip_inner, norm_smul, mul_pow, ← eb, norm_eq_abs, sq_abs]
      --> ⊢ ‖Φ₀ u - mom (pf j 0)‖ ^ 2 - 2 * (dx (idx u) * (pf (j + 1) 1 u - ip j 0 (j + 1) 1 0)) + dx (idx u) ^ 2 * bb ≤ r (idx u)
      have := mul_le_mul_of_nonneg_left (pf_ball F (j + 1) 1 u) (abs_nonneg (dx (idx u)))
      --> this : |dx (idx u)| * |pf (j + 1) 1 u - mid (j + 1) 1 (idx u)| ≤ |dx (idx u)| * rad (j + 1) 1 (idx u)
      rw [← abs_mul] at this
      --> this : |dx (idx u) * (pf (j + 1) 1 u - mid (j + 1) 1 (idx u))| ≤ |dx (idx u)| * rad (j + 1) 1 (idx u)
      simp only [r, ab]
      --> ⊢ … ≤ r0 (idx u) - 2 * dx (idx u) * (mid (j + 1) 1 (idx u) - ip j 0 (j + 1) 1 0) + 2 * |dx (idx u)| * rad (j + 1) 1 (idx u) + dx (idx u) ^ 2 * bb
      linarith [(abs_le.1 this).1, d0 u])
    (fun u => by
      --> u : ↑Sph  ⊢ |rexp (h (idx u)) - pf j 0 u| * ‖Φ₀ u - mom (pf j 0)‖ ≤ ρ (idx u)
      have : |g (idx u) - pf j 0 u| ≤ |g (idx u) - mid j 0 (idx u)| + rad j 0 (idx u) := by
        linarith [abs_sub_le (g (idx u)) (mid j 0 (idx u)) (pf j 0 u), pf_ball F j 0 u, abs_sub_comm (pf j 0 u) (mid j 0 (idx u))]
      exact mul_le_mul this (le_sqrt_of_sq_le (d0 u)) (norm_nonneg _) ((abs_nonneg _).trans this))
    (bd_idx h) (bd_idx dx) (bd_idx r) (bd_idx ρ) (.of_cont (cont_pf _ _)) (zonal_idx h) (zonal_idx dx)
    (by
      --> ⊢ ∫ (u : ↑Sph), f u * r (idx u) ≤ rf
      refine (imono (fun u => mul_le_mul_of_nonneg_left (env _ (idx_lt F u)) (hf.pos u).le) (bf.mul (bd_idx r))
        (bf.mul (bd_idx fun i => ∑ k ∈ range 4, psi i k * cover n k))).trans ?_
      --> ⊢ ∫ (u : ↑Sph), f u * ∑ k ∈ range 4, psi (idx u) k * cover n k ≤ rf
      rw [int_comb hf]
      --> ⊢ ∑ k ∈ range 4, avg f k * cover n k ≤ rf
      exact sum_le_sum fun k hk => (min_mul (box k (mem_range.1 hk)) _).2)
    (by
      --> ⊢ |∫ (u : ↑Sph), f u * dx (idx u)| * ‖mom (pf (j + 1) 0)‖ ≤ far
      simp only [far, eb, sqrt_sq (norm_nonneg _), dx, mul_sub]
      --> ⊢ |∫ (u : ↑Sph), f u * psi (idx u) 2 - f u * x0| * ‖mom (pf (j + 1) 0)‖ ≤ max (hi n 2 - x0) (x0 - lo n 2) * ‖mom (pf (j + 1) 0)‖
      rw [isub (bf.mul (bd_psi 2)) (bf.mul (.const _)), integral_mul_const, hf.one, ← avg]
      --> ⊢ |avg f 2 - 1 * x0| * ‖mom (pf (j + 1) 0)‖ ≤ max (hi n 2 - x0) (x0 - lo n 2) * ‖mom (pf (j + 1) 0)‖
      refine mul_le_mul_of_nonneg_right (abs_le'.2 ⟨le_max_of_le_left ?_, le_max_of_le_right ?_⟩) (norm_nonneg _) <;>
        linarith [(box 2 (by norm_num)).1, (box 2 (by norm_num)).2])
    (by
      --> ⊢ err = (∫ (u : ↑Sph), ρ (idx u)) + |1 - ∫ (u : ↑Sph), pf j 0 u| * ‖mom (pf j 0)‖ + |∫ (u : ↑Sph), rexp (h (idx u)) * dx (idx u)| * ‖mom (pf (j + 1) 0)‖
      have := int_pf j 0 (w := fun _ => 1) continuous_const
      --> this : ∫ (u : ↑Sph), pf j 0 u * 1 = ∑ k ∈ range deg, coef j 0 k * ∫ (u : ↑Sph), 1 * (cz u ^ 2) ^ k
      simp only [mul_one, one_mul, z_moment] at this
      --> this : ∫ (u : ↑Sph), pf j 0 u = ∑ x ∈ range deg, coef j 0 x * (1 / (2 * ↑x + 1))
      rw [int_idx F ρ, int_idx F fun i => exp (h i) * dx i, this]
      --> ⊢ err = ∑ i ∈ range nc, wt i * ρ i + |1 - ∑ x ∈ range deg, coef j 0 x * (1 / (2 * ↑x + 1))| * ‖mom (pf j 0)‖ + |∑ i ∈ range nc, wt i * (rexp (h i) * dx i)| * ‖mom (pf (j + 1) 0)‖
      simp only [err, ea, eb, sqrt_sq (norm_nonneg _), hil, ρ, g])
    κ0 (by rw [int_idx F fun i => exp (h i) * r i]) room0
  --> main : ((∫ (u : ↑Sph), f u * (h (idx u) - 2 * lm * ⟪Φ₀ u, mom (pf j 0)⟫)) + 1 - ∫ (u : ↑Sph), rexp (h (idx u))) + lm * (1 + ‖mom (pf j 0)‖ ^ 2) - (κ * err / 2 + lm * far) ^ 2 / room - lm * far ^ 2 ≤ free lm f
  have b1 := bf.mul (bd_idx fun i => ∑ k ∈ range 4, psi i k * field n k)
  --> b1 : Bd fun u => f u * ∑ k ∈ range 4, psi (idx u) k * field n k
  have b2 := (Bd.const (lam - lm)).mul (bf.mul (bd_idx low))
  --> b2 : Bd fun u => (lam - lm) * (f u * low (idx u))
  have lin := imono (g := fun u => f u * (h (idx u) - 2 * lm * ⟪Φ₀ u, mom (pf j 0)⟫)) (fun u => by
    --> u : ↑Sph
    --> ⊢ f u * ∑ k ∈ range 4, psi (idx u) k * field n k - (lam - lm) * (f u * low (idx u)) ≤ f u * (h (idx u) - 2 * lm * ⟪Φ₀ u, mom (pf j 0)⟫)
    simp only [h, tm, tr, inner_pf]
    --> ⊢ … ≤ f u * (2 * lm * (mid j 1 (idx u) + rad j 1 (idx u)) - (lam - lm) * low (idx u) + ∑ k ∈ range 4, psi (idx u) k * field n k - 2 * lm * pf j 1 u)
    linarith [mul_le_mul_of_nonneg_left (abs_le.1 (pf_ball F j 1 u)).2 (mul_nonneg (hf.pos u).le (show 0 ≤ lm from l0))])
    (b1.sub b2) (bf.mul ((bd_idx h).sub (.of_cont (by fun_prop))))
  --> lin : ∫ (u : ↑Sph), f u * ∑ k ∈ range 4, psi (idx u) k * field n k - (lam - lm) * (f u * low (idx u)) ≤ ∫ (u : ↑Sph), f u * (h (idx u) - 2 * lm * ⟪Φ₀ u, mom (pf j 0)⟫)
  rw [isub b1 b2, int_comb hf, integral_const_mul] at lin
  --> lin : ∑ k ∈ range 4, avg f k * field n k - (lam - lm) * ∫ (a : ↑Sph), f a * low (idx a) ≤ …
  rw [int_idx F fun i => exp (h i), ← ea] at main
  --> main : … - ∑ i ∈ range nc, wt i * rexp (h i) + lm * (1 + aa) - (κ * err / 2 + lm * far) ^ 2 / room - lm * far ^ 2 ≤ free lm f
  simp only [value, g] at H
  --> H : target ≤ ∑ k ∈ range 4, min (lo n k * field n k) (hi n k * field n k) + 1 - ∑ x ∈ range nc, wt x * rexp (h x) + lm * (1 + aa) - (κ * err / 2 + lm * far) ^ 2 / room - lm * far ^ 2
  unfold free at main ⊢
  --> main : … ≤ entropy f + lm * energy f  ⊢ target ≤ entropy f + lam * energy f
  linarith [sum_le_sum fun k hk => (min_mul (box k (mem_range.1 hk)) (field n k)).1,
    mul_le_mul_of_nonneg_left hlow (show 0 ≤ lam - lm from sub_nonneg.2 l1)]

/-- Every density either has a free energy above the target, or can be turned into the convex region. -/
theorem dichotomy (F : Facts) {f} (hf : Density f) : target ≤ free lam f ∨
    sizes 5 = 1 ∧ ∃ g, Density g ∧ free lam g = free lam f ∧ Reduced lam g ∧ lam * avg g 1 ≤ 0.49 := by
  have D0 (j) : Der (ev (coef j 0)) (ev (coef j 2)) := der_ev fun k => by simp [coef]
  have D1 (j) : Der (ev (coef j 1)) (ev (coef j 3)) := der_ev fun k => by simp [coef]
  obtain ⟨g, hg, e, hE, gx, gy⟩ := gauge hf ((D0 0).sq off) (fun u v => by
    --> u v : ↑Sph  ⊢ ev (coef 0 0) (dot u v ^ 2) - off ≤ sn u v
    obtain ⟨L, rfl⟩ := transitive u
    --> L : Space ≃ₗᵢ[ℝ] Space  ⊢ ev (coef 0 0) (dot (act L pole) v ^ 2) - off ≤ sn (act L pole) v
    rw [← act_symm L v, sn, dot_act, dot_pole]
    --> ⊢ ev (coef 0 0) (cz (act L.symm v) ^ 2) - off ≤ √(1 - cz (act L.symm v) ^ 2)
    generalize act L.symm v = v
    --> ⊢ ev (coef 0 0) (cz v ^ 2) - off ≤ √(1 - cz v ^ 2)
    refine le_trans ?_ ((F.2.2.1 _ (idx_lt F v)).trans (sqrt_le_sqrt (by linarith [(idx_mem F v).2])))
    --> ⊢ ev (coef 0 0) (cz v ^ 2) - off ≤ mid 0 0 (idx v) + rad 0 0 (idx v) - off
    have := (abs_le.1 (pf_ball F 0 0 v)).2
    --> this : pf 0 0 v - mid 0 0 (idx v) ≤ rad 0 0 (idx v)
    unfold pf at this; linarith) lam
  --> g : ↑Sph → ℝ;  hg : Density g;  e : free lam g = free lam f
  --> hE : ∫ (u : ↑Sph), g u * (ev (coef 0 0) (cz u ^ 2) - off) ≤ energy g
  --> gx : ∫ (u : ↑Sph), g u * (2 * (cz u * ev (coef 0 2) (cz u ^ 2)) * cx u) = 0
  --> gy : ∫ (u : ↑Sph), g u * (2 * (cz u * ev (coef 0 2) (cz u ^ 2)) * cy u) = 0
  have bg := Bd.of_cont hg.cont
  --> bg : Bd g
  have hred (l) (l0 : 0 ≤ l) (hl : l * avg g 0 ≤ 1) : Reduced l g := by
    refine reduce (subGaussian F) (q := fun z => z * ev (coef 1 2) (z ^ 2)) (t := fun z => z * ev (coef 1 3) (z ^ 2))
      (b := fun z => z * ev (coef 0 2) (z ^ 2)) (ν := norm1) (by fun_prop) (by fun_prop) (by fun_prop) (fun a b h u => ?_) ?_
      (bd_psi 0) (zonal_idx (psi · 0)) (fun u => stiff_ok F u ((red_le F u).trans_eq (by simp only [pf]; ring))) hg ?_ ?_ l0 hl
    --> a b : ℝ;  h : a ^ 2 + b ^ 2 = 1;  u : ↑Sph
    --> ⊢ ∫ (v : ↑Sph), (1 - sn u v) * (cz v * ev (coef 1 2) (cz v ^ 2) * (a * cx v + b * cy v)) = cz u * ev (coef 1 3) (cz u ^ 2) * (a * cx u + b * cy u)
    · have := funk_hecke_one ((D0 1).sq 0) ((D1 1).sq 0) (by simpa only [sub_zero] using pot_eq 1) a b h u
      --> this : ∫ (v : ↑Sph), (1 - sn u v) * (2 * (cz v * ev (coef 1 2) (cz v ^ 2)) * (a * cx v + b * cy v)) = 2 * (cz u * ev (coef 1 3) (cz u ^ 2)) * (a * cx u + b * cy u)
      simp only [mul_assoc (2 : ℝ), mul_left_comm _ (2 : ℝ), integral_const_mul] at this
      --> this : 2 * ∫ (a_1 : ↑Sph), (1 - sn u a_1) * (cz a_1 * ev (coef 1 2) (cz a_1 ^ 2) * (a * cx a_1 + b * cy a_1)) = 2 * (cz u * ev (coef 1 3) (cz u ^ 2) * (a * cx u + b * cy u))
      linarith
    --> ⊢ ∫ (u : ↑Sph), cz u * ev (coef 1 2) (cz u ^ 2) * (cz u * ev (coef 1 3) (cz u ^ 2)) * (1 - cz u ^ 2) = 2 * norm1
    · rw [norm1, ip_eq, ip_eq, ← isub (by fun_prop) (by fun_prop), mul_div_cancel₀ _ two_ne_zero]
      --> ⊢ … = ∫ (u : ↑Sph), pf 1 2 u * (pf 1 3 u * (cz u ^ 2) ^ 1) - pf 1 2 u * (pf 1 3 u * (cz u ^ 2) ^ 2)
      congr 1; ext u; simp only [pf]; /-> u : ↑Sph  ⊢ … = ev (coef 1 2) (cz u ^ 2) * (ev (coef 1 3) (cz u ^ 2) * (cz u ^ 2) ^ 1) - ev (coef 1 2) (cz u ^ 2) * (ev (coef 1 3) (cz u ^ 2) * (cz u ^ 2) ^ 2) -/ ring
    --> ⊢ ∫ (u : ↑Sph), g u * (cz u * ev (coef 0 2) (cz u ^ 2) * cx u) = 0
    all_goals simp only [mul_assoc (2 : ℝ), mul_left_comm _ (2 : ℝ), integral_const_mul] at gx gy; linarith
  have hlow : ∫ u, g u * low (idx u) ≤ energy g := by
    refine (imono (fun u => mul_le_mul_of_nonneg_left ?_ (hg.pos u).le) (bg.mul (bd_idx low)) (bg.mul (.of_cont (by fun_prop)))).trans hE
    --> u : ↑Sph  ⊢ low (idx u) ≤ ev (coef 0 0) (cz u ^ 2) - off
    have := (abs_le.1 (pf_ball F 0 0 u)).1
    --> this : -rad 0 0 (idx u) ≤ pf 0 0 u - mid 0 0 (idx u)
    unfold pf at this; unfold low; /-> this : -rad 0 0 (idx u) ≤ ev (coef 0 0) (cz u ^ 2) - mid 0 0 (idx u)  ⊢ mid 0 0 (idx u) - rad 0 0 (idx u) - off ≤ ev (coef 0 0) (cz u ^ 2) - off -/ linarith
  have l0 := F.2.1.1.le
  --> l0 : 0 ≤ lam
  have tree (n) : n < root + 1 → (∀ j < 4, lo n j ≤ avg g j ∧ avg g j ≤ hi n j) →
      target ≤ free lam g ∨ sizes 5 = 1 ∧ Reduced lam g ∧ lam * avg g 1 ≤ 0.49 := by
    induction n using Nat.strong_induction_on with | _ n ih => ?_
    --> ih : ∀ m < n, m < root + 1 → (∀ j < 4, lo m j ≤ avg g j ∧ avg g j ≤ hi m j) → target ≤ free lam g ∨ sizes 5 = 1 ∧ Reduced lam g ∧ lam * avg g 1 ≤ 0.49
    intro hn box
    --> hn : n < root + 1;  box : ∀ j < 4, lo n j ≤ avg g j ∧ avg g j ≤ hi n j
    have up {l c : ℝ} {j} (l0 : 0 ≤ l) (h : l * hi n j ≤ c) (hj : j < 4) : l * avg g j ≤ c :=
      (mul_le_mul_of_nonneg_left (box j hj).2 l0).trans h
    rcases F.2.2.2.2.1 n hn with ⟨-, a, b, c, d⟩ | ⟨-, a, b, c, d⟩ | ⟨-, a, b, c⟩
    --> a : 0 ≤ par n 0;  b : par n 0 ≤ lam;  c : par n 0 * hi n 0 ≤ 1;  d : target ≤ leafBound n
    · exact .inl (leaf_ok F hg n box hlow (hred _ a (up a c (by norm_num))) a b d)
    --> a : node n 1 < n;  b : node n 2 < n;  c : lo (node n 2) (node n 3) ≤ hi (node n 1) (node n 3)
    --> d : ∀ j < 4, lo (node n 1) j ≤ lo n j ∧ hi n j ≤ hi (node n 2) j ∧ (j = node n 3 ∨ hi n j ≤ hi (node n 1) j ∧ lo (node n 2) j ≤ lo n j)
    · rcases le_total (avg g (node n 3)) (hi (node n 1) (node n 3)) with h | h
      --> h : avg g (node n 3) ≤ hi (node n 1) (node n 3)
      · refine ih _ a (by omega) fun j hj => ⟨(d j hj).1.trans (box j hj).1, ?_⟩
        --> j : ℕ;  hj : j < 4  ⊢ avg g j ≤ hi (node n 1) j
        rcases (d j hj).2.2 with rfl | k
        --> hj : node n 3 < 4  ⊢ avg g (node n 3) ≤ hi (node n 1) (node n 3)
        exacts [h, (box j hj).2.trans k.1]
      --> h : hi (node n 1) (node n 3) ≤ avg g (node n 3)
      · refine ih _ b (by omega) fun j hj => ⟨?_, (box j hj).2.trans (d j hj).2.1⟩
        --> j : ℕ;  hj : j < 4  ⊢ lo (node n 2) j ≤ avg g j
        rcases (d j hj).2.2 with rfl | k
        --> hj : node n 3 < 4  ⊢ lo (node n 2) (node n 3) ≤ avg g (node n 3)
        exacts [c.trans h, k.2.trans (box j hj).1]
    --> a : sizes 5 = 1;  b : lam * hi n 0 ≤ 1;  c : lam * hi n 1 ≤ 0.49
    · exact .inr ⟨a, hred _ l0 (up l0 b (by norm_num)), up l0 c (by norm_num)⟩
  rw [← e]
  --> ⊢ target ≤ free lam g ∨ sizes 5 = 1 ∧ ∃ g_1, Density g_1 ∧ free lam g_1 = free lam g ∧ Reduced lam g_1 ∧ lam * avg g_1 1 ≤ 0.49
  refine (tree root (by omega) fun j hj => ?_).imp id fun h => ⟨h.1, g, hg, rfl, h.2⟩
  --> j : ℕ;  hj : j < 4  ⊢ lo root j ≤ avg g j ∧ avg g j ≤ hi root j
  have k (u) := F.2.2.2.1 _ (idx_lt F u) j hj
  --> k : ∀ (u : ↑Sph), lo root j ≤ psi (idx u) j ∧ psi (idx u) j ≤ hi root j
  have a := imono (fun u => mul_le_mul_of_nonneg_left (k u).1 (hg.pos u).le) (bg.mul (.const _)) (bg.mul (bd_psi j))
  --> a : ∫ (u : ↑Sph), g u * lo root j ≤ ∫ (u : ↑Sph), g u * psi (idx u) j
  have b := imono (fun u => mul_le_mul_of_nonneg_left (k u).2 (hg.pos u).le) (bg.mul (bd_psi j)) (bg.mul (.const _))
  --> b : ∫ (u : ↑Sph), g u * psi (idx u) j ≤ ∫ (u : ↑Sph), g u * hi root j
  rw [integral_mul_const, hg.one, one_mul] at a b
  --> a : lo root j ≤ ∫ (u : ↑Sph), g u * psi (idx u) j;  b : ∫ (u : ↑Sph), g u * psi (idx u) j ≤ hi root j
  exact ⟨a, b⟩

lemma psi_one (F : Facts) (u) : ‖Φ₀ u - mom (pf 2 0)‖ ^ 2 ≤ psi (idx u) 1 := dist_le F 2 u
lemma near_centre (F : Facts) (h5 : sizes 5 = 1) {g : Sph → ℝ} (hg : Continuous g) (h : ∫ u, |g u - pf 2 0 u| ≤ eta) :
    ∫ u, |g u| ≤ 3 ∧ lam * avg g 1 ≤ 0.49 := by
  obtain ⟨a, b, c, d⟩ := F.2.2.2.2.2.1.resolve_left (not_not.2 h5)
  --> a : eta ≤ 1;  b : ∀ i < nc, psi i 1 ≤ rmax;  c : ∑ i ∈ range nc, wt i * (|mid 2 0 i| + rad 2 0 i) ≤ 2
  --> d : lam * (∑ i ∈ range nc, wt i * ((|mid 2 0 i| + rad 2 0 i) * psi i 1) + eta * rmax) ≤ 0.49
  have k (u) : |g u| ≤ |mid 2 0 (idx u)| + rad 2 0 (idx u) + |g u - pf 2 0 u| := by
    linarith [pf_ball F 2 0 u, abs_sub_abs_le_abs_sub (g u) (pf 2 0 u), abs_sub_abs_le_abs_sub (pf 2 0 u) (mid 2 0 (idx u))]
  have b0 : Bd fun u => |g u - pf 2 0 u| := .of_cont (by fun_prop)
  have p0 (u) := (sq_nonneg _).trans (psi_one F u)
  --> p0 : ∀ (u : ↑Sph), 0 ≤ psi (idx u) 1
  rw [← int_idx F] at c d
  --> c : ∫ (u : ↑Sph), |mid 2 0 (idx u)| + rad 2 0 (idx u) ≤ 2
  --> d : lam * ((∫ (u : ↑Sph), (|mid 2 0 (idx u)| + rad 2 0 (idx u)) * psi (idx u) 1) + eta * rmax) ≤ 0.49
  have b1 := bd_idx fun i => |mid 2 0 i| + rad 2 0 i
  --> b1 : Bd fun u => |mid 2 0 (idx u)| + rad 2 0 (idx u)
  constructor
  --> ⊢ ∫ (u : ↑Sph), |g u| ≤ 3
  · have := imono k (.of_cont (by fun_prop)) (b1.add b0)
    --> this : ∫ (u : ↑Sph), |g u| ≤ ∫ (u : ↑Sph), |mid 2 0 (idx u)| + rad 2 0 (idx u) + |g u - pf 2 0 u|
    rw [iadd b1 b0] at this; /-> this : ∫ (u : ↑Sph), |g u| ≤ (∫ (u : ↑Sph), |mid 2 0 (idx u)| + rad 2 0 (idx u)) + ∫ (u : ↑Sph), |g u - pf 2 0 u| -/ linarith
  --> ⊢ lam * avg g 1 ≤ 0.49
  · refine (mul_le_mul_of_nonneg_left ?_ F.2.1.1.le).trans d
    --> ⊢ avg g 1 ≤ (∫ (u : ↑Sph), (|mid 2 0 (idx u)| + rad 2 0 (idx u)) * psi (idx u) 1) + eta * rmax
    refine (imono (fun u => ?_) ((Bd.of_cont hg).mul (bd_psi 1)) ((b1.mul (bd_psi 1)).add (b0.mul (.const rmax)))).trans ?_
    --> u : ↑Sph
    --> ⊢ g u * psi (idx u) 1 ≤ (|mid 2 0 (idx u)| + rad 2 0 (idx u)) * psi (idx u) 1 + |g u - pf 2 0 u| * rmax
    · nlinarith [k u, le_abs_self (g u), p0 u, b _ (idx_lt F u), abs_nonneg (g u - pf 2 0 u)]
    --> ⊢ ∫ (u : ↑Sph), … + |g u - pf 2 0 u| * rmax ≤ (∫ (u : ↑Sph), (|mid 2 0 (idx u)| + rad 2 0 (idx u)) * psi (idx u) 1) + eta * rmax
    · rw [iadd (b1.mul (bd_psi 1)) (b0.mul (.const rmax)), integral_mul_const]
      --> ⊢ … + (∫ (a : ↑Sph), |g a - pf 2 0 a|) * rmax ≤ (∫ (u : ↑Sph), (|mid 2 0 (idx u)| + rad 2 0 (idx u)) * psi (idx u) 1) + eta * rmax
      linarith [mul_le_mul_of_nonneg_right h ((p0 pole).trans (b _ (idx_lt F pole)))]

theorem lower_bound (F : Facts) {g} (hg : Density g) (zg : Zonal g) (rg : lam * avg g 1 ≤ 0.49) {C ε : ℝ}
    (hε : ∀ u, |log (g u) + 2 * lam * (∫ v, sn u v * g v) - C| ≤ ε) {f} (hf : Density f) :
    min target (free lam g - 25 * ε ^ 2) ≤ free lam f := by
  rcases dichotomy F hf with h | ⟨-, f', hf', e, r, h⟩
  --> h : target ≤ free lam f
  · exact min_le_of_left_le h
  --> f' : ↑Sph → ℝ;  hf' : Density f';  e : free lam f' = free lam f;  r : Reduced lam f'
  --> h : lam * avg f' 1 ≤ 0.49
  · exact min_le_of_right_le (e ▸ r.near hf' F.2.1.1.le hg zg (bd_psi 1) (psi_one F) h rg hε)

lemma lam_eq : lam = 4 * concentration / π := by
  norm_num [lam, concentration]

end Onsager
end

/-! ## From small residuals to the free energy, and bounds on polynomials and on `exp` -/
noncomputable section
namespace Onsager
open Real Finset

/-- `|f| ≤ C` on the unit interval. -/
def Sup (f : ℝ → ℝ) (C : ℝ) : Prop := ∀ y, 0 ≤ y → y ≤ 1 → |f y| ≤ C
lemma Sup.sph {f C} (h : Sup f C) (u : Sph) : |f (cz u ^ 2)| ≤ C := h _ (sq_nonneg _) (cz_le u)
lemma Sup.nonneg {f C} (h : Sup f C) : 0 ≤ C := (abs_nonneg _).trans (h.sph pole)
lemma Sup.mono {f C D} (h : Sup f C) (k : C ≤ D) : Sup f D := fun y a b => (h y a b).trans k
lemma Sup.add {f g C D} (h : Sup f C) (k : Sup g D) : Sup (fun y => f y + g y) (C + D) :=
  fun y a b => (abs_add_le _ _).trans (add_le_add (h y a b) (k y a b))
lemma Sup.sub {f g C D} (h : Sup f C) (k : Sup g D) : Sup (fun y => f y - g y) (C + D) :=
  fun y a b => (abs_sub _ _).trans (add_le_add (h y a b) (k y a b))
lemma Sup.mul {f g C D} (h : Sup f C) (k : Sup g D) : Sup (fun y => f y * g y) (C * D) :=
  fun y a b => (abs_mul _ _).trans_le (mul_le_mul (h y a b) (k y a b) (abs_nonneg _) h.nonneg)
lemma sup_id : Sup (fun y => y) 1 := fun y a b => by rwa [abs_of_nonneg a]
lemma sup_two : Sup (fun _ => 2) 2 := fun y a b => by simp
lemma abs_int_le {f : Sph → ℝ} {C} (h : ∀ u, |f u| ≤ C) : |∫ u, f u| ≤ C := by
  simpa using norm_integral_le_of_norm_le_const (μ := volume) (f := f) (.of_forall h)

lemma by_parts {γ g w w' : ℝ → ℝ} (D : Der (fun z => z * γ (z ^ 2)) fun z => g (z ^ 2)) (cγ : Continuous γ) (cg : Continuous g)
    (cw : Continuous w) (cw' : Continuous w') (h : ∀ y, 0 ≤ y → y ≤ 1 → HasDerivAt w (w' y) y) :
    (∫ u, g (cz u ^ 2) * w (cz u ^ 2)) + 2 * ∫ u, cz u ^ 2 * (γ (cz u ^ 2) * w' (cz u ^ 2)) = γ 1 * w 1 := by
  rw [← integral_const_mul, ← integral_add (cint (by fun_prop)) (cint (by fun_prop)),
    archimedes_cont (F := fun y => g y * w y + 2 * (y * (γ y * w' y))) (by fun_prop),
    intervalIntegral.integral_eq_sub_of_hasDerivAt (f := fun z => z * γ (z ^ 2) * w (z ^ 2)) _ (ii (by fun_prop))]
  --> ⊢ 1 * γ (1 ^ 2) * w (1 ^ 2) - 0 * γ (0 ^ 2) * w (0 ^ 2) = γ 1 * w 1
  · simp
  --> ⊢ ∀ x ∈ Set.uIcc 0 1, HasDerivAt (fun z => z * γ (z ^ 2) * w (z ^ 2)) (g (x ^ 2) * w (x ^ 2) + 2 * (x ^ 2 * (γ (x ^ 2) * w' (x ^ 2)))) x
  · intro z hz
    --> z : ℝ;  hz : z ∈ Set.uIcc 0 1
    --> ⊢ HasDerivAt … (g (z ^ 2) * w (z ^ 2) + 2 * (z ^ 2 * (γ (z ^ 2) * w' (z ^ 2)))) z
    simp at hz
    --> hz : 0 ≤ z ∧ z ≤ 1
    exact ((D.2 z).fun_mul ((h (z ^ 2) (sq_nonneg z) (by nlinarith)).comp z (h := fun z : ℝ => z ^ 2) (hasDerivAt_pow 2 z))).congr_deriv (by simp; /-> ⊢ z * γ (z ^ 2) * (w' (z ^ 2) * (2 * z)) = 2 * (z ^ 2 * (γ (z ^ 2) * w' (z ^ 2))) -/ ring)

lemma onto (y : ℝ) (a : 0 ≤ y) (b : y ≤ 1) : ∃ v, cz v ^ 2 = y :=
  ⟨pt (√(1 - y)) 0 (√y) (by rw [sq_sqrt a, sq_sqrt (sub_nonneg.2 b)]; ring), sq_sqrt a⟩

theorem stationary {γ κ g g' V V' : ℝ → ℝ} {l ε E u T : ℝ} (l0 : 0 ≤ l) (D : Der (fun z => z * γ (z ^ 2)) fun z => g (z ^ 2))
    (cγ : Continuous γ) (cκ : Continuous κ) (Dg : Der g g') (DV : Der V V') (γ1 : γ 1 = 1)
    (hV : ∀ u, V (cz u ^ 2) = 2 * l * ∫ v, sn u v * g (cz v ^ 2)) (mass : ∫ u, |g (cz u ^ 2)| ≤ 3)
    (hr : Sup (fun y => g' y + g y * V' y) ε) (hs : Sup (fun y => γ y - κ y * g y) (ε * E)) (hE : exp (2 * l) ≤ E)
    (small : ε * E ^ 6 ≤ 0.25) (u0 : 0 < u) (u1 : u ≤ 1) (hu : |u * g 1 - 1| ≤ ε)
    (hT : T = u * g 1 + V 1 / 2 + ∫ v, cz v ^ 2 * (γ (cz v ^ 2) * V' (cz v ^ 2) -
      2 * κ (cz v ^ 2) * (g' (cz v ^ 2) + g (cz v ^ 2) * V' (cz v ^ 2)))) :
    Density (fun v => g (cz v ^ 2)) ∧ (∀ v, |log (g (cz v ^ 2)) + V (cz v ^ 2) - (log (g 1) + V 1)| ≤ 4 * (ε * E)) ∧
      |free l (fun v => g (cz v ^ 2)) - (T - 1 - log u)| ≤ 10 * (ε * E) ^ 2 := by
  have cg := Dg.cont; have cg' := Dg.1; have cV := DV.cont; have cV' := DV.1
  --> cg : Continuous g;  cg' : Continuous g';  cV : Continuous V;  cV' : Continuous V'
  have ε0 := hr.nonneg
  --> ε0 : 0 ≤ ε
  have E1 : 1 ≤ E := (one_le_exp (by linarith)).trans hE
  have εE : ε * E ≤ 0.25 := le_trans (mul_le_mul_of_nonneg_left (le_self_pow₀ E1 (by norm_num)) ε0) small
  have εε : ε ≤ ε * E := le_mul_of_one_le_right ε0 E1
  have ug : 3 / 4 ≤ u * g 1 := by linarith [(abs_le.1 hu).1]
  have g1 : 3 / 4 ≤ g 1 := by by_contra! h; /-> h : g 1 < 3 / 4  ⊢ False -/ nlinarith
  have key (B : ℝ) (h : Sup (fun y => exp (V y - V 1)) B) : Sup (fun y => g 1 - g y * exp (V y - V 1)) (ε * B) := by
    intro y a b
    --> y : ℝ;  a : 0 ≤ y;  b : y ≤ 1  ⊢ |(fun y => g 1 - g y * rexp (V y - V 1)) y| ≤ ε * B
    have := Convex.norm_image_sub_le_of_norm_hasDerivWithin_le (f := fun y => g y * exp (V y - V 1))
      (f' := fun y => (g' y + g y * V' y) * exp (V y - V 1)) (s := Set.Icc 0 1)
      (fun t _ => (((Dg.2 t).fun_mul ((DV.2 t).sub_const _).exp).congr_deriv (by ring)).hasDerivWithinAt)
      (fun t ht => hr.mul h t ht.1 ht.2) (convex_Icc 0 1) ⟨a, b⟩ ⟨zero_le_one, le_rfl⟩
    --> this : ‖g 1 * rexp (V 1 - V 1) - g y * rexp (V y - V 1)‖ ≤ ε * B * ‖1 - y‖
    simp only [sub_self, exp_zero, mul_one, norm_eq_abs, abs_of_nonneg (sub_nonneg.2 b)] at this
    --> this : |g 1 - g y * rexp (V y - V 1)| ≤ ε * B * (1 - y)
    exact this.trans (mul_le_of_le_one_right (hr.mul h).nonneg (by linarith))
  have V0 : Sup V (2 * l * 3) := fun y a b => by
    --> y : ℝ;  a : 0 ≤ y;  b : y ≤ 1  ⊢ |V y| ≤ 2 * l * 3
    obtain ⟨v, rfl⟩ := onto y a b
    --> v : ↑Sph;  a : 0 ≤ cz v ^ 2;  b : cz v ^ 2 ≤ 1  ⊢ |V (cz v ^ 2)| ≤ 2 * l * 3
    rw [hV, abs_mul, abs_of_nonneg (by linarith)]
    --> ⊢ 2 * l * |∫ (v_1 : ↑Sph), sn v v_1 * g (cz v_1 ^ 2)| ≤ 2 * l * 3
    refine mul_le_mul_of_nonneg_left (le_trans (norm_integral_le_of_norm_le (f := fun w => sn v w * g (cz w ^ 2)) (cint (by fun_prop)) (.of_forall fun w => ?_)) mass) (by linarith)
    --> w : ↑Sph  ⊢ ‖sn v w * g (cz w ^ 2)‖ ≤ |g (cz w ^ 2)|
    rw [norm_mul, norm_of_nonneg (sn_nonneg _ _)]; /-> ⊢ sn v w * ‖g (cz w ^ 2)‖ ≤ |g (cz w ^ 2)| -/ exact mul_le_of_le_one_left (abs_nonneg _) (sn_le _ _)
  have pos (y) (a : 0 ≤ y) (b : y ≤ 1) : 0 < g y := by
    have := key (E ^ 6) (fun y a b => by
      --> a✝ : 0 ≤ y✝;  b✝ : y✝ ≤ 1  ⊢ |(fun y => rexp (V y - V 1)) y| ≤ E ^ 6
      refine le_trans ?_ (pow_le_pow_left₀ (exp_pos _).le hE 6)
      --> ⊢ |(fun y => rexp (V y - V 1)) y| ≤ rexp (2 * l) ^ 6
      rw [abs_exp, ← exp_nat_mul, exp_le_exp]; push_cast
      --> ⊢ V y - V 1 ≤ 6 * (2 * l)
      linarith [(abs_le.1 (V0 y a b)).2, (abs_le.1 (V0 1 zero_le_one le_rfl)).1]) y a b
    --> this : |(fun y => g 1 - g y * rexp (V y - V 1)) y| ≤ ε * E ^ 6
    exact (mul_pos_iff_of_pos_right (exp_pos (V y - V 1))).1 (by linarith [(abs_le.1 this).2])
  have den : Density fun v => g (cz v ^ 2) := ⟨by fun_prop, fun v => pos _ (sq_nonneg _) (cz_le v), by
    --> ⊢ ∫ (u : ↑Sph), g (cz u ^ 2) = 1
    simpa [γ1] using by_parts (w := fun _ => 1) (w' := fun _ => 0) D cγ cg continuous_const continuous_const fun y _ _ => hasDerivAt_const _ _⟩
  have V1 (y) (a : 0 ≤ y) (b : y ≤ 1) : 0 ≤ V y ∧ V y ≤ 2 * l := by
    obtain ⟨v, rfl⟩ := onto y a b
    --> v : ↑Sph;  a : 0 ≤ cz v ^ 2;  b : cz v ^ 2 ≤ 1  ⊢ 0 ≤ V (cz v ^ 2) ∧ V (cz v ^ 2) ≤ 2 * l
    rw [hV]
    --> ⊢ 0 ≤ 2 * l * ∫ (v_1 : ↑Sph), sn v v_1 * g (cz v_1 ^ 2) ∧ 2 * l * ∫ (v_1 : ↑Sph), sn v v_1 * g (cz v_1 ^ 2) ≤ 2 * l
    exact ⟨mul_nonneg (by linarith) (integral_nonneg fun w => mul_nonneg (sn_nonneg _ _) (den.pos w).le),
      mul_le_of_le_one_right (by linarith) ((integral_mono (f := fun w => sn v w * g (cz w ^ 2)) (cint (by fun_prop)) (cint den.cont)
        fun w => mul_le_of_le_one_left (den.pos w).le (sn_le v w)).trans den.one.le)⟩
  have V2 : Sup (fun y => exp (V y - V 1)) E := fun y a b => by
    --> y : ℝ;  a : 0 ≤ y;  b : y ≤ 1  ⊢ |(fun y => rexp (V y - V 1)) y| ≤ E
    rw [abs_exp]; /-> ⊢ rexp (V y - V 1) ≤ E -/ exact le_trans (exp_le_exp.2 (by linarith [(V1 y a b).2, (V1 1 zero_le_one le_rfl).1])) hE
  have big (y) (a : 0 ≤ y) (b : y ≤ 1) : 1 / (4 * E) < g y := by
    rw [div_lt_iff₀ (by linarith)]
    --> ⊢ 1 < g y * (4 * E)
    linarith [(abs_le.1 (key E V2 y a b)).2, mul_le_mul_of_nonneg_left (abs_le.1 (V2 y a b)).2 (pos y a b).le]
  have lg {x y : ℝ} (hx : 1 / 4 ≤ x) (hy : 1 / 4 ≤ y) (h : x - y ≤ ε * E) : log x - log y ≤ 4 * (ε * E) := by
    rw [← log_div (by linarith) (by linarith)]
    --> ⊢ log (x / y) ≤ 4 * (ε * E)
    refine (log_le_sub_one_of_pos (div_pos (by linarith) (by linarith))).trans ?_
    --> ⊢ x / y - 1 ≤ 4 * (ε * E)
    rw [div_sub_one (by linarith), div_le_iff₀ (by linarith)]; /-> ⊢ x - y ≤ 4 * (ε * E) * y -/ linarith [mul_le_mul_of_nonneg_left hy (ε0.trans εε)]
  refine ⟨den, fun v => ?_, ?_⟩
  --> v : ↑Sph  ⊢ |log (g (cz v ^ 2)) + V (cz v ^ 2) - (log (g 1) + V 1)| ≤ 4 * (ε * E)
  · obtain ⟨a, b⟩ := abs_le.1 ((key E V2).sph v)
    --> a : -(ε * E) ≤ g 1 - g (cz v ^ 2) * rexp (V (cz v ^ 2) - V 1)
    --> b : g 1 - g (cz v ^ 2) * rexp (V (cz v ^ 2) - V 1) ≤ ε * E
    have e := log_mul (den.pos v).ne' (exp_pos (V (cz v ^ 2) - V 1)).ne'
    --> e : log (g (cz v ^ 2) * rexp (V (cz v ^ 2) - V 1)) = log (g (cz v ^ 2)) + log (rexp (V (cz v ^ 2) - V 1))
    rw [log_exp] at e
    --> e : log (g (cz v ^ 2) * rexp (V (cz v ^ 2) - V 1)) = log (g (cz v ^ 2)) + (V (cz v ^ 2) - V 1)
    generalize g (cz v ^ 2) * exp _ = w at a b e
    --> w : ℝ;  a : -(ε * E) ≤ g 1 - w;  b : g 1 - w ≤ ε * E
    --> e : log w = log (g (cz v ^ 2)) + (V (cz v ^ 2) - V 1)
    have := lg (x := w) (y := g 1) (by linarith) (by linarith) (by linarith)
    --> this : log w - log (g 1) ≤ 4 * (ε * E)
    have := lg (y := w) (x := g 1) (by linarith) (by linarith) (by linarith)
    --> this : log (g 1) - log w ≤ 4 * (ε * E)
    rw [abs_le]; /-> ⊢ -(4 * (ε * E)) ≤ … ∧ log (g (cz v ^ 2)) + V (cz v ^ 2) - (log (g 1) + V 1) ≤ 4 * (ε * E) -/ constructor <;> linarith
  --> ⊢ |(free l fun v => g (cz v ^ 2)) - (T - 1 - log u)| ≤ 10 * (ε * E) ^ 2
  obtain ⟨m, cm, m0, em⟩ : ∃ m : ℝ → ℝ, Continuous m ∧ (∀ y, m y ≠ 0) ∧ ∀ y, 1 / (4 * E) < g y → m y = g y :=
    ⟨fun y => max (g y) (1 / (4 * E)), by fun_prop, fun y => (lt_max_of_lt_right (by positivity)).ne', fun y h => max_eq_left h.le⟩
  have em' (v) := em _ (big _ (sq_nonneg _) (cz_le v))
  --> em' : ∀ (v : ↑Sph), m (cz v ^ 2) = g (cz v ^ 2)
  obtain ⟨n, cn, en⟩ : ∃ n : ℝ → ℝ, Continuous n ∧ ∀ y, n y = (m y)⁻¹ := ⟨_, cm.inv₀ m0, fun _ => rfl⟩
  have p1 := by_parts (w' := fun y => g' y * n y) D cγ cg (cm.log m0) (by fun_prop) fun y a b => by
    --> y : ℝ;  a : 0 ≤ y;  b : y ≤ 1  ⊢ HasDerivAt (fun x => log (m x)) (g' y * n y) y
    rw [en, em y (big y a b)]
    --> ⊢ HasDerivAt (fun x => log (m x)) (g' y * (g y)⁻¹) y
    exact ((Dg.2 y).log (pos y a b).ne').congr_of_eventuallyEq
      ((cg.continuousAt.eventually (lt_mem_nhds (big y a b))).mono fun t h => congrArg log (em t h))
  --> p1 : (∫ (u : ↑Sph), g (cz u ^ 2) * log (m (cz u ^ 2))) + 2 * ∫ (u : ↑Sph), cz u ^ 2 * (γ (cz u ^ 2) * (g' (cz u ^ 2) * n (cz u ^ 2))) = γ 1 * log (m 1)
  have p2 := by_parts D cγ cg cV cV' fun y _ _ => DV.2 y
  --> p2 : (∫ (u : ↑Sph), g (cz u ^ 2) * V (cz u ^ 2)) + 2 * ∫ (u : ↑Sph), cz u ^ 2 * (γ (cz u ^ 2) * V' (cz u ^ 2)) = γ 1 * V 1
  simp only [em', em 1 (big 1 zero_le_one le_rfl), γ1] at p1 p2
  --> p1 : (∫ (u : ↑Sph), g (cz u ^ 2) * log (g (cz u ^ 2))) + … = 1 * log (g 1)
  --> p2 : (∫ (u : ↑Sph), g (cz u ^ 2) * V (cz u ^ 2)) + 2 * ∫ (u : ↑Sph), cz u ^ 2 * (γ (cz u ^ 2) * V' (cz u ^ 2)) = 1 * V 1
  have sn : Sup n (4 * E) := fun y a b => by
    --> y : ℝ;  a : 0 ≤ y;  b : y ≤ 1  ⊢ |n y| ≤ 4 * E
    rw [en, em y (big y a b), abs_inv, abs_of_pos (pos y a b), inv_le_comm₀ (pos y a b) (by linarith), ← one_div]
    --> ⊢ 1 / (4 * E) ≤ g y
    exact (big y a b).le
  have p3 := abs_int_le (((sup_id.mul hs).mul hr).mul sn).sph
  --> p3 : |∫ (u : ↑Sph), cz u ^ 2 * (γ (cz u ^ 2) - κ (cz u ^ 2) * g (cz u ^ 2)) * (g' (cz u ^ 2) + g (cz u ^ 2) * V' (cz u ^ 2)) * n (cz u ^ 2)| ≤ 1 * (ε * E) * ε * (4 * E)
  have e (v) : cz v ^ 2 * (γ (cz v ^ 2) - κ (cz v ^ 2) * g (cz v ^ 2)) * (g' (cz v ^ 2) + g (cz v ^ 2) * V' (cz v ^ 2)) * n (cz v ^ 2) =
      cz v ^ 2 * (γ (cz v ^ 2) * (g' (cz v ^ 2) * n (cz v ^ 2))) + (cz v ^ 2 * (γ (cz v ^ 2) * V' (cz v ^ 2)) +
      cz v ^ 2 * (γ (cz v ^ 2) * V' (cz v ^ 2) - 2 * κ (cz v ^ 2) * (g' (cz v ^ 2) + g (cz v ^ 2) * V' (cz v ^ 2)))) / 2 := by
    have := (den.pos v).ne'
    --> this : g (cz v ^ 2) ≠ 0
    rw [en, em']; field_simp; /-> ⊢ … * 2 = cz v ^ 2 * (γ (cz v ^ 2) * g' (cz v ^ 2) * 2 + g (cz v ^ 2) * (γ (cz v ^ 2) * V' (cz v ^ 2) + (γ (cz v ^ 2) * V' (cz v ^ 2) - κ (cz v ^ 2) * … * 2))) -/ ring
  simp only [e] at p3
  --> p3 : |∫ (u : ↑Sph), cz u ^ 2 * (γ (cz u ^ 2) * (g' (cz u ^ 2) * n (cz u ^ 2))) + (cz u ^ 2 * (γ (cz u ^ 2) * V' (cz u ^ 2)) + cz u ^ 2 * (γ (cz u ^ 2) * V' (cz u ^ 2) - 2 * κ (cz u ^ 2) * …)) / 2| ≤ 1 * (ε * E) * ε * (4 * E)
  rw [integral_add (cint (by fun_prop)) (cint (by fun_prop)), integral_div, integral_add (cint (by fun_prop)) (cint (by fun_prop)), abs_le] at p3
  have l1 := log_le_sub_one_of_pos (x := u * g 1) (by linarith)
  --> l1 : log (u * g 1) ≤ u * g 1 - 1
  have l2 := one_sub_inv_le_log_of_pos (x := u * g 1) (by linarith)
  --> l2 : 1 - (u * g 1)⁻¹ ≤ log (u * g 1)
  have l3 : (u * g 1)⁻¹ ≤ 2 - u * g 1 + 2 * (u * g 1 - 1) ^ 2 := by
    rw [← one_div, div_le_iff₀ (by linarith)]; /-> ⊢ 1 ≤ (2 - u * g 1 + 2 * (u * g 1 - 1) ^ 2) * (u * g 1) -/ linarith [mul_le_mul_of_nonneg_left ug (sq_nonneg (u * g 1 - 1)), sq_nonneg (u * g 1 - 1)]
  have l4 := sq_le_sq' (abs_le.1 (hu.trans εε)).1 (abs_le.1 (hu.trans εε)).2
  --> l4 : (u * g 1 - 1) ^ 2 ≤ (ε * E) ^ 2
  rw [log_mul u0.ne' (by linarith)] at l1 l2
  --> l1 : log u + log (g 1) ≤ u * g 1 - 1;  l2 : 1 - (u * g 1)⁻¹ ≤ log u + log (g 1)
  simp only [hV, mul_left_comm (g _) (2 * l), integral_const_mul] at p2
  --> p2 : (2 * l * ∫ (a : ↑Sph), g (cz a ^ 2) * ∫ (v : ↑Sph), Onsager.sn a v * g (cz v ^ 2)) + … = 1 * V 1
  rw [free, entropy, energy, abs_le]
  --> ⊢ -(10 * (ε * E) ^ 2) ≤ ((∫ (u : ↑Sph), g (cz u ^ 2) * log (g (cz u ^ 2))) + l * ∫ (u : ↑Sph), g (cz u ^ 2) * ∫ (v : ↑Sph), Onsager.sn u v * g (cz v ^ 2)) - (T - 1 - log u) ∧ ((∫ (u : ↑Sph), g (cz u ^ 2) * log (g (cz u ^ 2))) + l * ∫ (u : ↑Sph), g (cz u ^ 2) * ∫ (v : ↑Sph), Onsager.sn u v * g (cz v ^ 2)) - (T - 1 - log u) ≤ 10 * (ε * E) ^ 2
  constructor <;> linarith only [p1, p2, p3.1, p3.2, l1, l2, l3, l4, hT, sq_nonneg (ε * E)]

/-- The mean with Chebyshev's weight. -/
def arcs (f : ℝ → ℝ) : ℝ := (∫ t in (0 : ℝ)..π, f ((1 + cos t) / 2)) / π
lemma arcs_eq (f : ℝ → ℝ) : arcs f = 2 * (∫ t in (0 : ℝ)..π / 2, f (cos t ^ 2)) / π := by
  have := intervalIntegral.integral_comp_mul_left (a := 0) (b := π / 2) (fun t => f ((1 + cos t) / 2)) two_ne_zero
  --> this : ∫ (x : ℝ) in 0..π / 2, f ((1 + cos (2 * x)) / 2) = 2⁻¹ • ∫ (x : ℝ) in 2 * 0..2 * (π / 2), f ((1 + cos x) / 2)
  simp only [cos_sq, ← add_div, this, arcs]
  --> ⊢ (∫ (t : ℝ) in 0..π, f ((1 + cos t) / 2)) / π = (2 * 2⁻¹ • ∫ (x : ℝ) in 2 * 0..2 * (π / 2), f ((1 + cos x) / 2)) / π
  simp [mul_div_cancel₀]
lemma arcs_pow (n : ℕ) : arcs (· ^ n) = wal n := by
  rw [arcs_eq]
  --> ⊢ (2 * ∫ (t : ℝ) in 0..π / 2, (cos t ^ 2) ^ n) / π = wal n
  induction n with
  --> ⊢ (2 * ∫ (t : ℝ) in 0..π / 2, (cos t ^ 2) ^ 0) / π = wal 0
  | zero => simp [wal_zero]; /-> ⊢ 2 * (π / 2) / π = 1 -/ field_simp
  --> ih : (2 * ∫ (t : ℝ) in 0..π / 2, (cos t ^ 2) ^ n) / π = wal n
  --> ⊢ (2 * ∫ (t : ℝ) in 0..π / 2, (cos t ^ 2) ^ (n + 1)) / π = wal (n + 1)
  | succ n ih => simp only [← pow_mul] at ih ⊢; rw [Nat.mul_succ, integral_cos_pow, wal_succ, ← ih]; simp; /-> ih : (2 * ∫ (t : ℝ) in 0..π / 2, cos t ^ (2 * n)) / π = wal n  ⊢ 2 * ((2 * ↑n + 1) / (2 * ↑n + 2) * ∫ (x : ℝ) in 0..π / 2, cos x ^ (2 * n)) / π = (2 * ↑n + 1) / (2 * ↑n + 2) * ((2 * ∫ (x : ℝ) in 0..π / 2, cos x ^ (2 * n)) / π) -/ ring
lemma Sup.arcs {f C} (h : Sup f C) : |arcs f| ≤ C := by
  have := intervalIntegral.norm_integral_le_of_norm_le_const (a := 0) (b := π) (f := fun t => f ((1 + cos t) / 2))
    fun t _ => h _ (by linarith [neg_one_le_cos t]) (by linarith [cos_le_one t])
  --> this : ‖∫ (x : ℝ) in 0..π, f ((1 + cos x) / 2)‖ ≤ C * |π - 0|
  rw [Onsager.arcs, abs_div, div_le_iff₀ (by positivity)]; /-> ⊢ |∫ (t : ℝ) in 0..π, f ((1 + cos t) / 2)| ≤ C * |π| -/ simpa using this
lemma arcs_l1 {f : ℝ → ℝ} (c : Continuous f) {C : ℝ} (C0 : 0 ≤ C) (h : arcs (fun y => f y ^ 2) ≤ C ^ 2) : arcs (fun y => |f y|) ≤ C := by
  rw [arcs, div_le_iff₀ pi_pos] at h ⊢
  --> h : ∫ (t : ℝ) in 0..π, f ((1 + cos t) / 2) ^ 2 ≤ C ^ 2 * π
  --> ⊢ ∫ (t : ℝ) in 0..π, |f ((1 + cos t) / 2)| ≤ C * π
  refine (l1_le (by fun_prop) pi_pos.le).trans (sqrt_le_iff.2 ⟨by positivity, ?_⟩)
  --> ⊢ (π - 0) * ∫ (t : ℝ) in 0..π, f ((1 + cos t) / 2) ^ 2 ≤ (C * π) ^ 2
  nlinarith [pi_pos]
lemma int_le_arcs {f : ℝ → ℝ} (c : Continuous f) : ∫ u, |f (cz u ^ 2)| ≤ 2 * arcs fun y => |f y| := by
  have := intervalIntegral.integral_comp_mul_deriv (a := π / 2) (b := 0) (g := fun z => |f (z ^ 2)|)
    (fun t _ => hasDerivAt_cos t) (by fun_prop) (by fun_prop)
  --> this : ∫ (x : ℝ) in π / 2..0, ((fun z => |f (z ^ 2)|) ∘ cos) x * -sin x = ∫ (x : ℝ) in cos (π / 2)..cos 0, |f (x ^ 2)|
  rw [cos_zero, cos_pi_div_two, intervalIntegral.integral_symm, ← intervalIntegral.integral_neg] at this
  --> this : ∫ (x : ℝ) in 0..π / 2, -(((fun z => |f (z ^ 2)|) ∘ cos) x * -sin x) = ∫ (x : ℝ) in 0..1, |f (x ^ 2)|
  rw [archimedes_cont (F := fun y => |f y|) (by fun_prop), ← this, arcs_eq]
  --> ⊢ ∫ (x : ℝ) in 0..π / 2, -(((fun z => |f (z ^ 2)|) ∘ cos) x * -sin x) ≤ 2 * ((2 * ∫ (t : ℝ) in 0..π / 2, |f (cos t ^ 2)|) / π)
  refine (intervalIntegral.integral_mono_on (g := fun t => |f (cos t ^ 2)|) (by positivity) (ii (by fun_prop)) (ii (by fun_prop)) fun t _ => ?_).trans ?_
  --> t : ℝ;  x✝ : t ∈ Set.Icc 0 (π / 2)  ⊢ -(((fun z => |f (z ^ 2)|) ∘ cos) t * -sin t) ≤ |f (cos t ^ 2)|
  · simp only [Function.comp]; /-> ⊢ -(|f (cos t ^ 2)| * -sin t) ≤ |f (cos t ^ 2)| -/ nlinarith [sin_le_one t, abs_nonneg (f (cos t ^ 2))]
  --> ⊢ ∫ (u : ℝ) in 0..π / 2, |f (cos u ^ 2)| ≤ 2 * ((2 * ∫ (t : ℝ) in 0..π / 2, |f (cos t ^ 2)|) / π)
  · rw [← mul_div_assoc, le_div_iff₀ pi_pos]
    --> ⊢ (∫ (u : ℝ) in 0..π / 2, |f (cos u ^ 2)|) * π ≤ 2 * (2 * ∫ (t : ℝ) in 0..π / 2, |f (cos t ^ 2)|)
    nlinarith [pi_le_four, intervalIntegral.integral_nonneg (μ := volume) (a := 0) (b := π / 2) (by positivity) fun t _ => abs_nonneg (f (cos t ^ 2))]

def IsPoly (n : ℕ) (f : ℝ → ℝ) : Prop := ∃ F : Polynomial ℝ, F.natDegree < n ∧ ∀ y, f y = F.eval y
open Polynomial Polynomial.Chebyshev in
lemma IsPoly.markov {n f C} (h : IsPoly n f) (hC : arcs (fun y => |f y|) ≤ C) :
    Sup f (2 * n * C) ∧ ∀ f', Der f f' → Sup f' (4 * n ^ 3 * C) := by
  have span (n : ℕ) : ∀ F : ℝ[X], F.degree < n → ∃ c : ℕ → ℝ, ∀ x, F.eval x = ∑ j ∈ range n, c j * (T ℝ j).eval x := by
    induction n with
    --> h : IsPoly n f
    --> ⊢ ∀ (F : ℝ[X]), F.degree < ↑0 → ∃ c, ∀ (x : ℝ), eval x F = ∑ j ∈ range 0, c j * eval x (T ℝ ↑j)
    | zero => intro F h; /-> F : ℝ[X];  h : F.degree < ↑0 -/ exact ⟨0, by simp [show F = 0 by simpa using h]⟩
    | succ n ih =>
      --> ih : ∀ (F : ℝ[X]), F.degree < ↑n → ∃ c, ∀ (x : ℝ), eval x F = ∑ j ∈ range n, c j * eval x (T ℝ ↑j)
      --> ⊢ ∀ (F : ℝ[X]), F.degree < ↑(n + 1) → ∃ c, ∀ (x : ℝ), eval x F = ∑ j ∈ range (n + 1), c j * eval x (T ℝ ↑j)
      intro F h
      --> F : ℝ[X];  h : F.degree < ↑(n + 1)
      have d : (T ℝ n).natDegree = n := by simp
      have l : (T ℝ n).coeff n ≠ 0 := by have := leadingCoeff_ne_zero.2 (T_ne_zero ℝ n); /-> this : (T ℝ ↑n).leadingCoeff ≠ 0 -/ rwa [leadingCoeff, d] at this
      obtain ⟨c, hc⟩ := ih (F - (F.coeff n / (T ℝ n).coeff n) • T ℝ n) (by
        --> ⊢ (F - (F.coeff n / (T ℝ ↑n).coeff n) • T ℝ ↑n).degree < ↑n
        rw [degree_lt_iff_coeff_zero] at h ⊢
        --> h : ∀ (m : ℕ), n + 1 ≤ m → F.coeff m = 0
        --> ⊢ ∀ (m : ℕ), n ≤ m → (F - (F.coeff n / (T ℝ ↑n).coeff n) • T ℝ ↑n).coeff m = 0
        intro m hm
        --> m : ℕ;  hm : n ≤ m
        rcases hm.eq_or_lt with rfl | hm
        --> hm : n ≤ n  ⊢ (F - (F.coeff n / (T ℝ ↑n).coeff n) • T ℝ ↑n).coeff n = 0
        · simp [l]
        --> hm : n < m
        · simp [h m hm, coeff_eq_zero_of_natDegree_lt (d.trans_lt hm)])
      --> c : ℕ → ℝ
      --> hc : ∀ (x : ℝ), eval x (F - (F.coeff n / (T ℝ ↑n).coeff n) • T ℝ ↑n) = ∑ j ∈ range n, c j * eval x (T ℝ ↑j)
      refine ⟨fun j => if j < n then c j else F.coeff n / (T ℝ n).coeff n, fun x => ?_⟩
      --> x : ℝ
      --> ⊢ eval x F = ∑ j ∈ range (n + 1), (fun j => if j < n then c j else F.coeff n / (T ℝ ↑n).coeff n) j * eval x (T ℝ ↑j)
      dsimp only
      --> ⊢ eval x F = ∑ j ∈ range (n + 1), (if j < n then c j else F.coeff n / (T ℝ ↑n).coeff n) * eval x (T ℝ ↑j)
      rw [sum_range_succ, sum_congr rfl fun j hj => by rw [if_pos (mem_range.1 hj)], ← hc x]; /-> ⊢ eval x F = eval x (F - (F.coeff n / (T ℝ ↑n).coeff n) • T ℝ ↑n) + (if n < n then c n else F.coeff n / (T ℝ ↑n).coeff n) * eval x (T ℝ ↑n) -/ simp
  obtain ⟨F, hF, e⟩ := h
  --> F : ℝ[X];  hF : F.natDegree < n;  e : ∀ (y : ℝ), f y = eval y F
  obtain ⟨c, hc⟩ := span n (F.comp (Polynomial.C (1 / 2) * X + Polynomial.C (1 / 2))) (degree_le_natDegree.trans_lt (by
    --> ⊢ ↑(F.comp (Polynomial.C (1 / 2) * X + Polynomial.C (1 / 2))).natDegree < ↑n
    rw [natDegree_comp, natDegree_linear (by norm_num), mul_one]; /-> ⊢ ↑F.natDegree < ↑n -/ exact_mod_cast hF))
  --> c : ℕ → ℝ
  --> hc : ∀ (x : ℝ), eval x (F.comp (Polynomial.C (1 / 2) * X + Polynomial.C (1 / 2))) = ∑ j ∈ range n, c j * eval x (T ℝ ↑j)
  have ef (y) : f y = ∑ j ∈ range n, c j * (T ℝ j).eval (2 * y - 1) := by rw [← hc, e]; simp; congr 1; /-> ⊢ y = 2⁻¹ * (2 * y - 1) + 2⁻¹ -/ ring
  have cf : Continuous f := (F.continuous).congr fun y => (e y).symm
  have i1 (m : ℤ) : ∫ t in (0 : ℝ)..π, cos (m * t) = if m = 0 then π else 0 := by
    split_ifs with h
    --> h : m = 0  ⊢ ∫ (t : ℝ) in 0..π, cos (↑m * t) = π
    · simp [h]
    --> h : ¬m = 0  ⊢ ∫ (t : ℝ) in 0..π, cos (↑m * t) = 0
    · rw [intervalIntegral.integral_comp_mul_left cos (by simpa)]; /-> ⊢ (↑m)⁻¹ • ∫ (x : ℝ) in ↑m * 0..↑m * π, cos x = 0 -/ simp
  have i2 (i j : ℕ) : ∫ t in (0 : ℝ)..π, cos (i * t) * cos (j * t) = if i = j then (if j = 0 then π else π / 2) else 0 := by
    have this (t) : cos (i * t) * cos (j * t) = (cos ((i - j : ℤ) * t) + cos ((i + j : ℤ) * t)) / 2 := by
      push_cast; rw [sub_mul, add_mul, cos_sub, cos_add]; /-> ⊢ cos (↑i * t) * cos (↑j * t) = (cos (↑i * t) * cos (↑j * t) + sin (↑i * t) * sin (↑j * t) + (cos (↑i * t) * cos (↑j * t) - sin (↑i * t) * sin (↑j * t))) / 2 -/ ring
    simp only [this]
    --> ⊢ ∫ (t : ℝ) in 0..π, (cos (↑(↑i - ↑j) * t) + cos (↑(↑i + ↑j) * t)) / 2 = …
    rw [intervalIntegral.integral_div, intervalIntegral.integral_add (ii (by fun_prop)) (ii (by fun_prop)), i1, i1]
    --> ⊢ ((if ↑i - ↑j = 0 then π else 0) + if ↑i + ↑j = 0 then π else 0) / 2 = …
    split_ifs <;> first | omega | simp
  have bc (j) (hj : j ∈ range n) : |c j| ≤ 2 * C := by
    have h1 : ∫ t in (0 : ℝ)..π, f ((1 + cos t) / 2) * cos (j * t) = c j * if j = 0 then π else π / 2 := by
      simp only [ef, show ∀ x : ℝ, 2 * ((1 + x) / 2) - 1 = x from fun x => by ring, T_real_cos, sum_mul, mul_assoc, Int.cast_natCast]
      --> ⊢ ∫ (t : ℝ) in 0..π, ∑ x ∈ range n, c x * (cos (↑x * t) * cos (↑j * t)) = c j * if j = 0 then π else π / 2
      rw [intervalIntegral.integral_finsetSum fun i _ => ii (by fun_prop)]
      --> ⊢ ∑ i ∈ range n, ∫ (x : ℝ) in 0..π, c i * (cos (↑i * x) * cos (↑j * x)) = c j * if j = 0 then π else π / 2
      simp only [intervalIntegral.integral_const_mul, i2, mul_ite, mul_zero, sum_ite_eq', if_pos hj]
    have h2 := intervalIntegral.norm_integral_le_of_norm_le (μ := volume) (f := fun t => f ((1 + cos t) / 2) * cos (j * t))
      (g := fun t => |f ((1 + cos t) / 2)|) pi_pos.le
      (.of_forall fun t _ => by rw [norm_mul]; exact mul_le_of_le_one_right (abs_nonneg _) (abs_cos_le_one _)) (ii (by fun_prop))
    --> h2 : ‖∫ (t : ℝ) in 0..π, f ((1 + cos t) / 2) * cos (↑j * t)‖ ≤ ∫ (t : ℝ) in 0..π, |f ((1 + cos t) / 2)|
    rw [arcs, div_le_iff₀ pi_pos] at hC
    --> hC : ∫ (t : ℝ) in 0..π, |f ((1 + cos t) / 2)| ≤ C * π
    rw [h1, norm_mul, norm_eq_abs, norm_of_nonneg (by positivity)] at h2
    --> h2 : (|c j| * if j = 0 then π else π / 2) ≤ ∫ (t : ℝ) in 0..π, |f ((1 + cos t) / 2)|
    split_ifs at h2 <;> nlinarith [pi_pos, abs_nonneg (c j)]
  have C0 : 0 ≤ C := by linarith [bc 0 (mem_range.2 (by omega)), abs_nonneg (c 0)]
  refine ⟨fun y a b => ?_, fun f' D y a b => ?_⟩ <;> have hx : |2 * y - 1| ≤ 1 := abs_le.2 ⟨by linarith, by linarith⟩
  --> y : ℝ;  a : 0 ≤ y;  b : y ≤ 1;  hx : |2 * y - 1| ≤ 1  ⊢ |f y| ≤ 2 * ↑n * C
  · rw [ef]
    --> ⊢ |∑ j ∈ range n, c j * eval (2 * y - 1) (T ℝ ↑j)| ≤ 2 * ↑n * C
    refine (abs_sum_le_sum_abs _ _).trans ((sum_le_sum (g := fun _ => 2 * C * 1) fun j hj => ?_).trans_eq (by simp; /-> ⊢ ↑n * (2 * C) = 2 * ↑n * C -/ ring))
    --> j : ℕ;  hj : j ∈ range n  ⊢ |c j * eval (2 * y - 1) (T ℝ ↑j)| ≤ 2 * C * 1
    rw [abs_mul]; /-> ⊢ |c j| * |eval (2 * y - 1) (T ℝ ↑j)| ≤ 2 * C * 1 -/ exact mul_le_mul (bc j hj) (abs_eval_T_real_le_one _ hx) (abs_nonneg _) (by positivity)
  --> f' : ℝ → ℝ;  D : Der f f';  y : ℝ;  a : 0 ≤ y;  b : y ≤ 1;  hx : |2 * y - 1| ≤ 1
  --> ⊢ |f' y| ≤ 4 * ↑n ^ 3 * C
  · have := (D.2 y).unique ((HasDerivAt.fun_sum (u := range n) fun (j : ℕ) _ => (((T ℝ j).hasDerivAt _).comp y
      (((hasDerivAt_id' y).const_mul 2).sub_const 1)).const_mul (c j)).congr_of_eventuallyEq (.of_forall ef))
    --> this : f' y = ∑ i ∈ range n, c i * (eval (2 * y - 1) (derivative (T ℝ ↑i)) * (2 * 1))
    rw [this]
    --> ⊢ |∑ i ∈ range n, c i * (eval (2 * y - 1) (derivative (T ℝ ↑i)) * (2 * 1))| ≤ 4 * ↑n ^ 3 * C
    refine (abs_sum_le_sum_abs _ _).trans ((sum_le_sum (g := fun _ => 2 * C * (n ^ 2 * 2)) fun j hj => ?_).trans_eq (by simp; /-> ⊢ ↑n * (2 * C * (↑n ^ 2 * 2)) = 4 * ↑n ^ 3 * C -/ ring))
    --> j : ℕ;  hj : j ∈ range n
    --> ⊢ |c j * (eval (2 * y - 1) (derivative (T ℝ ↑j)) * (2 * 1))| ≤ 2 * C * (↑n ^ 2 * 2)
    have h := abs_iterate_derivative_T_real_le j 1 hx
    --> h : |eval (2 * y - 1) ((⇑derivative)^[1] (T ℝ ↑j))| ≤ eval 1 ((⇑derivative)^[1] (T ℝ ↑j))
    simp only [Function.iterate_one, derivative_T_eval_one, Int.cast_natCast] at h
    --> h : |eval (2 * y - 1) (derivative (T ℝ ↑j))| ≤ ↑j ^ 2
    have h := h.trans (show (j : ℝ) ^ 2 ≤ n ^ 2 by gcongr; /-> ⊢ j ≤ n -/ exact (mem_range.1 hj).le)
    --> h : |eval (2 * y - 1) (derivative (T ℝ ↑j))| ≤ ↑n ^ 2
    have := bc j hj
    --> this : |c j| ≤ 2 * C
    simp only [abs_mul, mul_one, abs_two]; /-> ⊢ |c j| * (|eval (2 * y - 1) (derivative (T ℝ ↑j))| * 2) ≤ 2 * C * (↑n ^ 2 * 2) -/ gcongr

/-- Horner's rule for `exp (x / S)` in fixed point, rounded down if `up = 0` and up if `up = 1`. -/
def taylor (S x up n : ℕ) : ℕ → ℕ
  | 0 => 2 * S * up
  | j + 1 => S + (x * taylor S x up n j / (S * (n - j)) + up)
def squares (S up a : ℕ) : ℕ → ℕ
  | 0 => a
  | j + 1 => squares S up a j ^ 2 / S + up
lemma div_up (a b : ℕ) : (a : ℝ) / b ≤ (a / b : ℕ) + 1 := by
  rw [← Nat.floor_div_eq_div (K := ℝ)]; exact (Nat.lt_floor_add_one _).le
lemma exp_between {S x : ℕ} (S0 : 0 < S) (hx : x ≤ S) {n : ℕ} (n0 : 0 < n) (s : ℕ) :
    squares S 0 (taylor S x 0 n n) s ≤ S * exp (x / S * 2 ^ s) ∧ S * exp (x / S * 2 ^ s) ≤ squares S 1 (taylor S x 1 n n) s := by
  have S1 : (0 : ℝ) < S := by positivity
  induction s with
  | succ s ih =>
    --> ih : ↑(squares S 0 (taylor S x 0 n n) s) ≤ ↑S * rexp (↑x / ↑S * 2 ^ s) ∧ ↑S * rexp (↑x / ↑S * 2 ^ s) ≤ ↑(squares S 1 (taylor S x 1 n n) s)
    --> ⊢ ↑(squares S 0 (taylor S x 0 n n) (s + 1)) ≤ ↑S * rexp (↑x / ↑S * 2 ^ (s + 1)) ∧ ↑S * rexp (↑x / ↑S * 2 ^ (s + 1)) ≤ ↑(squares S 1 (taylor S x 1 n n) (s + 1))
    have : S * exp (x / S * 2 ^ (s + 1)) = (S * exp (x / S * 2 ^ s)) ^ 2 / S := by
      rw [pow_succ, ← mul_assoc, mul_two, exp_add]; /-> ⊢ ↑S * (rexp (↑x / ↑S * 2 ^ s) * rexp (↑x / ↑S * 2 ^ s)) = (↑S * rexp (↑x / ↑S * 2 ^ s)) ^ 2 / ↑S -/ field_simp
    rw [this, squares, squares]; push_cast
    --> ⊢ ↑(squares S 0 (taylor S x 0 n n) s ^ 2 / S) + 0 ≤ (↑S * rexp (↑x / ↑S * 2 ^ s)) ^ 2 / ↑S ∧ (↑S * rexp (↑x / ↑S * 2 ^ s)) ^ 2 / ↑S ≤ ↑(squares S 1 (taylor S x 1 n n) s ^ 2 / S) + 1
    exact ⟨(add_zero _).trans_le (Nat.cast_div_le.trans (by push_cast; gcongr; exact ih.1)), le_trans (by push_cast; gcongr; exact ih.2) (div_up _ _)⟩
  | zero =>
    --> ⊢ ↑(squares S 0 (taylor S x 0 n n) 0) ≤ ↑S * rexp (↑x / ↑S * 2 ^ 0) ∧ ↑S * rexp (↑x / ↑S * 2 ^ 0) ≤ ↑(squares S 1 (taylor S x 1 n n) 0)
    obtain ⟨t, ht⟩ : ∃ t : ℝ, t = x / S := ⟨_, rfl⟩
    have t0 : 0 ≤ t := by rw [ht]; /-> ⊢ 0 ≤ ↑x / ↑S -/ positivity
    have : ∀ j m, m + j = n → ∃ r : ℝ, exp t = ∑ i ∈ range m, t ^ i / i.factorial + t ^ m / m.factorial * r ∧
        taylor S x 0 n j ≤ S * r ∧ S * r ≤ taylor S x 1 n j := by
      intro j; induction j with
      | zero =>
        --> ⊢ ∀ (m : ℕ), m + 0 = n → ∃ r, … ∧ ↑(taylor S x 0 n 0) ≤ ↑S * r ∧ ↑S * r ≤ ↑(taylor S x 1 n 0)
        rintro m (rfl : m = n)
        --> m : ℕ;  n0 : 0 < m  ⊢ ∃ r, … ∧ ↑(taylor S x 0 m 0) ≤ ↑S * r ∧ ↑S * r ≤ ↑(taylor S x 1 m 0)
        have a := sum_le_exp_of_nonneg t0 m
        --> a : ∑ i ∈ range m, t ^ i / ↑i.factorial ≤ rexp t
        have b := exp_bound' t0 (by rw [ht, div_le_one S1]; exact_mod_cast hx) n0
        --> b : rexp t ≤ ∑ m ∈ range m, t ^ m / ↑m.factorial + t ^ m * (↑m + 1) / (↑m.factorial * ↑m)
        rw [mul_div_mul_comm] at b
        --> b : rexp t ≤ ∑ m ∈ range m, t ^ m / ↑m.factorial + t ^ m / ↑m.factorial * ((↑m + 1) / ↑m)
        have c : ((m : ℝ) + 1) / m ≤ 2 := by rw [div_le_iff₀ (by positivity)]; norm_cast; /-> ⊢ m + 1 ≤ 2 * m -/ omega
        obtain ⟨r, hr, e⟩ := intermediate_value_Icc zero_le_two (f := fun r : ℝ => ∑ i ∈ range m, t ^ i / i.factorial + t ^ m / m.factorial * r)
          (by fun_prop) ⟨by simpa using a, b.trans (by gcongr)⟩
        --> r : ℝ;  hr : r ∈ Set.Icc 0 2
        --> e : (fun r => ∑ i ∈ range m, t ^ i / ↑i.factorial + t ^ m / ↑m.factorial * r) r = rexp t
        refine ⟨r, e.symm, ?_⟩
        --> ⊢ ↑(taylor S x 0 m 0) ≤ ↑S * r ∧ ↑S * r ≤ ↑(taylor S x 1 m 0)
        simp only [taylor]; push_cast; /-> ⊢ 2 * ↑S * 0 ≤ ↑S * r ∧ ↑S * r ≤ 2 * ↑S * 1 -/ constructor <;> nlinarith [hr.1, hr.2]
      | succ j ih =>
        --> j : ℕ
        --> ih : ∀ (m : ℕ), m + j = n → ∃ r, rexp t = ∑ i ∈ range m, t ^ i / ↑i.factorial + t ^ m / ↑m.factorial * r ∧ ↑(taylor S x 0 n j) ≤ ↑S * r ∧ ↑S * r ≤ ↑(taylor S x 1 n j)
        --> ⊢ ∀ (m : ℕ), m + (j + 1) = n → ∃ r, … ∧ ↑(taylor S x 0 n (j + 1)) ≤ ↑S * r ∧ ↑S * r ≤ ↑(taylor S x 1 n (j + 1))
        intro m h
        --> m : ℕ;  h : m + (j + 1) = n
        obtain ⟨r, e, a, b⟩ := ih (m + 1) (by omega)
        --> r : ℝ;  e : rexp t = ∑ i ∈ range (m + 1), t ^ i / ↑i.factorial + t ^ (m + 1) / ↑(m + 1).factorial * r
        --> a : ↑(taylor S x 0 n j) ≤ ↑S * r;  b : ↑S * r ≤ ↑(taylor S x 1 n j)
        refine ⟨1 + t * r / (m + 1), by rw [e, sum_range_succ, Nat.factorial_succ]; push_cast; field_simp; ring, ?_⟩
        --> ⊢ ↑(taylor S x 0 n (j + 1)) ≤ ↑S * (1 + t * r / (↑m + 1)) ∧ ↑S * (1 + t * r / (↑m + 1)) ≤ ↑(taylor S x 1 n (j + 1))
        rw [taylor, taylor, show n - j = m + 1 by omega, show S * (1 + t * r / (m + 1)) = S + x * (S * r) / (S * (m + 1)) by rw [ht]; /-> ⊢ ↑S * (1 + ↑x / ↑S * r / (↑m + 1)) = ↑S + ↑x * (↑S * r) / (↑S * (↑m + 1)) -/ field_simp]
        --> ⊢ ↑(S + (x * taylor S x 0 n j / (S * (m + 1)) + 0)) ≤ ↑S + ↑x * (↑S * r) / (↑S * (↑m + 1)) ∧ ↑S + ↑x * (↑S * r) / (↑S * (↑m + 1)) ≤ ↑(S + (x * taylor S x 1 n j / (S * (m + 1)) + 1))
        push_cast; simp only [add_le_add_iff_left, add_zero]
        --> ⊢ ↑(x * taylor S x 0 n j / (S * (m + 1))) ≤ ↑x * (↑S * r) / (↑S * (↑m + 1)) ∧ ↑x * (↑S * r) / (↑S * (↑m + 1)) ≤ ↑(x * taylor S x 1 n j / (S * (m + 1))) + 1
        exact ⟨Nat.cast_div_le.trans (by push_cast; gcongr), le_trans (by push_cast; gcongr) (div_up _ _)⟩
    obtain ⟨r, e, h⟩ := this n 0 (by omega)
    --> r : ℝ;  e : rexp t = ∑ i ∈ range 0, t ^ i / ↑i.factorial + t ^ 0 / ↑(Nat.factorial 0) * r
    --> h : ↑(taylor S x 0 n n) ≤ ↑S * r ∧ ↑S * r ≤ ↑(taylor S x 1 n n)
    simpa [squares, ← ht, e] using h

end Onsager
end

/-! ## Montgomery arithmetic, fast Fourier transforms and correlations -/
noncomputable section
namespace Onsager
open Finset Numerics

def vl (K : Type) [Field K] (x : ℕ) : K := x / 1073741824 ^ 2
structure Mod (K : Type) [Field K] (k p : ℕ) : Prop where
  hp : p = 1073741824 * k + 1
  zero : (p : K) = 0
variable {K : Type} [Field K] {k p : ℕ}
lemma vl_add (a b) : vl K (a + b) = vl K a + vl K b := by simp only [vl, Nat.cast_add, add_div]
lemma vl_zero : vl K 0 = 0 := by simp [vl]
lemma vl_smul (a b) : vl K (a * b) = a * vl K b := by simp only [vl, Nat.cast_mul, mul_div_assoc]
lemma vl_sum (n) (T : ℕ → ℕ) : vl K (∑ i ∈ range n, T i) = ∑ i ∈ range n, vl K (T i) := by simp only [vl, Nat.cast_sum, sum_div]
lemma split30 (x : ℕ) : (x : K) = 1073741824 * (x / 1073741824 : ℕ) + (x % 1073741824 : ℕ) := by
  exact_mod_cast congrArg (Nat.cast (R := K)) (Nat.div_add_mod x 1073741824).symm
def rd (x k : ℕ) : ℕ := x / 1073741824 + 1 + (1073741824 - x % 1073741824) * k
irreducible_def tot (n : ℕ) (T : ℕ → ℕ) (c k p : ℕ) : ℕ :=
  (mul (∑ i ∈ range n, T i / 1073741824) c k + ∑ i ∈ range n, T i % 1073741824) % p

namespace Mod
variable (H : Mod K k p)
include H
lemma rel : 1073741824 * (k : K) + 1 = 0 := by have := H.zero; rw [H.hp] at this; /-> this : ↑(1073741824 * k + 1) = 0 -/ exact_mod_cast this
lemma ne : (1073741824 : K) ≠ 0 := fun h => by have := H.rel; rw [h] at this; /-> this : 0 * ↑k + 1 = 0  ⊢ False -/ simp at this
lemma pos : 0 < p := by rw [H.hp]; /-> ⊢ 0 < 1073741824 * k + 1 -/ exact Nat.succ_pos _
lemma cast (x : ℕ) : (x : K) = vl K x * 1073741824 ^ 2 := (div_mul_cancel₀ _ (pow_ne_zero _ H.ne)).symm
lemma vmod (a) : vl K (a % p) = vl K a := by
  conv_rhs => rw [← Nat.div_add_mod a p, vl_add, vl_smul, H.zero, zero_mul, zero_add]
lemma vneg {a} (h : a < p) : vl K (p - a) = -vl K a := by simp [vl, Nat.cast_sub h.le, H.zero, neg_div]
lemma crd (x) : (rd x k : K) * 1073741824 = x := by
  rw [rd]; push_cast [Nat.cast_sub (Nat.mod_lt x (show 0 < 1073741824 by norm_num)).le]
  --> ⊢ (↑(x / 1073741824) + 1 + (1073741824 - ↑(x % 1073741824)) * ↑k) * 1073741824 = ↑x
  linear_combination (1073741824 - (x % 1073741824 : ℕ)) * H.rel - split30 (K := K) x
lemma vmont (a b) : vl K (mont a b k) = vl K a * vl K b := by
  have e : mont a b k = a / 1073741824 * (b / 1073741824) + rd (a / 1073741824 * (b % 1073741824) +
    a % 1073741824 * (b / 1073741824) + rd (a % 1073741824 * (b % 1073741824)) k) k := by simp only [mont, rd]
  have : (mont a b k : K) * 1073741824 * 1073741824 = a * b := by
    simp only [e, Nat.cast_add, add_mul, H.crd]
    --> ⊢ ↑(a / 1073741824 * (b / 1073741824)) * 1073741824 * 1073741824 + (↑(a / 1073741824 * (b % 1073741824)) * 1073741824 + ↑(a % 1073741824 * (b / 1073741824)) * 1073741824 + ↑(a % 1073741824 * (b % 1073741824))) = ↑a * ↑b
    rw [split30 a, split30 b]; push_cast; /-> ⊢ ↑(a / 1073741824) * ↑(b / 1073741824) * 1073741824 * 1073741824 + (↑(a / 1073741824) * ↑(b % 1073741824) * 1073741824 + ↑(a % 1073741824) * ↑(b / 1073741824) * 1073741824 + ↑(a % 1073741824) * ↑(b % 1073741824)) = (1073741824 * ↑(a / 1073741824) + ↑(a % 1073741824)) * (1073741824 * ↑(b / 1073741824) + ↑(b % 1073741824)) -/ ring
  simp only [vl]
  --> ⊢ ↑(mont a b k) / 1073741824 ^ 2 = ↑a / 1073741824 ^ 2 * (↑b / 1073741824 ^ 2)
  rw [div_mul_div_comm, ← this, mul_assoc, ← sq, mul_div_mul_right _ _ (pow_ne_zero _ H.ne)]
lemma vmul (a b) : vl K (mul a b k) = vl K a * vl K b := by rw [mul, ← H.hp, H.vmod, H.vmont]
lemma mul_lt (a b) : mul a b k < p := by rw [mul, ← H.hp]; /-> ⊢ mont a b k % p < p -/ exact Nat.mod_lt _ H.pos
lemma vnegmul (a b) : vl K (p - mul a b k) = -(vl K a * vl K b) := by rw [H.vneg (H.mul_lt _ _), H.vmul]
lemma cmul (a b) : (mul a b k : K) = vl K a * b := by rw [H.cast, H.vmul, H.cast b, mul_assoc]
lemma vpow (x a e) : vl K (power x a e k) = vl K x * vl K a ^ e := by
  induction e using Nat.strong_induction_on generalizing x a with | _ e ih => ?_
  --> ih : ∀ m < e, ∀ (x a : ℕ), vl K (power x a m k) = vl K x * vl K a ^ m
  rw [power]
  --> ⊢ vl K (if e = 0 then x else power (if e % 2 = 0 then x else mul x a k) (mul a a k) (e / 2) k) = vl K x * vl K a ^ e
  by_cases h : e = 0
  --> h : e = 0
  · simp [h]
  --> h : ¬e = 0
  rw [if_neg h, ih _ (by omega), H.vmul]
  --> ⊢ vl K (if e % 2 = 0 then x else mul x a k) * (vl K a * vl K a) ^ (e / 2) = vl K x * vl K a ^ e
  conv_rhs => rw [← Nat.div_add_mod e 2]
  --> ⊢ … = vl K x * vl K a ^ (2 * (e / 2) + e % 2)
  rcases Nat.mod_two_eq_zero_or_one e with h | h <;> simp only [h, H.vmul, if_true, one_ne_zero, if_false] <;> ring
lemma vword : vl K 1152921504606846976 = 1 := by rw [vl, div_eq_one_iff_eq (pow_ne_zero _ H.ne)]; /-> ⊢ ↑1152921504606846976 = 1073741824 ^ 2 -/ norm_num
lemma vnat {rr} (h : mul rr 1 k = 1152921504606846976 % p) (i) : vl K (mul i rr k) = i := by
  have := congrArg (vl K) h
  --> this : vl K (mul rr 1 k) = vl K (1152921504606846976 % p)
  rw [H.vmod, H.vword, H.vmul] at this
  --> this : vl K rr * vl K 1 = 1
  rw [H.vmul, ← mul_one i, vl_smul]; push_cast; /-> ⊢ ↑i * vl K 1 * vl K rr = ↑i * 1 -/ linear_combination i * this
lemma vtot {c} (h : vl K c = (1073741824 : ℕ)) (n T) : vl K (tot n T c k p) = ∑ i ∈ range n, vl K (T i) := by
  rw [tot_def, H.vmod, vl_add, H.vmul, h, mul_comm, ← vl_smul, ← vl_add, mul_sum, ← sum_add_distrib, vl_sum]
  --> ⊢ ∑ i ∈ range n, vl K (1073741824 * (T i / 1073741824) + T i % 1073741824) = ∑ i ∈ range n, vl K (T i)
  simp only [Nat.div_add_mod]
lemma vcommon {rr} (h : ∀ i, vl K (mul i rr k) = i) (n x) : vl K (common n x rr k) = vl K x * ∏ j ∈ range n, (lf j : K) := by
  have b (n j x) : vl K (commonBlock n j x rr k) = vl K x * ∏ i ∈ range n, (lf (j + i) : K) := by
    induction n generalizing x with
    --> ⊢ vl K (commonBlock 0 j x rr k) = vl K x * ∏ i ∈ range 0, ↑(lf (j + i))
    | zero => rw [commonBlock]; /-> ⊢ vl K (if 0 = 0 then x else commonBlock (0 - 1) j (if lf (j + (0 - 1)) = 1 then x else mul x (mul (lf (j + (0 - 1))) rr k) k) rr k) = … -/ simp
    | succ n ih =>
      --> ih : ∀ (x : ℕ), vl K (commonBlock n j x rr k) = vl K x * ∏ i ∈ range n, ↑(lf (j + i))
      --> ⊢ vl K (commonBlock (n + 1) j x rr k) = vl K x * ∏ i ∈ range (n + 1), ↑(lf (j + i))
      rw [commonBlock, if_neg (by omega), Nat.add_sub_cancel, ih, prod_range_succ]
      --> ⊢ vl K (if lf (j + n) = 1 then x else mul x (mul (lf (j + n)) rr k) k) * ∏ i ∈ range n, ↑(lf (j + i)) = vl K x * ((∏ x ∈ range n, ↑(lf (j + x))) * ↑(lf (j + n)))
      split_ifs with e
      --> e : lf (j + n) = 1
      --> ⊢ vl K x * ∏ i ∈ range n, ↑(lf (j + i)) = vl K x * ((∏ i ∈ range n, ↑(lf (j + i))) * ↑(lf (j + n)))
      · simp [e]
      --> e : ¬lf (j + n) = 1
      --> ⊢ vl K (mul x (mul (lf (j + n)) rr k) k) * ∏ i ∈ range n, ↑(lf (j + i)) = vl K x * ((∏ i ∈ range n, ↑(lf (j + i))) * ↑(lf (j + n)))
      · rw [H.vmul, h]; /-> ⊢ vl K x * ↑(lf (j + n)) * ∏ i ∈ range n, ↑(lf (j + i)) = … -/ ring
  induction n using Nat.strong_induction_on generalizing x with | _ n ih => ?_
  --> ih : ∀ m < n, ∀ (x : ℕ), vl K (common m x rr k) = vl K x * ∏ j ∈ range m, ↑(lf j)
  rw [common]; split_ifs with e
  --> e : n < 256  ⊢ vl K (commonBlock n 0 x rr k) = vl K x * ∏ j ∈ range n, ↑(lf j)
  · simp [b]
  --> e : ¬n < 256
  --> ⊢ vl K (common (n - 256) (commonBlock 256 (n - 256) x rr k) rr k) = vl K x * ∏ j ∈ range n, ↑(lf j)
  · rw [ih _ (by omega), b]
    --> ⊢ (vl K x * ∏ i ∈ range 256, ↑(lf (n - 256 + i))) * ∏ j ∈ range (n - 256), ↑(lf j) = vl K x * ∏ j ∈ range n, ↑(lf j)
    conv_rhs => rw [← Nat.sub_add_cancel (not_lt.1 e), prod_range_add]
    --> ⊢ … = vl K x * ((∏ x ∈ range (n - 256), ↑(lf x)) * ∏ x ∈ range 256, ↑(lf (n - 256 + x)))
    ring
lemma vhorner (hk : k < 1073741824) (w n : ℕ) : ∀ s t a b, s + 5 * n < 1099511627776 → t + 5 * n < 1099511627776 →
    vl K (horner n s t k w a b) * 1152921504606846976 ^ (5 * (n + 1)) =
    vl K a + ∑ j ∈ range (5 * (n + 1)), vl K (limb (s + j)) * 1152921504606846976 ^ j +
    vl K w * (vl K b + ∑ j ∈ range (5 * (n + 1)), vl K (limb (t + j)) * 1152921504606846976 ^ j) := by
  have r (x) : vl K (rd (rd x k) k) * 1152921504606846976 = vl K x := by
    simp only [vl]; rw [← H.crd x, ← H.crd (rd x k)]; /-> ⊢ ↑(rd (rd x k) k) / 1073741824 ^ 2 * 1152921504606846976 = ↑(rd (rd x k) k) * 1073741824 * 1073741824 / 1073741824 ^ 2 -/ ring
  obtain ⟨G, G0, G1⟩ : ∃ G : ℕ → ℕ → ℕ → ℕ, (∀ s a, G s a 0 = a) ∧ ∀ s a j, G s a (j + 1) = rd (rd (G s a j + limb (s + j)) k) k :=
    ⟨fun s a j => Nat.rec a (fun j x => rd (rd (x + limb (s + j)) k) k) j, fun _ _ => rfl, fun _ _ _ => rfl⟩
  have g (s a m) : vl K (G s a m) * 1152921504606846976 ^ m = vl K a + ∑ j ∈ range m, vl K (limb (s + j)) * 1152921504606846976 ^ j := by
    induction m with
    --> ⊢ vl K (G s a 0) * 1152921504606846976 ^ 0 = vl K a + ∑ j ∈ range 0, …
    | zero => simp [G0]
    --> ih : vl K (G s a m) * 1152921504606846976 ^ m = vl K a + ∑ j ∈ range m, vl K (limb (s + j)) * 1152921504606846976 ^ j
    --> ⊢ vl K (G s a (m + 1)) * 1152921504606846976 ^ (m + 1) = vl K a + ∑ j ∈ range (m + 1), …
    | succ m ih => rw [G1, pow_succ', ← mul_assoc, r, vl_add, add_mul, ih, sum_range_succ, add_assoc]
  have e (n s t a b) (hs : s < 1099511627776) (ht : t < 1099511627776) : horner n s t k w a b =
      if n = 0 then G s a 5 + mul (G t b 5) w k else horner (n - 1) (s + 5) (t + 5) k w (G s a 5) (G t b 5) := by
    have d (x : ℕ) : x / 1073741824 + 1 + (1073741824 - x % 1073741824) * k = rd x k := rfl
    rw [horner]
    simp only [Nat.mod_eq_of_lt hs, Nat.mod_eq_of_lt ht, Nat.mod_eq_of_lt hk, d, G1, G0]
  generalize (1152921504606846976 : K) = X at g ⊢
  --> X : K
  --> g : ∀ (s a m : ℕ), vl K (G s a m) * X ^ m = vl K a + ∑ j ∈ range m, vl K (limb (s + j)) * X ^ j
  --> ⊢ ∀ (s t a b : ℕ), s + 5 * n < 1099511627776 → t + 5 * n < 1099511627776 → vl K (horner n s t k w a b) * X ^ (5 * (n + 1)) = vl K a + ∑ j ∈ range (5 * (n + 1)), vl K (limb (s + j)) * X ^ j + vl K w * (vl K b + ∑ j ∈ range (5 * (n + 1)), vl K (limb (t + j)) * X ^ j)
  induction n with
  | zero =>
    --> ⊢ ∀ (s t a b : ℕ), s + 5 * 0 < 1099511627776 → t + 5 * 0 < 1099511627776 → vl K (horner 0 s t k w a b) * X ^ (5 * (0 + 1)) = vl K a + ∑ j ∈ range (5 * (0 + 1)), vl K (limb (s + j)) * X ^ j + vl K w * (vl K b + ∑ j ∈ range (5 * (0 + 1)), vl K (limb (t + j)) * X ^ j)
    intro s t a b hs ht
    --> s t a b : ℕ;  hs : s + 5 * 0 < 1099511627776;  ht : t + 5 * 0 < 1099511627776
    rw [e _ s t _ _ hs ht, if_pos rfl, vl_add, H.vmul, ← g, ← g]; /-> ⊢ (vl K (G s a 5) + vl K (G t b 5) * vl K w) * X ^ (5 * (0 + 1)) = vl K (G s a (5 * (0 + 1))) * X ^ (5 * (0 + 1)) + vl K w * (vl K (G t b (5 * (0 + 1))) * X ^ (5 * (0 + 1))) -/ ring
  | succ n ih =>
    --> ih : ∀ (s t a b : ℕ), s + 5 * n < 1099511627776 → t + 5 * n < 1099511627776 → vl K (horner n s t k w a b) * X ^ (5 * (n + 1)) = vl K a + ∑ j ∈ range (5 * (n + 1)), vl K (limb (s + j)) * X ^ j + vl K w * (vl K b + ∑ j ∈ range (5 * (n + 1)), vl K (limb (t + j)) * X ^ j)
    --> ⊢ ∀ (s t a b : ℕ), s + 5 * (n + 1) < 1099511627776 → t + 5 * (n + 1) < 1099511627776 → vl K (horner (n + 1) s t k w a b) * X ^ (5 * (n + 1 + 1)) = vl K a + ∑ j ∈ range (5 * (n + 1 + 1)), vl K (limb (s + j)) * X ^ j + vl K w * (vl K b + ∑ j ∈ range (5 * (n + 1 + 1)), vl K (limb (t + j)) * X ^ j)
    intro s t a b hs ht
    --> s t a b : ℕ;  hs : s + 5 * (n + 1) < 1099511627776;  ht : t + 5 * (n + 1) < 1099511627776
    rw [e _ _ _ _ _ (by omega) (by omega), if_neg (by omega), Nat.add_sub_cancel, Nat.mul_succ 5 (n + 1), pow_add, ← mul_assoc,
      ih _ _ _ _ (by omega) (by omega), add_comm (5 * (n + 1)), sum_range_add _ 5, sum_range_add _ 5]
    simp only [pow_add, mul_left_comm _ (X ^ 5), ← mul_sum, ← add_assoc]
    linear_combination g s a 5 + vl K w * g t b 5
end Mod

irreducible_def rowZ (n : ℕ) : ℤ := ∑ j ∈ range (10 * blocks n + 10), (limb (n * width + j) : ℤ) * 1152921504606846976 ^ j -
  minus n * 1152921504606846976 ^ (10 * blocks n + 10)
lemma Mod.vrow (H : Mod K k p) (hk : k < 1073741824) {rr w : ℕ} (h : ∀ i, vl K (mul i rr k) = i) {i : ℕ}
    (hi : i * width + 10 * blocks i + 10 < 1099511627776) (hw : vl K w = 2 ^ (300 * (blocks i + 1))) :
    vl K (mul (mont (horner (blocks i) (i * width) (i * width + 5 * (blocks i + 1)) k w 0 0 + (p - mul (minus i) w k)) w k) rr k) = rowZ i := by
  have e := H.vhorner hk w (blocks i) (i * width) (i * width + 5 * (blocks i + 1)) 0 0 (by omega) (by omega)
  --> e : vl K (horner (blocks i) (i * width) (i * width + 5 * (blocks i + 1)) k w 0 0) * 1152921504606846976 ^ (5 * (blocks i + 1)) = vl K 0 + ∑ j ∈ range (5 * (blocks i + 1)), vl K (limb (i * width + j)) * 1152921504606846976 ^ j + vl K w * (vl K 0 + ∑ j ∈ range (5 * (blocks i + 1)), vl K (limb (i * width + 5 * (blocks i + 1) + j)) * 1152921504606846976 ^ j)
  rw [show 300 * (blocks i + 1) = 60 * (5 * (blocks i + 1)) by ring, pow_mul, show (2 : K) ^ 60 = 1152921504606846976 by norm_num] at hw
  --> hw : vl K w = 1152921504606846976 ^ (5 * (blocks i + 1))
  rw [rowZ_def, show 10 * blocks i + 10 = 5 * (blocks i + 1) + 5 * (blocks i + 1) by ring, sum_range_add]
  --> ⊢ … = ↑(∑ x ∈ range (5 * (blocks i + 1)), ↑(limb (i * width + x)) * 1152921504606846976 ^ x + ∑ x ∈ range (5 * (blocks i + 1)), ↑(limb (i * width + (5 * (blocks i + 1) + x))) * 1152921504606846976 ^ (5 * (blocks i + 1) + x) - ↑(minus i) * 1152921504606846976 ^ (5 * (blocks i + 1) + 5 * (blocks i + 1)))
  push_cast
  generalize (1152921504606846976 : K) = X at *
  --> X : K;  hw : vl K w = X ^ (5 * (blocks i + 1))
  --> e : … * X ^ (5 * (blocks i + 1)) = vl K 0 + ∑ j ∈ range (5 * (blocks i + 1)), vl K (limb (i * width + j)) * X ^ j + vl K w * (vl K 0 + ∑ j ∈ range (5 * (blocks i + 1)), … * X ^ j)
  --> ⊢ … = ∑ x ∈ range (5 * (blocks i + 1)), ↑(limb (i * width + x)) * X ^ x + ∑ x ∈ range (5 * (blocks i + 1)), … * X ^ (5 * (blocks i + 1) + x) - ↑(minus i) * X ^ …
  generalize 5 * (blocks i + 1) = m at *
  --> m : ℕ;  hw : vl K w = X ^ m
  --> e : vl K (horner (blocks i) (i * width) (i * width + m) k w 0 0) * X ^ m = vl K 0 + ∑ j ∈ range m, vl K (limb (i * width + j)) * X ^ j + vl K w * (vl K 0 + ∑ j ∈ range m, vl K (limb (i * width + m + j)) * X ^ j)
  --> ⊢ vl K (mul (mont (horner (blocks i) (i * width) (i * width + m) k w 0 0 + (p - mul (minus i) w k)) w k) rr k) = ∑ x ∈ range m, ↑(limb (i * width + x)) * X ^ x + ∑ x ∈ range m, ↑(limb (i * width + (m + x))) * X ^ (m + x) - ↑(minus i) * X ^ (m + m)
  simp only [← h, H.vmul, H.vmont, vl_add, H.vnegmul, vl_zero, hw, pow_add, mul_right_comm _ (vl K rr), ← sum_mul, ← add_assoc] at e ⊢
  --> e : … = 0 + … + X ^ m * (0 + …)
  --> ⊢ (vl K (horner (blocks i) (i * width) (i * width + m) k w 0 0) + -(vl K (minus i) * X ^ m)) * X ^ m * vl K rr = (∑ i_1 ∈ range m, vl K (limb (i * width + i_1)) * X ^ i_1) * vl K rr + (∑ i_1 ∈ range m, vl K (limb (i * width + m + i_1)) * (X ^ m * X ^ i_1)) * vl K rr - vl K (minus i) * (X ^ m * X ^ m) * vl K rr
  simp only [mul_left_comm (vl K (limb _)) (X ^ m), ← mul_sum]
  --> ⊢ … = … + (X ^ m * ∑ i_1 ∈ range m, vl K (limb (i * width + m + i_1)) * X ^ i_1) * vl K rr - …
  linear_combination vl K rr * e

structure Roots (k p M : ℕ) (z : K) (tw : ℕ → ℕ) (quarter third : ℕ) : Prop where
  H : Mod K k p
  prim : IsPrimitiveRoot z M
  pos : 0 < M
  vtw : ∀ e, vl K (tw e) = z ^ e
  hq : quarter = tw (M / 4)
  ht : third = tw (M / 3)
structure Stage (p : ℕ) (z : K) (s n : ℕ) (a : ℕ → ℕ) (L m : ℕ) (A : ℕ → ℕ) : Prop where
  lt : ∀ i, A i < p
  eq : ∀ i < L * m, vl K (A i) = ∑ t ∈ range n, if t % m = i % m then vl K (a t) * z ^ (s * (i / m * t)) else 0
structure Dft (ζ : K) (L n : ℕ) (a A : ℕ → ℕ) : Prop where
  prim : IsPrimitiveRoot ζ L
  le : n ≤ L
  eq : ∀ i < L, vl K (A i) = ∑ t ∈ range n, vl K (a t) * (ζ ^ i) ^ t

namespace Roots
variable {M quarter third : ℕ} {z : K} {tw : ℕ → ℕ} (R : Roots k p M z tw quarter third) {s n L m mr L' Lm sL : ℕ} {a A B : ℕ → ℕ}
include R
lemma first (h : n ≤ m) (lt : ∀ i, A i < p)
    (e : ∀ i < L * m, vl K (A i) = if i % m < n then vl K (a (i % m)) * z ^ (s * (i / m * (i % m))) else 0) : Stage p z s n a L m A :=
  ⟨lt, fun i hi => by
    --> ⊢ vl K (A i) = ∑ t ∈ range n, if t % m = i % m then vl K (a t) * z ^ (s * (i / m * t)) else 0
    rw [sum_congr rfl fun t ht => by rw [Nat.mod_eq_of_lt ((mem_range.1 ht).trans_le h)], sum_ite_eq', e i hi]; /-> ⊢ (if i % m < n then vl K (a (i % m)) * z ^ (s * (i / m * (i % m))) else 0) = if i % m ∈ range n then vl K (a (i % m)) * z ^ (s * (i / m * (i % m))) else 0 -/ simp⟩
lemma start (h : n ≤ m) (e : ∀ i, A i = if i % m < n then mul (a (i % m)) (tw (s * (i / m * (i % m)))) k else 0) : Stage p z s n a L m A :=
  R.first h (fun i => by rw [e]; split_ifs; /-> h✝ : i % m < n  ⊢ mul (a (i % m)) (tw (s * (i / m * (i % m)))) k < p -/ exacts [R.H.mul_lt _ _, R.H.pos])
    fun i _ => by rw [e, apply_ite (vl K), R.H.vmul, R.vtw, vl_zero]
lemma copy (h : n ≤ m) (e : ∀ i, A i = if i < n then a i % p else 0) : Stage p z s n a 1 m A :=
  R.first h (fun i => by rw [e]; split_ifs; exacts [Nat.mod_lt _ R.H.pos, R.H.pos]) fun i hi => by
    --> ⊢ vl K (A i) = if i % m < n then vl K (a (i % m)) * z ^ (s * (i / m * (i % m))) else 0
    rw [one_mul] at hi
    --> hi : i < m
    simp [e, apply_ite (vl K), R.H.vmod, vl_zero, Nat.mod_eq_of_lt hi, Nat.div_eq_of_lt hi]
lemma step {r : ℕ} (S : Stage p z s n a L (m * r) A) (hM : M = s * L * m * r) (lt : ∀ i, B i < p)
    (e : ∀ i, i / (L * m) < r → vl K (B i) = z ^ (s * L * (i / (L * m)) * (i % m)) *
      ∑ c ∈ range r, (z ^ (s * L * m)) ^ (i / (L * m) * c) * vl K (A (i / m % L * (m * r) + i % m + c * m))) :
    Stage p z s n a (L * r) m B := by
  have := R.pos
  --> this : 0 < M
  obtain ⟨⟨⟨-, L0⟩, m0⟩, r0⟩ : ((0 < s ∧ 0 < L) ∧ 0 < m) ∧ 0 < r := by simpa [hM] using this
  refine ⟨lt, fun i hi => ?_⟩
  --> i : ℕ;  hi : i < L * r * m
  --> ⊢ vl K (B i) = ∑ t ∈ range n, if t % m = i % m then vl K (a t) * z ^ (s * (i / m * t)) else 0
  rw [e i (Nat.div_lt_of_lt_mul (by linarith)), mul_comm L m, ← Nat.div_div_eq_div_mul]
  --> ⊢ z ^ (s * L * (i / m / L) * (i % m)) * ∑ c ∈ range r, (z ^ (s * L * m)) ^ (i / m / L * c) * vl K (A (i / m % L * (m * r) + i % m + c * m)) = …
  conv_rhs => rw [← Nat.div_add_mod (i / m) L]
  --> ⊢ … = ∑ t ∈ range n, if t % m = i % m then vl K (a t) * z ^ (s * ((L * (i / m / L) + i / m % L) * t)) else 0
  have hb := Nat.mod_lt (i / m) L0
  --> hb : i / m % L < L
  have hj := Nat.mod_lt i m0
  --> hj : i % m < m
  generalize i / m % L = b at *
  --> b : ℕ;  hb : b < L
  --> ⊢ z ^ (s * L * (i / m / L) * (i % m)) * ∑ c ∈ range r, (z ^ (s * L * m)) ^ (i / m / L * c) * vl K (A (b * (m * r) + i % m + c * m)) = ∑ t ∈ range n, if t % m = i % m then vl K (a t) * z ^ (s * ((L * (i / m / L) + b) * t)) else 0
  generalize i / m / L = d
  --> d : ℕ
  --> ⊢ z ^ (s * L * d * (i % m)) * ∑ c ∈ range r, (z ^ (s * L * m)) ^ (d * c) * … = ∑ t ∈ range n, if t % m = i % m then vl K (a t) * z ^ (s * ((L * d + b) * t)) else 0
  generalize i % m = j at *
  --> j : ℕ;  hj : j < m
  --> ⊢ z ^ (s * L * d * j) * ∑ c ∈ range r, (z ^ (s * L * m)) ^ (d * c) * vl K (A (b * (m * r) + j + c * m)) = ∑ t ∈ range n, if t % m = j then … else 0
  have h1 (c) (hc : c ∈ range r) : vl K (A (b * (m * r) + j + c * m)) =
      ∑ t ∈ range n, if t % (m * r) = j + c * m then vl K (a t) * z ^ (s * (b * t)) else 0 := by
    have : j + c * m < m * r := by have := mem_range.1 hc; /-> this : c < r -/ nlinarith
    obtain ⟨x, y⟩ := (Nat.div_mod_unique (a := b * (m * r) + j + c * m) (d := b) (Nat.mul_pos m0 r0)).2 ⟨by ring, this⟩
    --> x : (b * (m * r) + j + c * m) / (m * r) = b;  y : (b * (m * r) + j + c * m) % (m * r) = j + c * m
    rw [S.eq _ (by nlinarith [Nat.mul_le_mul_right (m * r) hb]), x, y]
  rw [sum_congr rfl fun c hc => by rw [h1 c hc, mul_sum], sum_comm, mul_sum]
  --> ⊢ (∑ i ∈ range n, z ^ (s * L * d * j) * ∑ x ∈ range r, (z ^ (s * L * m)) ^ (d * x) * if i % (m * r) = j + x * m then vl K (a i) * z ^ (s * (b * i)) else 0) = …
  refine sum_congr rfl fun t _ => ?_
  --> t : ℕ;  x✝ : t ∈ range n
  --> ⊢ (z ^ (s * L * d * j) * ∑ x ∈ range r, (z ^ (s * L * m)) ^ (d * x) * if t % (m * r) = j + x * m then vl K (a t) * z ^ (s * (b * t)) else 0) = …
  have h2 (c) : t % (m * r) = j + c * m ↔ t / m % r = c ∧ t % m = j := by
    rw [← Nat.mod_mul_right_div_self, ← Nat.mod_mul_right_mod t m r, Nat.div_mod_unique m0, mul_comm c]
    --> ⊢ t % (m * r) = j + m * c ↔ j + m * c = t % (m * r) ∧ j < m
    simp [hj, eq_comm]
  simp only [h2, ite_and, mul_ite, mul_zero, sum_ite_eq, mem_range, Nat.mod_lt _ r0, if_true]
  --> ⊢ (if t % m = j then z ^ (s * L * d * j) * ((z ^ (s * L * m)) ^ (d * (t / m % r)) * (vl K (a t) * z ^ (s * (b * t)))) else 0) = …
  split_ifs with h
  swap; /-> h : ¬t % m = j  ⊢ 0 = 0 -/ rfl
  --> h : t % m = j
  --> ⊢ z ^ (s * L * d * j) * ((z ^ (s * L * m)) ^ (d * (t / m % r)) * (vl K (a t) * z ^ (s * (b * t)))) = vl K (a t) * z ^ (s * ((L * d + b) * t))
  have h3 : t = j + m * (t / m % r + r * (t / m / r)) := by rw [Nat.mod_add_div, ← h, Nat.mod_add_div]
  generalize t / m % r = c at *
  --> c : ℕ;  h2 : ∀ (c_1 : ℕ), t % (m * r) = j + c_1 * m ↔ c = c_1 ∧ t % m = j
  --> h3 : t = j + m * (c + r * (t / m / r))
  --> ⊢ z ^ (s * L * d * j) * ((z ^ (s * L * m)) ^ (d * c) * (vl K (a t) * z ^ (s * (b * t)))) = …
  generalize t / m / r = q at *
  --> q : ℕ;  h3 : t = j + m * (c + r * q)
  have : (z ^ M) ^ (d * q) = 1 := by rw [R.prim.pow_eq_one, one_pow]
  refine (mul_one _).symm.trans ?_
  --> ⊢ z ^ (s * L * d * j) * ((z ^ (s * L * m)) ^ (d * c) * (vl K (a t) * z ^ (s * (b * t)))) * 1 = vl K (a t) * z ^ (s * ((L * d + b) * t))
  rw [← this, hM, h3]; /-> ⊢ z ^ (s * L * d * j) * ((z ^ (s * L * m)) ^ (d * c) * (vl K (a (j + m * (c + r * q))) * z ^ (s * (b * (j + m * (c + r * q)))))) * (z ^ (s * L * m * r)) ^ (d * q) = vl K (a (j + m * (c + r * q))) * z ^ (s * ((L * d + b) * (j + m * (c + r * q)))) -/ ring
lemma half {x : ℕ} (h : M = x * 2) : z ^ x = -1 := (R.prim.pow R.pos h).eq_neg_one_of_two_right
lemma radix2 (S : Stage p z s n a L mr A) (h : mr = m * 2 ∧ L' = L * 2 ∧ Lm = L * m ∧ sL = s * L ∧ M = s * L * m * 2)
    (e : ∀ i, B i = (let j := i / m % L * mr + i % m; let d := i / Lm; let x0 := A (j + 0 * m); let x1 := A (j + 1 * m)
      (if d = 0 then x0 + x1 else mont (x0 + (p - x1)) (tw (sL * d * (i % m))) k) % p)) : Stage p z s n a L' m B := by
  obtain ⟨rfl, rfl, rfl, rfl, hM⟩ := h
  --> S : Stage p z s n a L (m * 2) A;  hM : M = s * L * m * 2
  --> e : ∀ (i : ℕ), B i = let j := i / m % L * (m * 2) + i % m; let d := i / (L * m); let x0 := A (j + 0 * m); let x1 := A (j + 1 * m); (if d = 0 then x0 + x1 else mont (x0 + (p - x1)) (tw (s * L * d * (i % m))) k) % p
  --> ⊢ Stage p z s n a (L * 2) m B
  refine R.step S hM (fun i => by rw [e]; exact Nat.mod_lt _ R.H.pos) fun i hi => ?_
  --> i : ℕ;  hi : i / (L * m) < 2
  --> ⊢ vl K (B i) = z ^ (s * L * (i / (L * m)) * (i % m)) * ∑ c ∈ range 2, (z ^ (s * L * m)) ^ (i / (L * m) * c) * vl K (A (i / m % L * (m * 2) + i % m + c * m))
  simp only [e, R.half hM]
  --> ⊢ vl K ((if i / (L * m) = 0 then A (i / m % L * (m * 2) + i % m + 0 * m) + A (i / m % L * (m * 2) + i % m + 1 * m) else mont (A (i / m % L * (m * 2) + i % m + 0 * m) + (p - A (i / m % L * (m * 2) + i % m + 1 * m))) (tw (s * L * (i / (L * m)) * (i % m))) k) % p) = … * ∑ x ∈ range 2, (-1) ^ (i / (L * m) * x) * vl K (A (i / m % L * (m * 2) + i % m + x * m))
  generalize i / (L * m) = d at *
  --> d : ℕ;  hi : d < 2
  --> ⊢ vl K ((if d = 0 then … else mont … (tw (s * L * d * (i % m))) k) % p) = z ^ (s * L * d * (i % m)) * ∑ x ∈ range 2, (-1) ^ (d * x) * …
  interval_cases d <;> simp [R.H.vmod, R.H.vmont, vl_add, R.H.vneg (S.lt _), R.vtw, sum_range_succ]
  --> hi : 1 < 2
  --> ⊢ (vl K (A (i / m % L * (m * 2) + i % m)) + -vl K (A (i / m % L * (m * 2) + i % m + m))) * z ^ (s * L * (i % m)) = z ^ (s * L * (i % m)) * (vl K (A (i / m % L * (m * 2) + i % m)) + -vl K (A (i / m % L * (m * 2) + i % m + m)))
  ring
lemma radix4 (S : Stage p z s n a L mr A) (h : mr = m * 4 ∧ L' = L * 4 ∧ Lm = L * m ∧ sL = s * L ∧ M = s * L * m * 4)
    (e : ∀ i, B i = (let j := i / m % L * mr + i % m; let d := i / Lm; let x0 := A (j + 0 * m); let x1 := A (j + 1 * m)
      let x2 := A (j + 2 * m); let x3 := A (j + 3 * m)
      (if d = 0 then x0 + x1 + x2 + x3 else mont (if d = 2 then x0 + x2 + (p - x1) + (p - x3) else
        x0 + (p - x2) + mont (if d = 1 then x1 + (p - x3) else x3 + (p - x1)) quarter k) (tw (sL * d * (i % m))) k) % p)) :
    Stage p z s n a L' m B := by
  obtain ⟨rfl, rfl, rfl, rfl, hM⟩ := h
  --> S : Stage p z s n a L (m * 4) A;  hM : M = s * L * m * 4
  --> e : ∀ (i : ℕ), B i = let j := i / m % L * (m * 4) + i % m; let d := i / (L * m); let x0 := A (j + 0 * m); let x1 := A (j + 1 * m); let x2 := A (j + 2 * m); let x3 := A (j + 3 * m); (if d = 0 then x0 + x1 + x2 + x3 else mont … (tw (s * L * d * (i % m))) k) % p
  --> ⊢ Stage p z s n a (L * 4) m B
  refine R.step S hM (fun i => by rw [e]; exact Nat.mod_lt _ R.H.pos) fun i hi => ?_
  --> i : ℕ;  hi : i / (L * m) < 4
  --> ⊢ vl K (B i) = z ^ (s * L * (i / (L * m)) * (i % m)) * ∑ c ∈ range 4, (z ^ (s * L * m)) ^ (i / (L * m) * c) * vl K (A (i / m % L * (m * 4) + i % m + c * m))
  have h1 : vl K quarter = z ^ (s * L * m) := by rw [R.hq, R.vtw, hM, Nat.mul_div_cancel _ (by norm_num)]
  have h2 : (z ^ (s * L * m)) ^ 2 = -1 := by rw [← pow_mul]; /-> ⊢ z ^ (s * L * m * 2) = -1 -/ exact R.half (by rw [hM]; /-> ⊢ s * L * m * 4 = s * L * m * 2 * 2 -/ ring)
  simp only [e]
  generalize i / (L * m) = d at *
  --> d : ℕ;  hi : d < 4  ⊢ (long)
  generalize z ^ (s * L * m) = w at *
  --> w : K;  h1 : vl K quarter = w;  h2 : w ^ 2 = -1  ⊢ (long)
  have h3 (j) : w ^ (j + 2) = -w ^ j := by rw [pow_add, h2]; /-> ⊢ w ^ j * -1 = -w ^ j -/ ring
  interval_cases d <;> simp [R.H.vmod, R.H.vmont, vl_add, R.H.vneg (S.lt _), R.vtw, sum_range_succ, h1, h3] <;> ring
lemma radix3 (S : Stage p z s n a L mr A) (h : mr = m * 3 ∧ L' = L * 3 ∧ Lm = L * m ∧ sL = s * L ∧ M = s * L * m * 3 ∧ m = 1)
    (e : ∀ i, B i = (let j := i / m % L * mr + i % m; let d := i / Lm; let x0 := A (j + 0 * m); let x1 := A (j + 1 * m)
      let x2 := A (j + 2 * m)
      (if d = 0 then x0 + x1 + x2 else if d = 1 then x0 + (p - x2) + mont (x1 + (p - x2)) third k else
        x0 + (p - x1) + mont (x2 + (p - x1)) third k) % p)) : Stage p z s n a L' m B := by
  obtain ⟨rfl, rfl, rfl, rfl, hM, rfl⟩ := h
  --> S : Stage p z s n a L (1 * 3) A
  --> e : ∀ (i : ℕ), B i = let j := i / 1 % L * (1 * 3) + i % 1; let d := i / (L * 1); let x0 := A (j + 0 * 1); let x1 := A (j + 1 * 1); let x2 := A (j + 2 * 1); …
  --> hM : M = s * L * 1 * 3  ⊢ Stage p z s n a (L * 3) 1 B
  refine R.step S hM (fun i => by rw [e]; exact Nat.mod_lt _ R.H.pos) fun i hi => ?_
  --> i : ℕ;  hi : i / (L * 1) < 3
  --> ⊢ vl K (B i) = z ^ (s * L * (i / (L * 1)) * (i % 1)) * ∑ c ∈ range 3, (z ^ (s * L * 1)) ^ (i / (L * 1) * c) * vl K (A (i / 1 % L * (1 * 3) + i % 1 + c * 1))
  have h1 : vl K third = z ^ (s * L * 1) := by rw [R.ht, R.vtw, hM, Nat.mul_div_cancel _ (by norm_num)]
  have h2 := (R.prim.pow R.pos hM).geom_sum_eq_zero (by norm_num)
  --> h2 : ∑ i ∈ range 3, (z ^ (s * L * 1)) ^ i = 0
  simp only [e, sum_range_succ, sum_range_zero] at h2 ⊢
  --> h2 : 0 + (z ^ (s * L * 1)) ^ 0 + (z ^ (s * L * 1)) ^ 1 + (z ^ (s * L * 1)) ^ 2 = 0  ⊢ (long)
  generalize i / (L * 1) = d at *
  --> d : ℕ;  hi : d < 3  ⊢ (long)
  generalize z ^ (s * L * 1) = w at *
  --> w : K;  h1 : vl K third = w;  h2 : 0 + w ^ 0 + w ^ 1 + w ^ 2 = 0  ⊢ (long)
  have h3 (j) : w ^ (j + 2) = -w ^ j - w ^ (j + 1) := by linear_combination w ^ j * h2
  interval_cases d <;> simp [R.H.vmod, R.H.vmont, vl_add, R.H.vneg (S.lt _), h1, h3, Nat.mod_one] <;> ring
lemma done (S : Stage p z s n a L 1 A) {size : ℕ} (h : size = L ∧ n ≤ L ∧ M = s * L) : Dft (z ^ s) size n a A := by
  obtain ⟨rfl, h, hM⟩ := h
  --> S : Stage p z s n a size 1 A;  h : n ≤ size;  hM : M = s * size
  exact ⟨R.prim.pow R.pos hM, h, fun i hi => by simp [S.eq i (by omega), Nat.mod_one, pow_mul]⟩
end Roots

variable {ζ : K} {L la lb : ℕ} {a b A B C : ℕ → ℕ}
lemma Dft.congr (D : Dft ζ L la a A) (h : ∀ i, a i = b i) : Dft ζ L la b A := funext h ▸ D
lemma tot_of {s n c : ℕ} (T : ℕ → ℕ) (hs : s = (mul (∑ i ∈ range n, T i / 1073741824) c k + ∑ i ∈ range n, T i % 1073741824) % p)
    (h : ∀ i, T i = b i) : s = tot n b c k p := by rw [← funext h, tot_def, hs]
lemma Dft.invert (D : Dft ζ L lb b B) {e : ℕ} (he : e < L) :
    ∑ i ∈ range L, (ζ ^ i) ^ e * vl K (B ((L - i) % L)) = L * if e < lb then vl K (b e) else 0 := by
  have z0 := D.prim.ne_zero (by omega)
  --> z0 : ζ ≠ 0
  have h (i) (hi : i ∈ range L) : (ζ ^ i) ^ e * vl K (B ((L - i) % L)) = ∑ t ∈ range lb, vl K (b t) * (ζ ^ e / ζ ^ t) ^ i := by
    rw [D.eq _ (Nat.mod_lt _ (by omega)), ← pow_eq_pow_mod _ D.prim.pow_eq_one, pow_sub₀ _ z0 (mem_range.1 hi).le, D.prim.pow_eq_one, mul_sum]
    --> ⊢ ∑ i_1 ∈ range lb, (ζ ^ i) ^ e * (vl K (b i_1) * (1 * (ζ ^ i)⁻¹) ^ i_1) = …
    exact sum_congr rfl fun t _ => by ring
  rw [sum_congr rfl h, sum_comm, sum_congr rfl (g := fun t => if e = t then L * vl K (b t) else 0)]
  --> ⊢ (∑ t ∈ range lb, if e = t then ↑L * vl K (b t) else 0) = ↑L * if e < lb then vl K (b e) else 0
  · simp
  --> ⊢ ∀ x ∈ range lb, ∑ x_1 ∈ range L, vl K (b x) * (ζ ^ e / ζ ^ x) ^ x_1 = if e = x then ↑L * vl K (b x) else 0
  intro t ht
  --> t : ℕ;  ht : t ∈ range lb
  --> ⊢ ∑ x ∈ range L, vl K (b t) * (ζ ^ e / ζ ^ t) ^ x = if e = t then ↑L * vl K (b t) else 0
  split_ifs with h
  --> h : e = t  ⊢ ∑ x ∈ range L, vl K (b t) * (ζ ^ e / ζ ^ t) ^ x = ↑L * vl K (b t)
  · simp [h, z0]
  --> h : ¬e = t  ⊢ ∑ x ∈ range L, vl K (b t) * (ζ ^ e / ζ ^ t) ^ x = 0
  · rw [← mul_sum, geom_sum_eq, div_pow, pow_right_comm, pow_right_comm ζ t, D.prim.pow_eq_one]
    --> ⊢ vl K (b t) * ((1 ^ e / 1 ^ t - 1) / (ζ ^ e / ζ ^ t - 1)) = 0
    · simp
    --> ⊢ ζ ^ e / ζ ^ t ≠ 1
    · exact fun x => h (D.prim.pow_inj he ((mem_range.1 ht).trans_le D.le) (eq_of_div_eq_one x))
def Corr (K : Type) [Field K] (L la lb : ℕ) (a b C : ℕ → ℕ) : Prop := ∀ j < L, j + la ≤ L →
  vl K (C j) = ∑ t ∈ range la, vl K (a t) * (L * if t + j < lb then vl K (b (t + j)) else 0)
lemma Mod.corr (H : Mod K k p) (DA : Dft ζ L la a A) (DB : Dft ζ L lb b B)
    (DC : Dft ζ L L (fun i => mont (A i) (B ((L - i) % L)) k) C) : Corr K L la lb a b C := by
  intro j hj hl
  --> j : ℕ;  hj : j < L;  hl : j + la ≤ L
  --> ⊢ vl K (C j) = ∑ t ∈ range la, vl K (a t) * (↑L * if t + j < lb then vl K (b (t + j)) else 0)
  rw [DC.eq j hj, sum_congr rfl fun i hi => by rw [H.vmont, DA.eq i (mem_range.1 hi), sum_mul, sum_mul], sum_comm]
  --> ⊢ ∑ y ∈ range la, ∑ x ∈ range L, vl K (a y) * (ζ ^ x) ^ y * vl K (B ((L - x) % L)) * (ζ ^ j) ^ x = …
  refine sum_congr rfl fun t ht => ?_
  --> t : ℕ;  ht : t ∈ range la
  --> ⊢ ∑ x ∈ range L, vl K (a t) * (ζ ^ x) ^ t * vl K (B ((L - x) % L)) * (ζ ^ j) ^ x = …
  rw [← DB.invert (by have := mem_range.1 ht; omega), mul_sum]
  --> ⊢ … = ∑ i ∈ range L, vl K (a t) * ((ζ ^ i) ^ (t + j) * vl K (B ((L - i) % L)))
  exact sum_congr rfl fun i _ => by ring
lemma Dft.pair (D : Dft ζ L lb b B) (F : Polynomial ℤ) (hF : F.natDegree < lb) {T : ℕ → K}
    (hT : ∀ i < L, T i = Polynomial.aeval (ζ ^ i) F * vl K (B ((L - i) % L))) :
    ∑ i ∈ range L, T i = L * ∑ e ∈ range lb, F.coeff e * vl K (b e) := by
  rw [sum_congr rfl fun i hi => by rw [hT i (mem_range.1 hi), Polynomial.aeval_eq_sum_range' hF, sum_mul], sum_comm, mul_sum]
  --> ⊢ ∑ y ∈ range lb, ∑ x ∈ range L, F.coeff y • (ζ ^ x) ^ y * vl K (B ((L - x) % L)) = ∑ i ∈ range lb, ↑L * (↑(F.coeff i) * vl K (b i))
  refine sum_congr rfl fun e he => ?_
  --> e : ℕ;  he : e ∈ range lb
  --> ⊢ ∑ x ∈ range L, F.coeff e • (ζ ^ x) ^ e * vl K (B ((L - x) % L)) = ↑L * (↑(F.coeff e) * vl K (b e))
  simp only [zsmul_eq_mul, mul_assoc, ← mul_sum]
  --> ⊢ ↑(F.coeff e) * ∑ i ∈ range L, (ζ ^ i) ^ e * vl K (B ((L - i) % L)) = ↑L * (↑(F.coeff e) * vl K (b e))
  rw [D.invert ((mem_range.1 he).trans_le D.le), if_pos (mem_range.1 he)]; /-> ⊢ ↑(F.coeff e) * (↑L * vl K (b e)) = ↑L * (↑(F.coeff e) * vl K (b e)) -/ ring

open PowerSeries in
lemma mono_identity (n j : ℕ) : ∑ i ∈ range (j + 1), (∑ m ∈ range (2 * i + 1), 2 ^ m * ((n + m).choose n : ℤ) *
    ((-1) ^ (2 * i - m) * (2 * i).choose m)) * ((-1) ^ (j - i) * j.choose i) = 4 ^ j * (n + j).choose (2 * j) := by
  have b (x y : ℤ⟦X⟧) (j : ℕ) : coeff n (y * (x + -1) ^ j) = ∑ i ∈ range (j + 1), coeff n (y * x ^ i) * ((-1) ^ (j - i) * j.choose i) := by
    rw [add_pow, mul_sum, map_sum]
    --> ⊢ ∑ x_1 ∈ range (j + 1), (coeff n) (y * (x ^ x_1 * (-1) ^ (j - x_1) * ↑(j.choose x_1))) = …
    refine sum_congr rfl fun i _ => ?_
    --> i : ℕ;  x✝ : i ∈ range (j + 1)  ⊢ (coeff n) (y * (x ^ i * (-1) ^ (j - i) * ↑(j.choose i))) = …
    rw [← coeff_mul_C]; /-> ⊢ … = (coeff n) (y * x ^ i * C ((-1) ^ (j - i) * ↑(j.choose i))) -/ simp only [map_mul, map_pow, map_neg, map_one, map_natCast, mul_assoc]
  have h := b ((C 2 * PowerSeries.mk 1 + -1) ^ 2) (PowerSeries.mk 1) j
  --> h : (coeff n) (PowerSeries.mk 1 * ((C 2 * PowerSeries.mk 1 + -1) ^ 2 + -1) ^ j) = ∑ i ∈ range (j + 1), (coeff n) (PowerSeries.mk 1 * ((C 2 * PowerSeries.mk 1 + -1) ^ 2) ^ i) * ((-1) ^ (j - i) * ↑(j.choose i))
  have e (m : ℕ) : coeff n (PowerSeries.mk 1 * (C 2 * PowerSeries.mk 1) ^ m) = 2 ^ m * ((n + m).choose n : ℤ) := by
    rw [mul_pow, mul_left_comm, ← pow_succ', ← map_pow, coeff_C_mul, mk_one_pow_eq_mk_choose_add, coeff_mk, Nat.choose_symm_add, add_comm]
  simp only [← pow_mul, b _ _ (2 * _), e] at h
  --> h : … = ∑ x ∈ range (j + 1), (∑ x_1 ∈ range (2 * x + 1), 2 ^ x_1 * ↑((n + x_1).choose n) * ((-1) ^ (2 * x - x_1) * ↑((2 * x).choose x_1))) * ((-1) ^ (j - x) * ↑(j.choose x))
  rw [← h, show ((C 2 * PowerSeries.mk 1 + -1) ^ 2 + -1 : ℤ⟦X⟧) = C 4 * X * PowerSeries.mk 1 ^ 2 by
    simp only [map_ofNat]; /-> ⊢ (2 * PowerSeries.mk 1 + -1) ^ 2 + -1 = 4 * X * PowerSeries.mk 1 ^ 2 -/ linear_combination 4 * PowerSeries.mk 1 * mk_one_mul_one_sub_eq_one ℤ,
    show (PowerSeries.mk 1 * (C 4 * X * PowerSeries.mk 1 ^ 2) ^ j : ℤ⟦X⟧) = C (4 ^ j) * (X ^ j * PowerSeries.mk 1 ^ (2 * j + 1)) by rw [map_pow]; /-> ⊢ PowerSeries.mk 1 * (C 4 * X * PowerSeries.mk 1 ^ 2) ^ j = C 4 ^ j * (X ^ j * PowerSeries.mk 1 ^ (2 * j + 1)) -/ ring,
    coeff_C_mul, coeff_X_pow_mul', mk_one_pow_eq_mk_choose_add, coeff_mk]
  --> ⊢ (4 ^ j * if j ≤ n then ↑((2 * j + (n - j)).choose (2 * j)) else 0) = 4 ^ j * ↑((n + j).choose (2 * j))
  split_ifs with h
  --> h : j ≤ n  ⊢ 4 ^ j * ↑((2 * j + (n - j)).choose (2 * j)) = 4 ^ j * ↑((n + j).choose (2 * j))
  · congr 3; /-> ⊢ 2 * j + (n - j) = n + j -/ omega
  --> h : ¬j ≤ n  ⊢ 4 ^ j * 0 = 4 ^ j * ↑((n + j).choose (2 * j))
  · rw [Nat.choose_eq_zero_of_lt (by omega)]; /-> ⊢ 4 ^ j * 0 = 4 ^ j * ↑0 -/ rfl

def mono (o j : ℕ) : ℤ := (-1) ^ j * ∑ n ∈ range nn, rowZ (o + n) * (n + j).choose (2 * j)
lemma mono_zero (o) {j} (h : nn ≤ j) : mono o j = 0 := by
  rw [mono, sum_eq_zero, mul_zero]
  --> ⊢ ∀ x ∈ range nn, rowZ (o + x) * ↑((x + j).choose (2 * j)) = 0
  intro n hn; rw [Nat.choose_eq_zero_of_lt (by have := mem_range.1 hn; omega)]; /-> n : ℕ;  hn : n ∈ range nn  ⊢ rowZ (o + n) * ↑0 = 0 -/ simp

lemma Corr.binomial {n : ℕ} (h : Corr K L n n a b C) {x fa fi : ℕ → K} (hf : ∀ a b, a + b < n → fa (a + b) * fi a * fi b = (a + b).choose a)
    (ha : ∀ i < n, vl K (a i) = x i * fi i) (hb : ∀ i < n, L * vl K (b i) = (-1) ^ (n - 1 - i) * fi (n - 1 - i)) (hL : 2 * n ≤ L)
    {j} (hj : j < n) : vl K (C (n - 1 - j)) * fa j = ∑ i ∈ range (j + 1), x i * ((-1) ^ (j - i) * j.choose i) := by
  rw [h _ (by omega) (by omega), sum_mul, ← sum_subset (range_mono hj)]
  --> ⊢ ∑ x ∈ range j.succ, vl K (a x) * (↑L * if x + (n - 1 - j) < n then vl K (b (x + (n - 1 - j))) else 0) * fa j = …
  · refine sum_congr rfl fun i hi => ?_
    --> i : ℕ;  hi : i ∈ range (j + 1)
    --> ⊢ vl K (a i) * (↑L * if i + (n - 1 - j) < n then vl K (b (i + (n - 1 - j))) else 0) * fa j = …
    obtain ⟨d, rfl⟩ := Nat.exists_eq_add_of_le (mem_range_succ_iff.1 hi)
    --> d : ℕ;  hj : i + d < n;  hi : i ∈ range (i + d + 1)
    --> ⊢ vl K (a i) * (↑L * if i + (n - 1 - (i + d)) < n then vl K (b (i + (n - 1 - (i + d)))) else 0) * fa (i + d) = x i * ((-1) ^ (i + d - i) * ↑((i + d).choose i))
    rw [if_pos (by omega), hb _ (by omega), ha _ (by omega), ← hf _ _ hj, show n - 1 - (i + (n - 1 - (i + d))) = d by omega, Nat.add_sub_cancel_left]
    --> ⊢ x i * fi i * ((-1) ^ d * fi d) * fa (i + d) = x i * ((-1) ^ d * (fa (i + d) * fi i * fi d))
    ring
  --> ⊢ ∀ x ∈ range n, x ∉ range j.succ → vl K (a x) * (↑L * if x + (n - 1 - j) < n then vl K (b (x + (n - 1 - j))) else 0) * fa j = 0
  · intro i _ hi; rw [if_neg (by rw [mem_range] at hi; omega)]; /-> i : ℕ;  a✝ : i ∈ range n;  hi : i ∉ range j.succ  ⊢ vl K (a i) * (↑L * 0) * fa j = 0 -/ simp

structure Consts (K : Type) [Field K] (k p invM invF : ℕ) (nat two : ℕ → ℕ) : Prop where
  H : Mod K k p
  size : mm = 4 * nn
  vnat : ∀ i, vl K (nat i) = i
  vtwo : ∀ i, vl K (two i) = 2 ^ i
  mlt : invM < p
  vM : vl K invM * mm = 1
  flt : invF < p
  vF : vl K invF * 2 ^ (2 * nn) = 1
lemma Mod.vsign (H : Mod K k p) {x} (h : x < p) (i : ℕ) : vl K (if i % 2 = 1 then p - x else x) = (-1) ^ i * vl K x := by
  rw [neg_one_pow_eq_pow_mod_two]
  --> ⊢ vl K (if i % 2 = 1 then p - x else x) = (-1) ^ (i % 2) * vl K x
  rcases Nat.mod_two_eq_zero_or_one i with e | e <;> simp [e, H.vneg h]
lemma two_two (i : ℕ) : (2 : K) ^ (2 * i) = 4 ^ i := by rw [pow_mul]; /-> ⊢ (2 ^ 2) ^ i = 4 ^ i -/ norm_num

lemma Consts.mono {invM invF o : ℕ} {nat two fa fi row Cu Cv Cw : ℕ → ℕ} (Q : Consts K k p invM invF nat two)
    (f0 : vl K (fa 0) = 1) (hf : ∀ i < 3 * nn, fa (i + 1) = mul (fa i) (i + 1) k ∧ vl K (mul (fa i) (fi i) k) = 1)
    (hrow : ∀ i < nn, vl K (row (o + i)) = rowZ (o + i))
    (c1 : Corr K mm nn (3 * nn) (fun i => mul (row (o + i)) (fi i) k) (fun i => mul (fa i) invM k) Cu) {kb : ℕ → ℕ}
    (c2 : Corr K mm (2 * nn) (2 * nn) (fun i => mul (mont (mont (Cu i) (fi i) k) (fi i) k) (two i) k) kb Cv)
    (c3 : Corr K (2 * nn) nn nn (fun i => mul (mont (Cv (2 * nn - 1 - 2 * i)) (fa (2 * i)) k) (fi i) k) (fun i => 2 * kb (nn + i)) Cw)
    (hkb : ∀ i, kb i = mul (fi (2 * nn - 1 - i)) (if (2 * nn - 1 - i) % 2 = 1 then p - invM else invM) k) (i : ℕ) :
    vl K (if i < nn then mul (mont (mont (Cw (nn - 1 - i)) (fa i) k) (two (2 * nn - 2 * i)) k) (if i % 2 = 1 then p - invF else invF) k else 0) =
      Onsager.mono o i := by
  have H := Q.H
  --> H : Mod K k p
  have sz := Q.size
  --> sz : mm = 4 * nn
  by_cases hi : i < nn
  swap; /-> hi : ¬i < nn -/ rw [if_neg hi, mono_zero _ (not_lt.1 hi), vl_zero, Int.cast_zero]
  --> hi : i < nn
  have f1 (n) : n < 3 * nn → vl K (fa n) = n.factorial * vl K 1 ^ n := by
    induction n with
    --> ⊢ 0 < 3 * nn → vl K (fa 0) = ↑(Nat.factorial 0) * vl K 1 ^ 0
    | zero => simp [f0]
    | succ n ih =>
      --> ih : n < 3 * nn → vl K (fa n) = ↑n.factorial * vl K 1 ^ n
      --> ⊢ n + 1 < 3 * nn → vl K (fa (n + 1)) = ↑(n + 1).factorial * vl K 1 ^ (n + 1)
      intro h
      --> h : n + 1 < 3 * nn
      have := vl_smul (K := K) (n + 1) 1
      --> this : vl K ((n + 1) * 1) = ↑(n + 1) * vl K 1
      rw [mul_one] at this
      --> this : vl K (n + 1) = ↑(n + 1) * vl K 1
      rw [(hf n (by omega)).1, H.vmul, ih (by omega), this, Nat.factorial_succ]; push_cast; /-> ⊢ ↑n.factorial * vl K 1 ^ n * ((↑n + 1) * vl K 1) = (↑n + 1) * ↑n.factorial * vl K 1 ^ (n + 1) -/ ring
  have f2 (a b) (h : a + b < 3 * nn) : vl K (fa (a + b)) * vl K (fi a) * vl K (fi b) = (a + b).choose a := by
    have x := congrArg₂ (· * ·) (hf a (by omega)).2 (hf b (by omega)).2
    --> x : vl K (mul (fa a) (fi a) k) * vl K (mul (fa b) (fi b) k) = 1 * 1
    simp only [H.vmul] at x
    --> x : vl K (fa a) * vl K (fi a) * (vl K (fa b) * vl K (fi b)) = 1 * 1
    rw [f1 a (by omega), f1 b (by omega)] at x
    --> x : ↑a.factorial * vl K 1 ^ a * vl K (fi a) * (↑b.factorial * vl K 1 ^ b * vl K (fi b)) = 1 * 1
    rw [f1 _ h, ← Nat.add_choose_mul_factorial_mul_factorial, Nat.choose_symm_add]
    --> ⊢ ↑((a + b).choose b * a.factorial * b.factorial) * vl K 1 ^ (a + b) * vl K (fi a) * vl K (fi b) = ↑((a + b).choose b)
    push_cast; /-> ⊢ ↑((a + b).choose b) * ↑a.factorial * ↑b.factorial * vl K 1 ^ (a + b) * vl K (fi a) * vl K (fi b) = ↑((a + b).choose b) -/ linear_combination ((a + b).choose b : K) * x
  have s1 (m) (h : m < 2 * nn) : vl K (Cu m) * vl K (fi m) * 2 ^ m = ∑ n ∈ range nn, (rowZ (o + n) : K) * (2 ^ m * (n + m).choose n) := by
    rw [c1 m (by omega) (by omega), sum_mul, sum_mul]
    --> ⊢ ∑ i ∈ range nn, vl K ((fun i => mul (row (o + i)) (fi i) k) i) * (↑mm * if i + m < 3 * nn then vl K ((fun i => mul (fa i) invM k) (i + m)) else 0) * vl K (fi m) * 2 ^ m = …
    refine sum_congr rfl fun n hn => ?_
    --> n : ℕ;  hn : n ∈ range nn
    --> ⊢ vl K (… n) * (↑mm * if n + m < 3 * nn then vl K ((fun i => mul (fa i) invM k) (n + m)) else 0) * vl K (fi m) * 2 ^ m = …
    rw [mem_range] at hn
    --> hn : n < nn
    rw [if_pos (by omega), H.vmul, H.vmul, hrow n hn, ← f2 n m (by omega)]
    --> ⊢ ↑(rowZ (o + n)) * vl K (fi n) * (↑mm * (vl K (fa (n + m)) * vl K invM)) * vl K (fi m) * 2 ^ m = ↑(rowZ (o + n)) * (2 ^ m * (vl K (fa (n + m)) * vl K (fi n) * vl K (fi m)))
    exact Eq.trans (by ring) ((congrArg (· * _) Q.vM).trans (one_mul _))
  have s2 := @Corr.binomial _ _ _ _ _ _ _ c2 (fun m => ∑ n ∈ range nn, (rowZ (o + n) : K) * (2 ^ m * (n + m).choose n))
    (fun i => vl K (fa i)) (fun i => vl K (fi i)) (fun a b h => f2 a b (by omega))
    (fun m h => by simp only [← s1 m h, H.vmul, H.vmont, Q.vtwo]; /-> m : ℕ;  h : m < 2 * nn  ⊢ vl K (Cu m) * vl K (fi m) * vl K (fi m) * 2 ^ m = vl K (Cu m) * vl K (fi m) * 2 ^ m * vl K (fi m) -/ ring)
    (fun m h => by
      --> m : ℕ;  h : m < 2 * nn  ⊢ ↑mm * vl K (kb m) = (-1) ^ (2 * nn - 1 - m) * vl K (fi (2 * nn - 1 - m))
      rw [hkb, H.vmul, H.vsign Q.mlt]
      --> ⊢ ↑mm * (vl K (fi (2 * nn - 1 - m)) * ((-1) ^ (2 * nn - 1 - m) * vl K invM)) = …
      exact Eq.trans (by ring) ((congrArg (· * _) Q.vM).trans (one_mul _))) (by omega)
  --> s2 : ∀ {j : ℕ}, j < 2 * nn → vl K (Cv (2 * nn - 1 - j)) * vl K (fa j) = ∑ i ∈ range (j + 1), (∑ n ∈ range nn, ↑(rowZ (o + n)) * (2 ^ i * ↑((n + i).choose n))) * ((-1) ^ (j - i) * ↑(j.choose i))
  have s3 := c3.binomial (x := fun i => vl K (Cv (2 * nn - 1 - 2 * i)) * vl K (fa (2 * i)))
    (fa := fun i => vl K (fa i)) (fi := fun i => vl K (fi i)) (fun a b h => f2 a b (by omega))
    (fun m h => by simp only [H.vmul, H.vmont])
    (fun m h => by
      --> m : ℕ;  h : m < nn
      --> ⊢ ↑(2 * nn) * vl K (2 * kb (nn + m)) = (-1) ^ (nn - 1 - m) * vl K (fi (nn - 1 - m))
      rw [vl_smul, hkb, H.vmul, H.vsign Q.mlt, show 2 * nn - 1 - (nn + m) = nn - 1 - m by omega]
      --> ⊢ ↑(2 * nn) * (↑2 * (vl K (fi (nn - 1 - m)) * ((-1) ^ (nn - 1 - m) * vl K invM))) = …
      exact Eq.trans (by rw [sz]; push_cast; ring) ((congrArg (· * _) Q.vM).trans (one_mul _))) le_rfl hi
  --> s3 : vl K (Cw (nn - 1 - i)) * vl K (fa i) = ∑ i_1 ∈ range (i + 1), vl K (Cv (2 * nn - 1 - 2 * i_1)) * vl K (fa (2 * i_1)) * ((-1) ^ (i - i_1) * ↑(i.choose i_1))
  rw [sum_congr rfl fun j hj => by rw [s2 (j := 2 * j) (by rw [mem_range] at hj; omega)]] at s3
  --> s3 : … = ∑ j ∈ range (i + 1), (∑ i ∈ range (2 * j + 1), (∑ n ∈ range nn, ↑(rowZ (o + n)) * (2 ^ i * ↑((n + i).choose n))) * ((-1) ^ (2 * j - i) * ↑((2 * j).choose i))) * ((-1) ^ (i - j) * ↑(i.choose j))
  have s4 : vl K (Cw (nn - 1 - i)) * vl K (fa i) = 4 ^ i * ∑ n ∈ range nn, (rowZ (o + n) : K) * (n + i).choose (2 * i) := by
    have e (n) := congrArg (Int.cast (R := K)) (mono_identity n i)
    --> e : ∀ (n : ℕ), ↑(∑ i_1 ∈ range (i + 1), (∑ m ∈ range (2 * i_1 + 1), 2 ^ m * ↑((n + m).choose n) * ((-1) ^ (2 * i_1 - m) * ↑((2 * i_1).choose m))) * ((-1) ^ (i - i_1) * ↑(i.choose i_1))) = ↑(4 ^ i * ↑((n + i).choose (2 * i)))
    push_cast at e
    --> e : ∀ (n : ℕ), ∑ x ∈ range (i + 1), (∑ x_1 ∈ range (2 * x + 1), 2 ^ x_1 * ↑((n + x_1).choose n) * ((-1) ^ (2 * x - x_1) * ↑((2 * x).choose x_1))) * ((-1) ^ (i - x) * ↑(i.choose x)) = 4 ^ i * ↑((n + i).choose (2 * i))
    simp only [s3, mul_sum, mul_left_comm ((4 : K) ^ i), ← e, sum_mul, mul_assoc]
    rw [sum_comm (s := range nn)]
    --> ⊢ ∑ x ∈ range (i + 1), ∑ x_1 ∈ range (2 * x + 1), ∑ x_2 ∈ range nn, ↑(rowZ (o + x_2)) * (2 ^ x_1 * (↑((x_2 + x_1).choose x_2) * ((-1) ^ (2 * x - x_1) * (↑((2 * x).choose x_1) * ((-1) ^ (i - x) * ↑(i.choose x)))))) = ∑ y ∈ range (i + 1), ∑ x ∈ range nn, ∑ i_1 ∈ range (2 * y + 1), ↑(rowZ (o + x)) * (2 ^ i_1 * (↑((x + i_1).choose x) * ((-1) ^ (2 * y - i_1) * (↑((2 * y).choose i_1) * ((-1) ^ (i - y) * ↑(i.choose y))))))
    exact sum_congr rfl fun j _ => sum_comm
  rw [if_pos hi, H.vmul, H.vmont, H.vmont, s4, H.vsign Q.flt, Q.vtwo, Onsager.mono]
  --> ⊢ (4 ^ i * ∑ n ∈ range nn, ↑(rowZ (o + n)) * ↑((n + i).choose (2 * i))) * 2 ^ (2 * nn - 2 * i) * ((-1) ^ i * vl K invF) = ↑((-1) ^ i * ∑ n ∈ range nn, rowZ (o + n) * ↑((n + i).choose (2 * i)))
  have := Q.vF
  --> this : vl K invF * 2 ^ (2 * nn) = 1
  rw [show 2 * nn = 2 * nn - 2 * i + 2 * i by omega, pow_add, two_two] at this
  --> this : vl K invF * (2 ^ (2 * nn - 2 * i) * 4 ^ i) = 1
  exact Eq.trans (by push_cast; ring) ((congrArg (· * _) this).trans (one_mul _))

lemma proth {g rr : ℕ} (hp : p = 1073741824 * k + 1) (k0 : 0 < k) (hk : k < 1073741824) (h : mul rr 1 k = 1152921504606846976 % p)
    {one : ℕ} (hone : one = mul 1 rr k) (hg : (power one g (k * 536870912) k + one) % p = 0) : p.Prime := by
  subst hone
  --> hg : (power (mul 1 rr k) g (k * 536870912) k + mul 1 rr k) % p = 0
  by_contra hn
  --> hn : ¬Nat.Prime p  ⊢ False
  have h1 := Nat.minFac_sq_le_self (by omega) hn
  --> h1 : p.minFac ^ 2 ≤ p
  have : Fact p.minFac.Prime := ⟨Nat.minFac_prime (by omega)⟩
  have H : Mod (ZMod p.minFac) k p := ⟨hp, (ZMod.natCast_eq_zero_iff _ _).2 p.minFac_dvd⟩
  have e := congrArg (vl (ZMod p.minFac)) hg
  --> e : vl (ZMod p.minFac) ((power (mul 1 rr k) g (k * 536870912) k + mul 1 rr k) % p) = vl (ZMod p.minFac) 0
  rw [H.vmod, vl_add, H.vpow, H.vnat h, vl_zero, Nat.cast_one, one_mul, pow_mul, add_eq_zero_iff_eq_neg, show 536870912 = 2 ^ 29 by norm_num] at e
  --> e : (vl (ZMod p.minFac) g ^ k) ^ 2 ^ 29 = -1
  generalize vl (ZMod p.minFac) g ^ k = x at e
  --> x : ZMod p.minFac;  e : x ^ 2 ^ 29 = -1
  have o := orderOf_eq_prime_pow (x := x) (p := 2) (n := 29) (fun h => H.ne (by rw [h] at e; /-> e : 1 = -1;  h : x ^ 2 ^ 29 = 1  ⊢ 1073741824 = 0 -/ linear_combination 536870912 * e))
    (by rw [pow_succ 2 29, pow_mul, e]; /-> ⊢ (-1) ^ 2 = 1 -/ simp)
  --> o : orderOf x = 2 ^ (29 + 1)
  have := Nat.le_of_dvd (by have := this.out.two_le; omega) (ZMod.orderOf_dvd_card_sub_one (a := x) (by rintro rfl; /-> e : 0 ^ 2 ^ 29 = -1;  o : orderOf 0 = 2 ^ (29 + 1) -/ simp at e))
  --> this : orderOf x ≤ p.minFac - 1
  have : 1073741825 ≤ p.minFac := by omega
  nlinarith

end Onsager
end

/-! ## The six integers: their residues, their sizes and their meaning -/
noncomputable section
namespace Onsager
open Finset Numerics Polynomial

attribute [local irreducible] nn mm prec cprec width nprimes nu nt dg limb blocks minus modulus lf lit

def ofCoeff (n : ℕ) (a : ℕ → ℤ) : ℤ[X] := ∑ i ∈ range n, C (a i) * X ^ i
lemma aeval_of {K : Type} [Field K] (n a) (x : K) : aeval x (ofCoeff n a) = ∑ i ∈ range n, (a i : K) * x ^ i := by simp [ofCoeff]
lemma coeff_of (n a i) : (ofCoeff n a).coeff i = if i < n then a i else 0 := by
  simp only [ofCoeff, finsetSum_coeff, coeff_C_mul_X_pow, sum_ite_eq, Finset.mem_range]
lemma deg_of (n a) : (ofCoeff n a).natDegree ≤ n - 1 :=
  natDegree_le_iff_coeff_eq_zero.2 fun i h => by rw [coeff_of, if_neg (by omega)]

def gc (i : ℕ) : ℤ := mono 0 i * (2 * i + 1)
def wc (i : ℕ) : ℤ := 4 ^ (nn - i) * ((i + 1) * ∑ n ∈ range nn, gc n * kc n (i + 1) * 4 ^ (nn - n))
def PA := ofCoeff nn (mono 0)
def PB := ofCoeff nn (mono nn)
def PG := ofCoeff nn gc
def PD := ofCoeff nn fun i => gc (i + 1) * (i + 1)
def PW := ofCoeff nn wc
def PE := ofCoeff dg fun i => rowZ (2 * nn + i)
def P1 : ℤ[X] := C (2 ^ cprec) * PG - C (2 ^ prec) * PE
def P2 : ℤ[X] := C (2 ^ prec) * PA - PB * PG
def P3 : ℤ[X] := C (4 * cd * 2 ^ prec * 16 ^ nn : ℤ) * PD + C (2 * cn : ℤ) * (PG * PW)
def P5 : ℤ[X] := X * (C (cn * 2 ^ prec : ℤ) * (PA * PW) - PB * P3)
def sqI (F : ℤ[X]) : ℤ := ∑ e ∈ range mm, (F ^ 2).coeff e * ((e + 1) * cat e)
def LL : ℕ := ∏ j ∈ range (3 * nn), lf j
def XI : ℤ := ∑ e ∈ range (3 * nn), P5.coeff e * 4 ^ e / 4 ^ nn * (LL / (2 * e + 1) : ℕ)
def Z0 : ℤ := ∑ i ∈ range nn, mono 0 i * 4 ^ i
def Z4 : ℤ := ∑ i ∈ range nn, gc i * 4 ^ i
def Z5 : ℤ := ∑ i ∈ range nn, gc i * cat i
def ZU : ℤ := ∑ i ∈ range nu, rowZ (2 * nn + deg + i) * 2 ^ (3840 * i)
def ZT : ℤ := ∑ i ∈ range nt, rowZ (2 * nn + deg + (nu + i)) * 2 ^ (3840 * i)
def X5 : ℤ := ((ZU * Z4 - ZT) * cd + Z5 * (cn * 2 ^ prec)) * 2 ^ prec * (4 ^ nn * 2) * LL + XI
irreducible_def XX (c : ℕ) : ℤ := if c = 0 then (Z0 - 2 ^ prec) ^ 2 else if c = 1 then sqI P1 else if c = 2 then sqI P2 else
  if c = 3 then sqI P3 else if c = 4 then (ZU * Z4 - 2 ^ prec * 2 ^ prec) ^ 2 else X5
lemma XX0 : XX 0 = (Z0 - 2 ^ prec) ^ 2 := by rw [XX_def, if_pos rfl]
lemma XX1 : XX 1 = sqI P1 := by rw [XX_def, if_neg (by decide), if_pos rfl]
lemma XX2 : XX 2 = sqI P2 := by rw [XX_def]; (iterate 2 rw [if_neg (by decide)]); /-> ⊢ (if 2 = 2 then sqI P2 else if 2 = 3 then sqI P3 else if 2 = 4 then (ZU * Z4 - 2 ^ prec * 2 ^ prec) ^ 2 else X5) = sqI P2 -/ rw [if_pos rfl]
lemma XX3 : XX 3 = sqI P3 := by rw [XX_def]; (iterate 3 rw [if_neg (by decide)]); rw [if_pos rfl]
lemma XX4 : XX 4 = (ZU * Z4 - 2 ^ prec * 2 ^ prec) ^ 2 := by rw [XX_def]; (iterate 4 rw [if_neg (by decide)]); /-> ⊢ (if 4 = 4 then (ZU * Z4 - 2 ^ prec * 2 ^ prec) ^ 2 else X5) = (ZU * Z4 - 2 ^ prec * 2 ^ prec) ^ 2 -/ rw [if_pos rfl]
lemma XX5 : XX 5 = X5 := by rw [XX_def]; /-> ⊢ (if 5 = 0 then (Z0 - 2 ^ prec) ^ 2 else if 5 = 1 then sqI P1 else if 5 = 2 then sqI P2 else if 5 = 3 then sqI P3 else if 5 = 4 then (ZU * Z4 - 2 ^ prec * 2 ^ prec) ^ 2 else X5) = X5 -/ iterate 5 rw [if_neg (by decide)]

lemma shape (F : Facts) : dg = deg ∧ 0 < dg ∧ dg ≤ nn ∧ mm = 4 * nn ∧ 0 < cd ∧ sizes 5 = 1 ∧
    ∀ n < 2 * nn, minus n ≤ 1 ∧ 10 * blocks n + 10 ≤ width := F.2.2.2.2.2.2.1
lemma degrees (F : Facts) : P1.natDegree < 2 * nn ∧ P2.natDegree < 2 * nn ∧ P3.natDegree < 2 * nn ∧ P5.natDegree < 3 * nn := by
  obtain ⟨-, d0, d1, -⟩ := shape F
  --> d0 : 0 < dg;  d1 : dg ≤ nn
  have c {P : ℤ[X]} {n} (a) (h : P.natDegree ≤ n) : (C a * P).natDegree ≤ n := (natDegree_C_mul_le _ _).trans h
  have m (a b) := natDegree_mul_le_of_le (deg_of nn a) (deg_of nn b)
  --> m : ∀ (a b : ℕ → ℤ), (ofCoeff nn a * ofCoeff nn b).natDegree ≤ nn - 1 + (nn - 1)
  have h1 : P1.natDegree ≤ _ := natDegree_sub_le_of_le (c _ (deg_of nn _)) (c _ (deg_of dg _))
  --> h1 : P1.natDegree ≤ max (nn - 1) (dg - 1)
  have h2 : P2.natDegree ≤ _ := natDegree_sub_le_of_le (c _ (deg_of nn _)) (m _ _)
  --> h2 : P2.natDegree ≤ max (nn - 1) (nn - 1 + (nn - 1))
  have h3 : P3.natDegree ≤ _ := natDegree_add_le_of_le (c _ (deg_of nn _)) (c _ (m _ _))
  --> h3 : P3.natDegree ≤ max (nn - 1) (nn - 1 + (nn - 1))
  have h5 : P5.natDegree ≤ _ := natDegree_mul_le_of_le natDegree_X_le (natDegree_sub_le_of_le (c _ (m _ _)) (natDegree_mul_le_of_le (deg_of nn _) h3))
  --> h5 : P5.natDegree ≤ 1 + max (nn - 1 + (nn - 1)) (nn - 1 + max (nn - 1) (nn - 1 + (nn - 1)))
  omega

variable {K : Type} [Field K] {k p : ℕ}
lemma cast_XI (F : Facts) {w : ℕ → K} (hw : ∀ e < 3 * nn, w e * (2 * e + 1) = 1) :
    (XI : K) * 4 ^ nn = LL * ∑ e ∈ range (3 * nn), P5.coeff e * (w e * 4 ^ e) := by
  have dW : C (4 ^ nn) ∣ PW.comp (C 4 * X) := (C_dvd_iff_dvd_coeff _ _).2 fun i => by
    --> i : ℕ  ⊢ 4 ^ nn ∣ (PW.comp (C 4 * X)).coeff i
    rw [comp_C_mul_X_coeff, PW, coeff_of]; split_ifs with h
    --> h : i < nn  ⊢ 4 ^ nn ∣ wc i * 4 ^ i
    · rw [wc, mul_right_comm, ← pow_add, Nat.sub_add_cancel h.le]; /-> ⊢ 4 ^ nn ∣ 4 ^ nn * ((↑i + 1) * ∑ n ∈ range nn, gc n * kc n (i + 1) * 4 ^ (nn - n)) -/ exact Dvd.intro _ rfl
    --> h : ¬i < nn  ⊢ 4 ^ nn ∣ 0 * 4 ^ i
    · simp
  have d5 : C (4 ^ nn) ∣ P5.comp (C 4 * X) := by
    simp only [P5, P3, mul_comp, sub_comp, add_comp, C_comp]
    --> ⊢ C (4 ^ nn) ∣ X.comp (C 4 * X) * (C (↑cn * 2 ^ prec) * (PA.comp (C 4 * X) * PW.comp (C 4 * X)) - PB.comp (C 4 * X) * (C (4 * ↑cd * 2 ^ prec * 16 ^ nn) * PD.comp (C 4 * X) + C (2 * ↑cn) * (PG.comp (C 4 * X) * PW.comp (C 4 * X))))
    exact (((dW.mul_left _).mul_left _).sub ((((_root_.map_dvd C ((pow_dvd_pow_of_dvd (by norm_num) nn).mul_left _)).mul_right _).add
      ((dW.mul_left _).mul_left _)).mul_left _)).mul_left _
  rw [XI, Int.cast_sum, sum_mul, mul_sum]
  --> ⊢ ∑ i ∈ range (3 * nn), ↑(P5.coeff i * 4 ^ i / 4 ^ nn * ↑(LL / (2 * i + 1))) * 4 ^ nn = ∑ i ∈ range (3 * nn), ↑LL * (↑(P5.coeff i) * (w i * 4 ^ i))
  refine sum_congr rfl fun e he => ?_
  --> e : ℕ;  he : e ∈ range (3 * nn)
  --> ⊢ ↑(P5.coeff e * 4 ^ e / 4 ^ nn * ↑(LL / (2 * e + 1))) * 4 ^ nn = ↑LL * (↑(P5.coeff e) * (w e * 4 ^ e))
  rw [Finset.mem_range] at he
  --> he : e < 3 * nn
  obtain ⟨a, ha⟩ := (C_dvd_iff_dvd_coeff _ _).1 d5 e
  --> a : ℤ;  ha : (P5.comp (C 4 * X)).coeff e = 4 ^ nn * a
  obtain ⟨b, hb⟩ : 2 * e + 1 ∣ LL := by
    have := F.2.2.2.2.2.2.2.1 e he
    --> this : (∏ j ∈ range (e + 1), if (2 * e + 1) % (2 * j + 1) = 0 then lf j else 1) = 2 * e + 1
    rw [← prod_filter] at this
    --> this : ∏ a ∈ range (e + 1) with (2 * e + 1) % (2 * a + 1) = 0, lf a = 2 * e + 1
    exact (dvd_of_eq this.symm).trans (prod_dvd_prod_of_subset _ _ _ ((filter_subset _ _).trans (range_mono he)))
  rw [comp_C_mul_X_coeff] at ha
  --> ha : P5.coeff e * 4 ^ e = 4 ^ nn * a
  rw [ha, hb, Int.mul_ediv_cancel_left _ (by positivity), Nat.mul_div_cancel_left _ (by omega)]
  --> ⊢ ↑(a * ↑b) * 4 ^ nn = ↑((2 * e + 1) * b) * (↑(P5.coeff e) * (w e * 4 ^ e))
  have := congrArg (Int.cast (R := K)) ha
  --> this : ↑(P5.coeff e * 4 ^ e) = ↑(4 ^ nn * a)
  push_cast at this ⊢
  --> this : ↑(P5.coeff e) * 4 ^ e = 4 ^ nn * ↑a
  --> ⊢ ↑a * ↑b * 4 ^ nn = (2 * ↑e + 1) * ↑b * (↑(P5.coeff e) * (w e * 4 ^ e))
  linear_combination -b * this - b * P5.coeff e * 4 ^ e * hw e he

lemma Dft.poly {ζ : K} {L n a A} (D : Dft ζ L n a A) (c : ℕ → ℤ) (h : ∀ i < n, vl K (a i) = c i) (i) (hi : i < L) :
    vl K (A i) = aeval (ζ ^ i) (ofCoeff n c) := by
  rw [D.eq i hi, aeval_of]; /-> ⊢ ∑ t ∈ range n, vl K (a t) * (ζ ^ i) ^ t = ∑ i_1 ∈ range n, ↑(c i_1) * (ζ ^ i) ^ i_1 -/ exact sum_congr rfl fun t ht => by rw [h t (Finset.mem_range.1 ht)]

lemma Consts.assemble (F : Facts) {invM invF one rr sp sc ra rb rc s0 s4 s5 st su : ℕ} {ζ : K} {nat two row tw az bz gg cb ct iv Ce FA FB FG FD FW FE FC FO VR : ℕ → ℕ}
    (Q : Consts K k p invM invF nat two) (hrr : ∀ i, vl K (mul i rr k) = i) (char : ∀ i < mm, (i + 1 : K) ≠ 0)
    (hrow : ∀ i < 2 * nn + deg + (nu + nt), vl K (row i) = rowZ i) (htw : ∀ i, vl K (tw i) = ζ ^ i)
    (ha : ∀ i, vl K (az i) = Onsager.mono 0 i) (hb : ∀ i, vl K (bz i) = Onsager.mono nn i) (hgg : ∀ i, gg i = mul (az i) (nat (2 * i + 1)) k)
    (cb0 : cb 0 = one) (cb1 : ∀ i < mm, mul (cb (i + 1)) (i + 1) k = mul (cb i) (4 * i + 2) k)
    (ct1 : ∀ i < nn, mul (ct i) (i + 1) k = mul (cb i) 1 k) (iv1 : ∀ i < 3 * nn, mul (iv i) (2 * i + 1) k = 1)
    (ce : Corr K (2 * nn) nn nn (fun i => mul (cb i) (nat (2 * i + 1)) k) (fun i => mul (mont (gg i) (ct i) k) (two (2 * nn - 2 * i)) k) Ce)
    (dA : Dft ζ mm nn az FA) (dB : Dft ζ mm nn bz FB) (dG : Dft ζ mm nn gg FG) (dD : Dft ζ mm nn (fun i => mul (gg (i + 1)) (nat (i + 1)) k) FD)
    (dW : Dft ζ mm nn (fun i => mul (mont (mont (Ce (i + 1)) (cb i) k) (two (2 * nn - 2 * i + 2)) k) (p - invM) k) FW)
    (dE : Dft ζ mm dg (fun i => row (2 * nn + i)) FE) (dC : Dft ζ mm mm cb FC) (dO : Dft ζ mm (3 * nn) (fun i => mul (iv i) (two (2 * i)) k) FO)
    (hsp : sp = power one (nat 2) prec k) (hsc : sc = power one (nat 2) cprec k)
    (hra : ra = power (mul (nat (4 * cd)) sp k) (nat 16) nn k) (hrc : rc = mul (nat cn) sp k)
    (hVR : ∀ i, VR i = (mont (FD i) ra k + mont (mont (FG i) (FW i) k) rb k) % p)
    (hs4 : s4 = tot nn (fun i => mul (gg i) (two (2 * i)) k) (nat 1073741824) k p)
    (hsu : su = tot nu (fun i => power (row (2 * nn + deg + i)) (nat 2) (3840 * i) k) (nat 1073741824) k p) {r0 r1 r2 r3 r4 r5 d0 d4 d5 s6 : ℕ}
    (hd0 : d0 = s0 + (p - sp % p))
    (hd4 : d4 = mul su s4 k + (p - mul sp sp k))
    (hd5 : d5 = mul (mul su s4 k + (p - st)) (nat cd) k + mul s5 rc k)
    (hs6 : s6 = tot mm (fun i => mul (mont (mont (mont (FA i) (FW i) k) rc k + (p - mul (FB i) (VR i) k)) (tw i) k) (FO ((mm - i) % mm)) k) (nat 1073741824) k p)
    (h0 : r0 = mul (mul d0 d0 k) 1 k)
    (h1 : r1 = mul (mul (tot mm (fun i => mul (mont (mul (FG i) sc k + (p - mul (FE i) sp k)) (mul (FG i) sc k + (p - mul (FE i) sp k)) k)
      (FC ((mm - i) % mm)) k) (nat 1073741824) k p) invM k) 1 k)
    (h2 : r2 = mul (mul (tot mm (fun i => mul (mont (mul (FA i) sp k + (p - mul (FB i) (FG i) k)) (mul (FA i) sp k + (p - mul (FB i) (FG i) k)) k)
      (FC ((mm - i) % mm)) k) (nat 1073741824) k p) invM k) 1 k)
    (h3 : r3 = mul (mul (tot mm (fun i => mul (mont (VR i) (VR i) k) (FC ((mm - i) % mm)) k) (nat 1073741824) k p) invM k) 1 k) (h4 : r4 = mul (mul d4 d4 k) 1 k)
    (h5 : r5 = mul (common (3 * nn) (mul (mul d5 sp k) (two (2 * nn + 1)) k + mul (mul s6 invM k) invF k) rr k) 1 k)
    (hs0 : s0 = tot nn (fun i => mul (az i) (two (2 * i)) k) (nat 1073741824) k p)
    (hst : st = tot nt (fun i => power (row (2 * nn + deg + (nu + i))) (nat 2) (3840 * i) k) (nat 1073741824) k p)
    (hs5 : s5 = tot nn (fun i => mul (gg i) (ct i) k) (nat 1073741824) k p) (hone : one = nat 1) (hrb : rb = nat (2 * cn)) :
    (r0 < p ∧ r1 < p ∧ r2 < p ∧ r3 < p ∧ r4 < p ∧ r5 < p) ∧
      (r0 : K) = XX 0 ∧ (r1 : K) = XX 1 ∧ (r2 : K) = XX 2 ∧ (r3 : K) = XX 3 ∧ (r4 : K) = XX 4 ∧ (r5 : K) = XX 5 := by
  subst hs0 hst hs5 hone hrb
  --> hd0 : d0 = tot nn (fun i => mul (az i) (two (2 * i)) k) (nat 1073741824) k p + (p - sp % p)
  --> hd5 : d5 = mul (mul su s4 k + (p - tot nt (fun i => power (row (2 * nn + deg + (nu + i))) (nat 2) (3840 * i) k) (nat 1073741824) k p)) (nat cd) k + mul (tot nn (fun i => mul (gg i) (ct i) k) (nat 1073741824) k p) rc k
  --> cb0 : cb 0 = nat 1;  hsp : sp = power (nat 1) (nat 2) prec k
  --> hsc : sc = power (nat 1) (nat 2) cprec k
  --> hVR : ∀ (i : ℕ), VR i = (mont (FD i) ra k + mont (mont (FG i) (FW i) k) (nat (2 * cn)) k) % p
  have H := Q.H
  --> H : Mod K k p
  obtain ⟨e1, e2, e3, e4, -⟩ := shape F
  --> e1 : dg = deg;  e2 : 0 < dg;  e3 : dg ≤ nn;  e4 : mm = 4 * nn
  obtain ⟨g1, g2, g3, g5⟩ := degrees F
  --> g1 : P1.natDegree < 2 * nn;  g2 : P2.natDegree < 2 * nn;  g3 : P3.natDegree < 2 * nn
  --> g5 : P5.natDegree < 3 * nn
  have vt := H.vtot (Q.vnat _)
  --> vt : ∀ (n : ℕ) (T : ℕ → ℕ), vl K (tot n T (nat 1073741824) k p) = ∑ i ∈ range n, vl K (T i)
  have vcb (i) : i < mm → vl K (cb i) = (i + 1) * cat i := by
    induction i with
    --> ⊢ 0 < mm → vl K (cb 0) = (↑0 + 1) * ↑(cat 0)
    | zero => simp [cb0, Q.vnat, cat_zero]
    | succ i ih =>
      --> ih : i < mm → vl K (cb i) = (↑i + 1) * ↑(cat i)
      --> ⊢ i + 1 < mm → vl K (cb (i + 1)) = (↑(i + 1) + 1) * ↑(cat (i + 1))
      intro h
      --> h : i + 1 < mm
      have a := congrArg (Nat.cast (R := K)) (cb1 i (by omega))
      --> a : ↑(mul (cb (i + 1)) (i + 1) k) = ↑(mul (cb i) (4 * i + 2) k)
      have b := congrArg (Int.cast (R := K)) (cat_succ i)
      --> b : ↑((↑i + 2) * cat (i + 1)) = ↑((4 * ↑i + 2) * cat i)
      rw [H.cmul, H.cmul, ih (by omega)] at a
      --> a : vl K (cb (i + 1)) * ↑(i + 1) = (↑i + 1) * ↑(cat i) * ↑(4 * i + 2)
      apply mul_right_cancel₀ (char i (by omega))
      --> ⊢ vl K (cb (i + 1)) * (↑i + 1) = (↑(i + 1) + 1) * ↑(cat (i + 1)) * (↑i + 1)
      push_cast at a b ⊢; /-> a : vl K (cb (i + 1)) * (↑i + 1) = (↑i + 1) * ↑(cat i) * (4 * ↑i + 2);  b : (↑i + 2) * ↑(cat (i + 1)) = (4 * ↑i + 2) * ↑(cat i)  ⊢ vl K (cb (i + 1)) * (↑i + 1) = (↑i + 1 + 1) * ↑(cat (i + 1)) * (↑i + 1) -/ linear_combination a - (i + 1) * b
  have vct (i) (h : i < nn) : vl K (ct i) = cat i := by
    have a := congrArg (Nat.cast (R := K)) (ct1 i h)
    --> a : ↑(mul (ct i) (i + 1) k) = ↑(mul (cb i) 1 k)
    rw [H.cmul, H.cmul, vcb i (by omega)] at a
    --> a : vl K (ct i) * ↑(i + 1) = (↑i + 1) * ↑(cat i) * ↑1
    apply mul_right_cancel₀ (char i (by omega))
    --> ⊢ vl K (ct i) * (↑i + 1) = ↑(cat i) * (↑i + 1)
    push_cast at a; /-> a : vl K (ct i) * (↑i + 1) = (↑i + 1) * ↑(cat i) * 1 -/ linear_combination a
  have vg (i) : vl K (gg i) = gc i := by simp [hgg, H.vmul, ha, Q.vnat, gc]
  have t4 (i) : (2 : K) ^ (2 * nn - 2 * i) = 4 ^ (nn - i) := by rw [← Nat.mul_sub, two_two]
  have vA := dA.poly _ fun i _ => ha i
  --> vA : ∀ i < mm, vl K (FA i) = (aeval (ζ ^ i)) (ofCoeff nn (Onsager.mono 0))
  have vB := dB.poly _ fun i _ => hb i
  --> vB : ∀ i < mm, vl K (FB i) = (aeval (ζ ^ i)) (ofCoeff nn (Onsager.mono nn))
  have vG := dG.poly _ fun i _ => vg i
  --> vG : ∀ i < mm, vl K (FG i) = (aeval (ζ ^ i)) (ofCoeff nn gc)
  have vD := dD.poly (fun i => gc (i + 1) * (i + 1)) fun i _ => by simp [H.vmul, vg, Q.vnat]
  --> vD : ∀ i < mm, vl K (FD i) = (aeval (ζ ^ i)) (ofCoeff nn fun i => gc (i + 1) * (↑i + 1))
  have vE := dE.poly (fun i => rowZ (2 * nn + i)) fun i h => hrow _ (by omega)
  --> vE : ∀ i < mm, vl K (FE i) = (aeval (ζ ^ i)) (ofCoeff dg fun i => rowZ (2 * nn + i))
  have vW := dW.poly wc fun i hi => by
    --> i : ℕ;  hi : i < nn
    --> ⊢ vl K (mul (mont (mont (Ce (i + 1)) (cb i) k) (two (2 * nn - 2 * i + 2)) k) (p - invM) k) = ↑(wc i)
    have : ∑ n ∈ range nn, gc n * kc n (i + 1) * 4 ^ (nn - n) =
        ∑ t ∈ range nn, gc (t + (i + 1)) * kc (t + (i + 1)) (i + 1) * 4 ^ (nn - (t + (i + 1))) := by
      rw [sum_subset (range_mono (Nat.le_add_left nn (i + 1))) fun n _ h => by simp [gc, mono_zero 0 (j := n) (by simpa using h)],
        sum_range_add, sum_eq_zero fun n h => by rw [kc, if_neg (by simpa using h)]; simp, zero_add]
      --> ⊢ ∑ x ∈ range nn, gc (i + 1 + x) * kc (i + 1 + x) (i + 1) * 4 ^ (nn - (i + 1 + x)) = …
      simp only [add_comm (i + 1)]
    rw [wc, this]; push_cast
    --> ⊢ … = 4 ^ (nn - i) * ((↑i + 1) * ∑ x ∈ range nn, ↑(gc (x + (i + 1))) * ↑(kc (x + (i + 1)) (i + 1)) * 4 ^ (nn - (x + (i + 1))))
    simp only [H.vmul, H.vmont, ce (i + 1) (by omega) (by omega), sum_mul, mul_sum]
    --> ⊢ ∑ i_1 ∈ range nn, vl K (cb i_1) * vl K (nat (2 * i_1 + 1)) * (↑(2 * nn) * if i_1 + (i + 1) < nn then vl K (gg (i_1 + (i + 1))) * vl K (ct (i_1 + (i + 1))) * vl K (two (2 * nn - 2 * (i_1 + (i + 1)))) else 0) * vl K (cb i) * vl K (two (2 * nn - 2 * i + 2)) * vl K (p - invM) = ∑ i_1 ∈ range nn, 4 ^ (nn - i) * ((↑i + 1) * (↑(gc (i_1 + (i + 1))) * ↑(kc (i_1 + (i + 1)) (i + 1)) * 4 ^ (nn - (i_1 + (i + 1)))))
    refine sum_congr rfl fun t ht => ?_
    --> t : ℕ;  ht : t ∈ range nn
    --> ⊢ vl K (cb t) * vl K (nat (2 * t + 1)) * (↑(2 * nn) * if t + (i + 1) < nn then vl K (gg (t + (i + 1))) * vl K (ct (t + (i + 1))) * vl K (two (2 * nn - 2 * (t + (i + 1)))) else 0) * vl K (cb i) * vl K (two (2 * nn - 2 * i + 2)) * vl K (p - invM) = 4 ^ (nn - i) * ((↑i + 1) * (↑(gc (t + (i + 1))) * ↑(kc (t + (i + 1)) (i + 1)) * 4 ^ (nn - (t + (i + 1)))))
    rw [Finset.mem_range] at ht
    --> ht : t < nn
    split_ifs with h
    --> h : t + (i + 1) < nn
    --> ⊢ … * (↑(2 * nn) * (… * …)) * vl K (cb i) * vl K (two (2 * nn - 2 * i + 2)) * vl K (p - invM) = …
    · simp only [vcb t (by omega), vcb i (by omega), vct _ h, vg, Q.vnat, Q.vtwo, pow_add, t4, H.vneg Q.mlt, kc, bet, ee,
        Nat.le_add_left, if_true, Nat.add_sub_cancel]
      --> ⊢ (↑t + 1) * ↑(cat t) * ↑(2 * t + 1) * (↑(2 * nn) * (↑(gc (t + (i + 1))) * ↑(cat (t + (i + 1))) * 4 ^ (nn - (t + (i + 1))))) * ((↑i + 1) * ↑(cat i)) * (4 ^ (nn - i) * 2 ^ 2) * -vl K invM = 4 ^ (nn - i) * ((↑i + 1) * (↑(gc (t + (i + 1))) * ↑(cat (t + (i + 1)) * (-2 * cat i) * ((2 * ↑t + 1) * (↑t + 1) * cat t)) * 4 ^ (nn - (t + (i + 1)))))
      exact Eq.trans (by rw [e4]; push_cast; ring) ((congrArg (· * _) Q.vM).trans (one_mul _))
    --> h : ¬t + (i + 1) < nn
    --> ⊢ … * (↑(2 * nn) * 0) * vl K (cb i) * vl K (two (2 * nn - 2 * i + 2)) * vl K (p - invM) = …
    · simp [gc, mono_zero 0 (not_lt.1 h)]
  --> vW : ∀ i < mm, vl K (FW i) = (aeval (ζ ^ i)) (ofCoeff nn wc)
  have vsp : vl K sp = 2 ^ prec := by simp [hsp, H.vpow, Q.vnat]
  have vsc : vl K sc = 2 ^ cprec := by simp [hsc, H.vpow, Q.vnat]
  have aC (x : K) (a : ℤ) : aeval x (C a) = a := by simp
  have vR (i) (h : i < mm) : vl K (VR i) = aeval (ζ ^ i) P3 := by
    simp only [P3, aeval_add, aeval_mul, aC, PD, PG, PW, hVR, H.vmod, vl_add, H.vmont, vD i h, vG i h, vW i h, hra, H.vpow, H.vmul, Q.vnat, vsp]
    --> ⊢ (aeval (ζ ^ i)) (ofCoeff nn fun i => gc (i + 1) * (↑i + 1)) * (↑(4 * cd) * 2 ^ prec * ↑16 ^ nn) + (aeval (ζ ^ i)) (ofCoeff nn gc) * (aeval (ζ ^ i)) (ofCoeff nn wc) * ↑(2 * cn) = ↑(4 * ↑cd * 2 ^ prec * 16 ^ nn) * (aeval (ζ ^ i)) (ofCoeff nn fun i => gc (i + 1) * (↑i + 1)) + ↑(2 * ↑cn) * ((aeval (ζ ^ i)) (ofCoeff nn gc) * (aeval (ζ ^ i)) (ofCoeff nn wc))
    push_cast; /-> ⊢ … * (4 * ↑cd * 2 ^ prec * 16 ^ nn) + … * (2 * ↑cn) = 4 * ↑cd * 2 ^ prec * 16 ^ nn * … + 2 * ↑cn * … -/ ring
  have vS (x : ℕ → ℕ) (P) (d : P.natDegree < 2 * nn) (h : ∀ i < mm, vl K (x i) = aeval (ζ ^ i) P) :
      (mul (mul (tot mm (fun i => mul (mont (x i) (x i) k) (FC ((mm - i) % mm)) k) (nat 1073741824) k p) invM k) 1 k : K) = sqI P := by
    rw [H.cmul, H.vmul, vt, dC.pair (P ^ 2) (by rw [natDegree_pow]; omega) fun i hi => by rw [H.vmul, H.vmont, h i hi, map_pow, sq],
      sum_congr rfl fun e he => by rw [vcb e (Finset.mem_range.1 he)], sqI]
    --> ⊢ (↑mm * ∑ e ∈ range mm, ↑((P ^ 2).coeff e) * ((↑e + 1) * ↑(cat e))) * vl K invM * ↑1 = ↑(∑ e ∈ range mm, (P ^ 2).coeff e * ((↑e + 1) * cat e))
    exact Eq.trans (by push_cast; ring) ((congrArg (· * _) Q.vM).trans (one_mul _))
  have v4 : vl K s4 = Z4 := by simp [hs4, vt, H.vmul, vg, Q.vtwo, two_two, Z4]
  have vu : vl K su = ZU := by
    rw [hsu, vt, ZU]; push_cast
    --> ⊢ ∑ i ∈ range nu, vl K (power (row (2 * nn + deg + i)) (nat 2) (3840 * i) k) = ∑ x ∈ range nu, ↑(rowZ (2 * nn + deg + x)) * 2 ^ (3840 * x)
    exact sum_congr rfl fun i hi => by rw [Finset.mem_range] at hi; /-> i : ℕ;  hi : i < nu  ⊢ vl K (power (row (2 * nn + deg + i)) (nat 2) (3840 * i) k) = ↑(rowZ (2 * nn + deg + i)) * 2 ^ (3840 * i) -/ rw [H.vpow, hrow _ (by omega), Q.vnat, Nat.cast_ofNat]
  rw [XX0, XX1, XX2, XX3, XX4, XX5]
  --> ⊢ … ∧ ↑r0 = ↑((Z0 - 2 ^ prec) ^ 2) ∧ ↑r1 = ↑(sqI P1) ∧ ↑r2 = ↑(sqI P2) ∧ ↑r3 = ↑(sqI P3) ∧ ↑r4 = ↑((ZU * Z4 - 2 ^ prec * 2 ^ prec) ^ 2) ∧ ↑r5 = ↑X5
  refine ⟨by simp only [h0, h1, h2, h3, h4, h5, H.mul_lt, and_self], ?_, h1 ▸ vS (fun i => mul (FG i) sc k + (p - mul (FE i) sp k)) P1 g1 fun i h => ?_,
    h2 ▸ vS (fun i => mul (FA i) sp k + (p - mul (FB i) (FG i) k)) P2 g2 fun i h => ?_, h3 ▸ vS _ P3 g3 vR, ?_, ?_⟩
  --> ⊢ ↑r0 = ↑((Z0 - 2 ^ prec) ^ 2)
  · simp [h0, H.cmul, H.vmul, hd0, vl_add, vt, ha, Q.vtwo, two_two, H.vneg (Nat.mod_lt _ H.pos), H.vmod, vsp, Z0]; /-> ⊢ (∑ x ∈ range nn, ↑(Onsager.mono 0 x) * 4 ^ x + -2 ^ prec) * (∑ x ∈ range nn, ↑(Onsager.mono 0 x) * 4 ^ x + -2 ^ prec) = (∑ x ∈ range nn, ↑(Onsager.mono 0 x) * 4 ^ x - 2 ^ prec) ^ 2 -/ ring
  --> i : ℕ;  h : i < mm  ⊢ vl K (mul (FG i) sc k + (p - mul (FE i) sp k)) = (aeval (ζ ^ i)) P1
  · simp only [P1, aeval_sub, aeval_mul, aC, PG, PE, vl_add, H.vnegmul, H.vmul, vG i h, vE i h, vsp, vsc]; push_cast; /-> ⊢ (aeval (ζ ^ i)) (ofCoeff nn gc) * 2 ^ cprec + -((aeval (ζ ^ i)) (ofCoeff dg fun i => rowZ (2 * nn + i)) * 2 ^ prec) = 2 ^ cprec * (aeval (ζ ^ i)) (ofCoeff nn gc) - 2 ^ prec * (aeval (ζ ^ i)) (ofCoeff dg fun i => rowZ (2 * nn + i)) -/ ring
  --> i : ℕ;  h : i < mm  ⊢ vl K (mul (FA i) sp k + (p - mul (FB i) (FG i) k)) = (aeval (ζ ^ i)) P2
  · simp only [P2, aeval_sub, aeval_mul, aC, PG, PA, PB, vl_add, H.vnegmul, H.vmul, vG i h, vA i h, vB i h, vsp]; push_cast; /-> ⊢ (aeval (ζ ^ i)) (ofCoeff nn (Onsager.mono 0)) * 2 ^ prec + -((aeval (ζ ^ i)) (ofCoeff nn (Onsager.mono nn)) * (aeval (ζ ^ i)) (ofCoeff nn gc)) = 2 ^ prec * (aeval (ζ ^ i)) (ofCoeff nn (Onsager.mono 0)) - (aeval (ζ ^ i)) (ofCoeff nn (Onsager.mono nn)) * (aeval (ζ ^ i)) (ofCoeff nn gc) -/ ring
  --> ⊢ ↑r4 = ↑((ZU * Z4 - 2 ^ prec * 2 ^ prec) ^ 2)
  · simp [h4, H.cmul, H.vmul, hd4, vl_add, H.vnegmul, vsp, v4, vu]; /-> ⊢ (↑ZU * ↑Z4 + -(2 ^ prec * 2 ^ prec)) * (↑ZU * ↑Z4 + -(2 ^ prec * 2 ^ prec)) = (↑ZU * ↑Z4 - 2 ^ prec * 2 ^ prec) ^ 2 -/ ring
  --> ⊢ ↑r5 = ↑X5
  have vT : ∑ i ∈ range nt, vl K (power (row (2 * nn + deg + (nu + i))) (nat 2) (3840 * i) k) = ZT := by
    rw [ZT]; push_cast
    --> ⊢ … = ∑ x ∈ range nt, ↑(rowZ (2 * nn + deg + (nu + x))) * 2 ^ (3840 * x)
    exact sum_congr rfl fun i hi => by rw [Finset.mem_range] at hi; /-> i : ℕ;  hi : i < nt  ⊢ … = ↑(rowZ (2 * nn + deg + (nu + i))) * 2 ^ (3840 * i) -/ rw [H.vpow, hrow _ (by omega), Q.vnat, Nat.cast_ofNat]
  have v5 : ∑ i ∈ range nn, vl K (mul (gg i) (ct i) k) = Z5 := by
    rw [Z5]; push_cast
    --> ⊢ ∑ i ∈ range nn, vl K (mul (gg i) (ct i) k) = ∑ x ∈ range nn, ↑(gc x) * ↑(cat x)
    exact sum_congr rfl fun i hi => by rw [H.vmul, vg, vct i (Finset.mem_range.1 hi)]
  have v6 : vl K s6 * LL = mm * (XI * 4 ^ nn) := by
    rw [cast_XI F (w := fun e => vl K (iv e)) fun e h => by simpa [H.cmul] using congrArg (Nat.cast (R := K)) (iv1 e h),
      hs6, vt, dO.pair P5 g5 fun i h => by
        --> i : ℕ;  h : i < mm
        --> ⊢ vl K (mul (mont (mont (mont (FA i) (FW i) k) rc k + (p - mul (FB i) (VR i) k)) (tw i) k) (FO ((mm - i) % mm)) k) = (aeval (ζ ^ i)) P5 * vl K (FO ((mm - i) % mm))
        simp only [P5, aeval_sub, aeval_mul, aC, aeval_X, PA, PW, PB, H.vmul, H.vmont, vl_add, H.vnegmul, vA i h, vW i h, vB i h, vR i h, htw, hrc, vsp, Q.vnat]
        push_cast; /-> ⊢ ((aeval (ζ ^ i)) (ofCoeff nn (Onsager.mono 0)) * (aeval (ζ ^ i)) (ofCoeff nn wc) * (↑cn * 2 ^ prec) + -((aeval (ζ ^ i)) (ofCoeff nn (Onsager.mono nn)) * (aeval (ζ ^ i)) P3)) * ζ ^ i * vl K (FO ((mm - i) % mm)) = ζ ^ i * (↑cn * 2 ^ prec * ((aeval (ζ ^ i)) (ofCoeff nn (Onsager.mono 0)) * (aeval (ζ ^ i)) (ofCoeff nn wc)) - (aeval (ζ ^ i)) (ofCoeff nn (Onsager.mono nn)) * (aeval (ζ ^ i)) P3) * vl K (FO ((mm - i) % mm)) -/ ring]
    --> ⊢ (↑mm * ∑ e ∈ range (3 * nn), ↑(P5.coeff e) * vl K (mul (iv e) (two (2 * e)) k)) * ↑LL = ↑mm * (↑LL * ∑ e ∈ range (3 * nn), ↑(P5.coeff e) * (vl K (iv e) * 4 ^ e))
    simp only [H.vmul, Q.vtwo, two_two]; /-> ⊢ (↑mm * ∑ x ∈ range (3 * nn), ↑(P5.coeff x) * (vl K (iv x) * 4 ^ x)) * ↑LL = ↑mm * (↑LL * ∑ x ∈ range (3 * nn), ↑(P5.coeff x) * (vl K (iv x) * 4 ^ x)) -/ ring
  have tl (n T c) : tot n T c k p < p := by rw [tot_def]; /-> ⊢ (mul (∑ i ∈ range n, T i / 1073741824) c k + ∑ i ∈ range n, T i % 1073741824) % p < p -/ exact Nat.mod_lt _ H.pos
  have vF := Q.vF
  --> vF : vl K invF * 2 ^ (2 * nn) = 1
  rw [two_two] at vF
  --> vF : vl K invF * 4 ^ nn = 1
  rw [X5, h5, H.cmul, H.vcommon hrr, ← Nat.cast_prod, ← LL, hd5]
  --> ⊢ vl K (mul (mul (mul (mul su s4 k + (p - tot nt (fun i => power (row (2 * nn + deg + (nu + i))) (nat 2) (3840 * i) k) (nat 1073741824) k p)) (nat cd) k + mul (tot nn (fun i => mul (gg i) (ct i) k) (nat 1073741824) k p) rc k) sp k) (two (2 * nn + 1)) k + mul (mul s6 invM k) invF k) * ↑LL * ↑1 = ↑(((ZU * Z4 - ZT) * ↑cd + Z5 * (↑cn * 2 ^ prec)) * 2 ^ prec * (4 ^ nn * 2) * ↑LL + XI)
  simp only [vl_add, H.vmul, H.vneg (tl _ _ _)]
  --> ⊢ (((vl K su * vl K s4 + -vl K (tot nt … (nat 1073741824) k p)) * vl K (nat cd) + vl K … * vl K rc) * vl K sp * vl K (two (2 * nn + 1)) + vl K s6 * vl K invM * vl K invF) * ↑LL * ↑1 = …
  rw [vt, vt, vT, v5, v4, vu, hrc, H.vmul, vsp, Q.vnat, Q.vnat, Q.vtwo, pow_succ, two_two]
  --> ⊢ (((↑ZU * ↑Z4 + -↑ZT) * ↑cd + ↑Z5 * (↑cn * 2 ^ prec)) * 2 ^ prec * (4 ^ nn * 2) + vl K s6 * vl K invM * vl K invF) * ↑LL * ↑1 = …
  push_cast
  --> ⊢ … * 1 = ((↑ZU * ↑Z4 - ↑ZT) * ↑cd + ↑Z5 * (↑cn * 2 ^ prec)) * 2 ^ prec * (4 ^ nn * 2) * ↑LL + ↑XI
  linear_combination vl K invM * vl K invF * v6 + XI * 4 ^ nn * vl K invF * Q.vM + XI * vF

def Residues : Prop := ∀ q < nprimes, (modulus q).Prime ∧ ∀ c < 6, (residue q c : ZMod (modulus q)) = XX c
lemma crt (F : Facts) (R : Residues) {c} (hc : c < 6) : 0 ≤ value c ∧ (|(XX c : ℝ)| + value c < radix nprimes → XX c = value c) := by
  obtain ⟨-, -, -, dec, -, mix, -⟩ := F.2.2.2.2.2.2
  --> dec : ∀ q < nprimes, pk (q + 1) < pk q ∧ pk q < 1073741824 ∧ mm < pk q
  --> mix : ∀ q < nprimes, mul (unitSquare q) 1 (pk q) = 1152921504606846976 % modulus q ∧ ∀ c < 6, residue q c = (mul (∑ i ∈ range nprimes, mul (mixed c i) (place q i) (pk q) / 1073741824) (mul 1073741824 (unitSquare q) (pk q)) (pk q) + ∑ i ∈ range nprimes, mul (mixed c i) (place q i) (pk q) % 1073741824) % modulus q
  have rad (q) : radix q = ∏ i ∈ range q, (modulus i : ℝ) := by
    induction q with
    --> ⊢ radix 0 = ∏ i ∈ range 0, ↑(modulus i)
    | zero => rw [radix]; /-> ⊢ (if 0 = 0 then 1 else radix (0 - 1) * ↑(modulus (0 - 1))) = ∏ i ∈ range 0, ↑(modulus i) -/ simp
    --> ih : radix q = ∏ i ∈ range q, ↑(modulus i)  ⊢ radix (q + 1) = ∏ i ∈ range (q + 1), ↑(modulus i)
    | succ q ih => rw [radix, prod_range_succ]; /-> ⊢ (if q + 1 = 0 then 1 else radix (q + 1 - 1) * ↑(modulus (q + 1 - 1))) = (∏ x ∈ range q, ↑(modulus x)) * ↑(modulus q) -/ simp [ih]
  obtain ⟨v, hv⟩ : ∃ v : ℕ, v = ∑ q ∈ range nprimes, mixed c q * ∏ i ∈ range q, modulus i := ⟨_, rfl⟩
  rw [show value c = v by rw [hv, value, Nat.cast_sum]; exact sum_congr rfl fun q _ => by rw [rad, Nat.cast_mul, Nat.cast_prod], rad]
  --> ⊢ 0 ≤ ↑v ∧ (|↑(XX c)| + ↑v < ∏ i ∈ range nprimes, ↑(modulus i) → ↑(XX c) = ↑v)
  refine ⟨Nat.cast_nonneg v, fun h => ?_⟩
  --> h : |↑(XX c)| + ↑v < ∏ i ∈ range nprimes, ↑(modulus i)  ⊢ ↑(XX c) = ↑v
  have lt (i j) (h : i < j) (hj : j < nprimes) : modulus j < modulus i := by
    rw [modulus, modulus]
    --> ⊢ 1073741824 * pk j + 1 < 1073741824 * pk i + 1
    refine Nat.add_lt_add_right (Nat.mul_lt_mul_of_pos_left ?_ (by norm_num)) 1
    --> ⊢ pk j < pk i
    induction j, h using Nat.le_induction with
    --> h : |↑(XX c)| + ↑v < ∏ i ∈ range nprimes, ↑(modulus i);  hj : i.succ < nprimes  ⊢ pk i.succ < pk i
    | base => exact (dec i (by omega)).1
    --> h : |↑(XX c)| + ↑v < ∏ i ∈ range nprimes, ↑(modulus i);  hmn✝ : i.succ ≤ j
    --> ih : j < nprimes → pk j < pk i;  hj : j + 1 < nprimes  ⊢ pk (j + 1) < pk i
    | succ j _ ih => exact (dec j (by omega)).1.trans (ih (by omega))
  have d : ∏ i ∈ range nprimes, (modulus i : ℤ) ∣ XX c - v := by
    refine prod_dvd_of_coprime (fun i hi j hj h => ?_) fun q hq => ?_
    --> i : ℕ;  hi : i ∈ ↑(range nprimes);  j : ℕ;  hj : j ∈ ↑(range nprimes);  h : i ≠ j
    --> ⊢ Function.onFun IsCoprime (fun i => ↑(modulus i)) i j
    · simp only [coe_range, Set.mem_Iio] at hi hj
      --> hi : i < nprimes;  hj : j < nprimes
      exact Nat.isCoprime_iff_coprime.2 ((Nat.coprime_primes (R i hi).1 (R j hj).1).2 (by have := lt i j; have := lt j i; /-> this✝ : i < j → j < nprimes → modulus j < modulus i;  this : j < i → i < nprimes → modulus i < modulus j  ⊢ modulus i ≠ modulus j -/ omega))
    --> q : ℕ;  hq : q ∈ range nprimes  ⊢ ↑(modulus q) ∣ XX c - ↑v
    rw [Finset.mem_range] at hq
    --> hq : q < nprimes
    have : Fact (modulus q).Prime := ⟨(R q hq).1⟩
    have H : Mod (ZMod (modulus q)) (pk q) (modulus q) := ⟨by rw [modulus], ZMod.natCast_self _⟩
    have n := H.vnat (mix q hq).1
    --> n : ∀ (i : ℕ), vl (ZMod (modulus q)) (mul i (unitSquare q) (pk q)) = ↑i
    have pl (i) : vl (ZMod (modulus q)) (place q i) = ∏ j ∈ range i, (modulus j : ZMod (modulus q)) := by
      induction i with
      --> ⊢ vl (ZMod (modulus q)) (place q 0) = ∏ j ∈ range 0, ↑(modulus j)
      | zero => rw [place, if_pos rfl, H.vmod, H.vword, prod_range_zero]
      --> ih : vl (ZMod (modulus q)) (place q i) = ∏ j ∈ range i, ↑(modulus j)
      --> ⊢ vl (ZMod (modulus q)) (place q (i + 1)) = ∏ j ∈ range (i + 1), ↑(modulus j)
      | succ i ih => rw [place, if_neg (by omega), H.vmul, n, Nat.add_sub_cancel, ih, prod_range_succ]
    have e : residue q c = tot nprimes (fun i => mul (mixed c i) (place q i) (pk q)) (mul 1073741824 (unitSquare q) (pk q)) (pk q) (modulus q) := by
      rw [tot_def]; /-> ⊢ residue q c = (mul (∑ i ∈ range nprimes, mul (mixed c i) (place q i) (pk q) / 1073741824) … (pk q) + ∑ i ∈ range nprimes, mul (mixed c i) (place q i) (pk q) % 1073741824) % modulus q -/ exact (mix q hq).2 c hc
    rw [← ZMod.intCast_eq_intCast_iff_dvd_sub, ← (R q hq).2 c hc, H.cast (residue q c), e, H.vtot (n _), hv, sum_mul]
    --> ⊢ ↑↑(∑ q ∈ range nprimes, mixed c q * ∏ i ∈ range q, modulus i) = ∑ i ∈ range nprimes, vl (ZMod (modulus q)) (mul (mixed c i) (place q i) (pk q)) * 1073741824 ^ 2
    push_cast
    --> ⊢ ∑ x ∈ range nprimes, ↑(mixed c x) * ∏ x ∈ range x, ↑(modulus x) = …
    exact sum_congr rfl fun i _ => by rw [H.vmul, pl, H.cast (mixed c i)]; /-> i : ℕ;  x✝ : i ∈ range nprimes  ⊢ vl (ZMod (modulus q)) (mixed c i) * 1073741824 ^ 2 * ∏ x ∈ range i, ↑(modulus x) = (vl (ZMod (modulus q)) (mixed c i) * ∏ j ∈ range i, ↑(modulus j)) * 1073741824 ^ 2 -/ ring
  have := Int.eq_zero_of_abs_lt_dvd d ((abs_sub _ _).trans_lt (by rw [Nat.abs_cast]; /-> ⊢ |XX c| + ↑v < ∏ i ∈ range nprimes, ↑(modulus i) -/ exact_mod_cast h))
  --> this : XX c - ↑v = 0
  exact_mod_cast sub_eq_zero.1 this

def evR (F : ℤ[X]) (s y : ℝ) : ℝ := aeval (4 * y) F / s
@[fun_prop] lemma cont_evR (F s) : Continuous (evR F s) := by unfold evR; /-> ⊢ Continuous fun y => (aeval (4 * y)) F / s -/ fun_prop
lemma evR_eq {F : ℤ[X]} {n} (h : F.natDegree < n) (s y) : evR F s y = ∑ e ∈ range n, F.coeff e * 4 ^ e / s * y ^ e := by
  rw [evR, aeval_eq_sum_range' h, sum_div]; /-> ⊢ ∑ i ∈ range n, F.coeff i • (4 * y) ^ i / s = ∑ e ∈ range n, ↑(F.coeff e) * 4 ^ e / s * y ^ e -/ exact sum_congr rfl fun e _ => by rw [zsmul_eq_mul]; /-> e : ℕ;  x✝ : e ∈ range n  ⊢ ↑(F.coeff e) * (4 * y) ^ e / s = ↑(F.coeff e) * 4 ^ e / s * y ^ e -/ ring
lemma isPoly_sum {n} (h : 0 < n) {f : ℝ → ℝ} {a : ℕ → ℝ} (e : ∀ y, f y = ∑ i ∈ range n, a i * y ^ i) : IsPoly n f :=
  ⟨∑ i ∈ range n, C (a i) * X ^ i, (natDegree_sum_le_of_forall_le _ _ fun i hi => (natDegree_C_mul_X_pow_le _ _).trans
    (Nat.le_sub_one_of_lt (Finset.mem_range.1 hi))).trans_lt (by omega), fun y => by simp [e, eval_finsetSum]⟩
lemma isPoly_evR {F : ℤ[X]} {n} (h : F.natDegree < n) (s) : IsPoly n (evR F s) := isPoly_sum (by omega) (evR_eq h s)
lemma sqI_eq {F : ℤ[X]} (h : (F ^ 2).natDegree < mm) (s) : sqI F / s ^ 2 = arcs fun y => evR F s y ^ 2 := by
  have e (y) : evR F s y ^ 2 = evR (F ^ 2) (s ^ 2) y := by simp [evR, div_pow]
  simp only [e, evR_eq h, arcs, sqI, Int.cast_sum]
  --> ⊢ (∑ x ∈ range mm, ↑((F ^ 2).coeff x * ((↑x + 1) * cat x))) / s ^ 2 = (∫ (t : ℝ) in 0..Real.pi, ∑ e ∈ range mm, ↑((F ^ 2).coeff e) * 4 ^ e / s ^ 2 * ((1 + Real.cos t) / 2) ^ e) / Real.pi
  rw [intervalIntegral.integral_finsetSum fun i _ => ii (by fun_prop), sum_div, sum_div]
  --> ⊢ ∑ i ∈ range mm, ↑((F ^ 2).coeff i * ((↑i + 1) * cat i)) / s ^ 2 = ∑ i ∈ range mm, (∫ (x : ℝ) in 0..Real.pi, ↑((F ^ 2).coeff i) * 4 ^ i / s ^ 2 * ((1 + Real.cos x) / 2) ^ i) / Real.pi
  refine sum_congr rfl fun i _ => ?_
  --> i : ℕ;  x✝ : i ∈ range mm
  --> ⊢ ↑((F ^ 2).coeff i * ((↑i + 1) * cat i)) / s ^ 2 = (∫ (x : ℝ) in 0..Real.pi, ↑((F ^ 2).coeff i) * 4 ^ i / s ^ 2 * ((1 + Real.cos x) / 2) ^ i) / Real.pi
  have := arcs_pow i
  --> this : (arcs fun x => x ^ i) = wal i
  rw [arcs] at this
  --> this : (∫ (t : ℝ) in 0..Real.pi, ((1 + Real.cos t) / 2) ^ i) / Real.pi = wal i
  rw [intervalIntegral.integral_const_mul, mul_div_assoc _ _ Real.pi, this, wal]; push_cast; /-> ⊢ ↑((F ^ 2).coeff i) * ((↑i + 1) * ↑(cat i)) / s ^ 2 = ↑((F ^ 2).coeff i) * 4 ^ i / s ^ 2 * ((↑i + 1) * ↑(cat i) / 4 ^ i) -/ field_simp
lemma der_sum {n} {f g : ℝ → ℝ} (a : ℕ → ℝ) (h0 : a n = 0) (hf : ∀ y, f y = ∑ i ∈ range n, a i * y ^ i)
    (hg : ∀ y, g y = ∑ i ∈ range n, a (i + 1) * ((i + 1) * y ^ i)) : Der f g := by
  rw [funext hf, funext hg]
  --> ⊢ Der (fun x => ∑ i ∈ range n, a i * x ^ i) fun x => ∑ i ∈ range n, a (i + 1) * ((↑i + 1) * x ^ i)
  refine ⟨by fun_prop, fun t => (HasDerivAt.fun_sum fun k _ => (hasDerivAt_pow k t).const_mul (a k)).congr_deriv ?_⟩
  --> t : ℝ
  --> ⊢ ∑ i ∈ range n, a i * (↑i * t ^ (i - 1)) = (fun x => ∑ i ∈ range n, a (i + 1) * ((↑i + 1) * x ^ i)) t
  simpa [h0] using (sum_range_succ (fun k => a k * (k * t ^ (k - 1))) n).symm.trans (sum_range_succ' _ _)

lemma basis_le {Y : ℝ} (h0 : 0 ≤ Y) (h4 : Y ≤ 4) {N n : ℕ} (h : n < N) : |∑ j ∈ range N, (-Y) ^ j * (n + j).choose (2 * j)| ≤ 2 * n + 1 := by
  obtain ⟨N, rfl⟩ : ∃ M, N = M + 1 := ⟨N - 1, by omega⟩
  --> ⊢ |∑ j ∈ range (N + 1), (-Y) ^ j * ↑((n + j).choose (2 * j))| ≤ 2 * ↑n + 1
  obtain ⟨b, hb⟩ : ∃ b : ℕ → ℝ, ∀ n, b n = ∑ j ∈ range (N + 1), (-Y) ^ j * (n + j).choose (2 * j) := ⟨_, fun _ => rfl⟩
  obtain ⟨c, hc⟩ : ∃ b : ℕ → ℝ, ∀ n, b n = ∑ j ∈ range (N + 1), (-Y) ^ j * (n + j).choose (2 * j + 1) := ⟨_, fun _ => rfl⟩
  suffices b n ^ 2 + Y * b n * c n + Y * c n ^ 2 = 1 ∧ |b n| ≤ 2 * n + 1 from hb n ▸ this.2
  induction n with
  | zero =>
    --> h : 0 < N + 1  ⊢ b 0 ^ 2 + Y * b 0 * c 0 + Y * c 0 ^ 2 = 1 ∧ |b 0| ≤ 2 * ↑0 + 1
    rw [show c 0 = 0 from (hc 0).trans (sum_eq_zero fun j _ => by rw [Nat.choose_eq_zero_of_lt (by omega)]; /-> j : ℕ;  x✝ : j ∈ range (N + 1)  ⊢ (-Y) ^ j * ↑0 = 0 -/ simp),
      hb, sum_range_succ', sum_eq_zero fun j _ => by rw [Nat.choose_eq_zero_of_lt (by omega)]; /-> j : ℕ;  x✝ : j ∈ range N  ⊢ (-Y) ^ (j + 1) * ↑0 = 0 -/ simp]
    --> ⊢ (0 + (-Y) ^ 0 * ↑((0 + 0).choose (2 * 0))) ^ 2 + Y * (0 + (-Y) ^ 0 * ↑((0 + 0).choose (2 * 0))) * 0 + Y * 0 ^ 2 = 1 ∧ |0 + (-Y) ^ 0 * ↑((0 + 0).choose (2 * 0))| ≤ 2 * ↑0 + 1
    simp
  | succ n ih =>
    --> ih : n < N + 1 → b n ^ 2 + Y * b n * c n + Y * c n ^ 2 = 1 ∧ |b n| ≤ 2 * ↑n + 1;  h : n + 1 < N + 1
    --> ⊢ b (n + 1) ^ 2 + Y * b (n + 1) * c (n + 1) + Y * c (n + 1) ^ 2 = 1 ∧ |b (n + 1)| ≤ 2 * ↑(n + 1) + 1
    obtain ⟨i1, i2⟩ := ih (by omega)
    --> i1 : b n ^ 2 + Y * b n * c n + Y * c n ^ 2 = 1;  i2 : |b n| ≤ 2 * ↑n + 1
    have r1 : c (n + 1) = b n + c n := by
      simp only [hb, hc, ← sum_add_distrib, add_right_comm n 1, Nat.choose_succ_succ', Nat.cast_add, mul_add]
    have r2 : b (n + 1) = b n - Y * c (n + 1) := by
      rw [hb, hb, sum_range_succ', sum_range_succ', hc, sum_range_succ, Nat.choose_eq_zero_of_lt (show n + 1 + N < 2 * N + 1 by omega)]
      --> ⊢ ∑ k ∈ range N, (-Y) ^ (k + 1) * ↑((n + 1 + (k + 1)).choose (2 * (k + 1))) + (-Y) ^ 0 * ↑((n + 1 + 0).choose (2 * 0)) = ∑ k ∈ range N, (-Y) ^ (k + 1) * ↑((n + (k + 1)).choose (2 * (k + 1))) + (-Y) ^ 0 * ↑((n + 0).choose (2 * 0)) - Y * (∑ x ∈ range N, (-Y) ^ x * ↑((n + 1 + x).choose (2 * x + 1)) + (-Y) ^ N * ↑0)
      simp only [Nat.cast_zero, mul_zero, add_zero, Nat.choose_zero_right, add_sub_right_comm, mul_sum, ← sum_sub_distrib]
      --> ⊢ … + (-Y) ^ 0 * ↑1 = ∑ x ∈ range N, ((-Y) ^ (x + 1) * ↑((n + (x + 1)).choose (2 * (x + 1))) - Y * ((-Y) ^ x * ↑((n + 1 + x).choose (2 * x + 1)))) + (-Y) ^ 0 * ↑1
      congr 1
      --> ⊢ ∑ k ∈ range N, (-Y) ^ (k + 1) * ↑((n + 1 + (k + 1)).choose (2 * (k + 1))) = ∑ x ∈ range N, ((-Y) ^ (x + 1) * ↑((n + (x + 1)).choose (2 * (x + 1))) - Y * ((-Y) ^ x * ↑((n + 1 + x).choose (2 * x + 1))))
      refine sum_congr rfl fun j _ => ?_
      --> j : ℕ;  x✝ : j ∈ range N
      --> ⊢ (-Y) ^ (j + 1) * ↑((n + 1 + (j + 1)).choose (2 * (j + 1))) = (-Y) ^ (j + 1) * ↑((n + (j + 1)).choose (2 * (j + 1))) - Y * ((-Y) ^ j * ↑((n + 1 + j).choose (2 * j + 1)))
      rw [show n + (j + 1) = n + 1 + j by ring, ← add_assoc, Nat.mul_succ, Nat.choose_succ_succ']; push_cast; /-> ⊢ (-Y) ^ (j + 1) * (↑((n + 1 + j).choose (2 * j + 1)) + ↑((n + 1 + j).choose (2 * j + 1 + 1))) = (-Y) ^ (j + 1) * ↑((n + 1 + j).choose (2 * j + 2)) - … -/ ring
    rw [r1] at r2
    --> r2 : b (n + 1) = b n - Y * (b n + c n)
    refine ⟨by rw [r2, r1]; linear_combination i1, ?_⟩
    --> ⊢ |b (n + 1)| ≤ 2 * ↑(n + 1) + 1
    have : |b (n + 1) + b n| ≤ 2 := abs_le_of_sq_le_sq (by
      --> ⊢ (b (n + 1) + b n) ^ 2 ≤ 2 ^ 2
      rw [r2]; linarith [mul_nonneg (mul_nonneg h0 (sub_nonneg.2 h4)) (sq_nonneg (b n + c n))]) zero_le_two
    rw [abs_le] at *; push_cast; /-> ih : n < N + 1 → b n ^ 2 + Y * b n * c n + Y * c n ^ 2 = 1 ∧ -(2 * ↑n + 1) ≤ b n ∧ b n ≤ 2 * ↑n + 1;  i2 : -(2 * ↑n + 1) ≤ b n ∧ b n ≤ 2 * ↑n + 1;  this : -2 ≤ b (n + 1) + b n ∧ b (n + 1) + b n ≤ 2  ⊢ -(2 * (↑n + 1) + 1) ≤ b (n + 1) ∧ b (n + 1) ≤ 2 * (↑n + 1) + 1 -/ constructor <;> linarith [i2.1, i2.2, this.1, this.2]
lemma ulp_pos : 0 < ulp := pow_pos two_pos _
lemma mono_sup (F : Facts) {o} (ho : o ≤ nn) :
    Sup (evR (ofCoeff nn (mono o)) ulp) (2 * nn ^ 2 * 1152921504606846976 ^ width / ulp) := fun y a b => by
  --> ⊢ |evR (ofCoeff nn (mono o)) ulp y| ≤ 2 * ↑nn ^ 2 * 1152921504606846976 ^ width / ulp
  have r (n) (h : n < 2 * nn) : |rowZ n| ≤ 1152921504606846976 ^ width := by
    obtain ⟨m, w⟩ := (shape F).2.2.2.2.2.2 n h
    --> m : minus n ≤ 1;  w : 10 * blocks n + 10 ≤ width
    refine le_trans ?_ (pow_le_pow_right₀ (by norm_num) w)
    --> ⊢ |rowZ n| ≤ 1152921504606846976 ^ (10 * blocks n + 10)
    rw [rowZ]
    --> ⊢ |∑ j ∈ range (10 * blocks n + 10), ↑(limb (n * width + j)) * 1152921504606846976 ^ j - ↑(minus n) * …| ≤ 1152921504606846976 ^ (10 * blocks n + 10)
    generalize 10 * blocks n + 10 = L
    --> L : ℕ  ⊢ |∑ j ∈ range L, … - ↑(minus n) * 1152921504606846976 ^ L| ≤ 1152921504606846976 ^ L
    have : ∑ j ∈ range L, (limb (n * width + j) : ℤ) * 1152921504606846976 ^ j ≤ 1152921504606846976 ^ L := by
      induction L with
      --> ⊢ ∑ j ∈ range 0, ↑(limb (n * width + j)) * 1152921504606846976 ^ j ≤ 1152921504606846976 ^ 0
      | zero => simp
      | succ L ih =>
        --> ih : ∑ j ∈ range L, ↑(limb (n * width + j)) * 1152921504606846976 ^ j ≤ 1152921504606846976 ^ L
        --> ⊢ ∑ j ∈ range (L + 1), ↑(limb (n * width + j)) * 1152921504606846976 ^ j ≤ 1152921504606846976 ^ (L + 1)
        have : limb (n * width + L) + 1 ≤ 1152921504606846976 := by
          generalize n * width + L = i; rw [limb]; /-> i : ℕ  ⊢ carried i % 1152921504606846976 + 1 ≤ 1152921504606846976 -/ exact Nat.mod_lt _ (by norm_num)
        zify at this
        --> this : ↑(limb (n * width + L)) + 1 ≤ 1152921504606846976
        rw [sum_range_succ, pow_succ]; /-> ⊢ ∑ x ∈ range L, ↑(limb (n * width + x)) * 1152921504606846976 ^ x + ↑(limb (n * width + L)) * 1152921504606846976 ^ L ≤ 1152921504606846976 ^ L * 1152921504606846976 -/ nlinarith [show (0 : ℤ) < 1152921504606846976 ^ L by positivity]
    exact abs_sub_le_of_nonneg_of_le (by positivity) this (by positivity) (mul_le_of_le_one_left (by positivity) (by exact_mod_cast m))
  rw [evR, abs_div, abs_of_pos ulp_pos, div_le_div_iff_of_pos_right ulp_pos, aeval_of,
    show ∑ i ∈ range nn, (mono o i : ℝ) * (4 * y) ^ i = ∑ n ∈ range nn, rowZ (o + n) * ∑ j ∈ range nn, (-(4 * y)) ^ j * (n + j).choose (2 * j) by
      simp only [mono, mul_sum, sum_mul, Int.cast_sum]; rw [sum_comm]
      --> ⊢ ∑ y_1 ∈ range nn, ∑ x ∈ range nn, ↑((-1) ^ x * (rowZ (o + y_1) * ↑((y_1 + x).choose (2 * x)))) * (4 * y) ^ x = ∑ x ∈ range nn, ∑ i ∈ range nn, ↑(rowZ (o + x)) * ((-(4 * y)) ^ i * ↑((x + i).choose (2 * i)))
      exact sum_congr rfl fun n _ => sum_congr rfl fun j _ => by rw [neg_pow (4 * y)]; push_cast; /-> n : ℕ;  x✝¹ : n ∈ range nn;  j : ℕ;  x✝ : j ∈ range nn  ⊢ (-1) ^ j * (↑(rowZ (o + n)) * ↑((n + j).choose (2 * j))) * (4 * y) ^ j = ↑(rowZ (o + n)) * ((-1) ^ j * (4 * y) ^ j * ↑((n + j).choose (2 * j))) -/ ring]
  --> ⊢ |∑ n ∈ range nn, ↑(rowZ (o + n)) * ∑ j ∈ range nn, (-(4 * y)) ^ j * ↑((n + j).choose (2 * j))| ≤ …
  refine (abs_sum_le_sum_abs _ _).trans ((sum_le_sum (g := fun _ => (1152921504606846976 : ℝ) ^ width * (2 * nn)) fun n hn => ?_).trans_eq (by simp; /-> ⊢ ↑nn * (1152921504606846976 ^ width * (2 * ↑nn)) = 2 * ↑nn ^ 2 * 1152921504606846976 ^ width -/ ring))
  --> n : ℕ;  hn : n ∈ range nn  ⊢ |…| ≤ 1152921504606846976 ^ width * (2 * ↑nn)
  rw [Finset.mem_range] at hn
  --> hn : n < nn
  rw [abs_mul]
  --> ⊢ |↑(rowZ (o + n))| * |…| ≤ …
  exact mul_le_mul (by exact_mod_cast r _ (by omega)) ((basis_le (by linarith) (by linarith) hn).trans (by norm_cast; omega)) (abs_nonneg _) (by positivity)

def potential (y : ℝ) : ℝ := ∑ j ∈ range nn, (∑ n ∈ range nn, 2 * cn / cd / ulp * (gc n * kc n j / 4 ^ n)) * y ^ j
lemma lam_frac : lam = 4 * (cn / cd) / Real.pi := by norm_num [lam, cn, cd]
lemma sixteen (n : ℕ) : (16 : ℝ) ^ n = 4 ^ n * 4 ^ n := by rw [← mul_pow]; norm_num
lemma int_PG (u) : ∫ v, sn u v * evR PG ulp (cz v ^ 2) = ∑ n ∈ range nn, gc n * 4 ^ n / ulp * ∫ v, sn u v * (cz v ^ 2) ^ n := by
  simp only [← integral_const_mul]
  --> ⊢ … = ∑ x ∈ range nn, ∫ (a : ↑Sph), ↑(gc x) * 4 ^ x / ulp * (sn u a * (cz a ^ 2) ^ x)
  rw [← integral_finsetSum _ fun n _ => cint (by fun_prop)]
  --> ⊢ … = ∫ (a : ↑Sph), ∑ i ∈ range nn, ↑(gc i) * 4 ^ i / ulp * (sn u a * (cz a ^ 2) ^ i)
  simp only [evR, PG, aeval_of, sum_div, mul_sum]
  --> ⊢ ∫ (v : ↑Sph), ∑ i ∈ range nn, sn u v * (↑(gc i) * (4 * cz v ^ 2) ^ i / ulp) = …
  congr 1; ext v; /-> v : ↑Sph  ⊢ … = ∑ i ∈ range nn, ↑(gc i) * 4 ^ i / ulp * (sn u v * (cz v ^ 2) ^ i) -/ exact sum_congr rfl fun n _ => by ring
lemma potential_eq (u) : potential (cz u ^ 2) = 2 * lam * ∫ v, sn u v * evR PG ulp (cz v ^ 2) := by
  simp only [int_PG, potential, sum_mul, mul_sum]
  --> ⊢ ∑ x ∈ range nn, ∑ i ∈ range nn, 2 * ↑cn / ↑cd / ulp * (↑(gc i) * ↑(kc i x) / 4 ^ i) * (cz u ^ 2) ^ x = ∑ i ∈ range nn, 2 * lam * (↑(gc i) * 4 ^ i / ulp * ∫ (v : ↑Sph), sn u v * (cz v ^ 2) ^ i)
  rw [sum_comm]
  --> ⊢ ∑ y ∈ range nn, ∑ x ∈ range nn, 2 * ↑cn / ↑cd / ulp * (↑(gc y) * ↑(kc y x) / 4 ^ y) * (cz u ^ 2) ^ x = …
  refine sum_congr rfl fun n hn => ?_
  --> n : ℕ;  hn : n ∈ range nn
  --> ⊢ ∑ x ∈ range nn, 2 * ↑cn / ↑cd / ulp * (↑(gc n) * ↑(kc n x) / 4 ^ n) * (cz u ^ 2) ^ x = 2 * lam * (↑(gc n) * 4 ^ n / ulp * ∫ (v : ↑Sph), sn u v * (cz v ^ 2) ^ n)
  have := funk_hecke n pole u
  --> this : ∫ (v : ↑Sph), sn u v * (dot pole v ^ 2) ^ n = Real.pi / 4 * ∑ k ∈ range (n + 1), ↑(kc n k) / 16 ^ n * (dot pole u ^ 2) ^ k
  simp only [dot_pole] at this
  --> this : ∫ (v : ↑Sph), sn u v * (cz v ^ 2) ^ n = Real.pi / 4 * ∑ x ∈ range (n + 1), ↑(kc n x) / 16 ^ n * (cz u ^ 2) ^ x
  rw [this, sum_subset (range_mono (Finset.mem_range.1 hn)) fun k _ hk => by simp [kc, show ¬k ≤ n by simpa using hk]]
  --> ⊢ … = 2 * lam * (↑(gc n) * 4 ^ n / ulp * (Real.pi / 4 * ∑ x ∈ range nn, ↑(kc n x) / 16 ^ n * (cz u ^ 2) ^ x))
  simp only [mul_sum]
  --> ⊢ … = ∑ i ∈ range nn, 2 * lam * (↑(gc n) * 4 ^ n / ulp * (Real.pi / 4 * (↑(kc n i) / 16 ^ n * (cz u ^ 2) ^ i)))
  refine sum_congr rfl fun j _ => ?_
  --> j : ℕ;  x✝ : j ∈ range nn
  --> ⊢ 2 * ↑cn / ↑cd / ulp * (↑(gc n) * ↑(kc n j) / 4 ^ n) * (cz u ^ 2) ^ j = 2 * lam * (↑(gc n) * 4 ^ n / ulp * (Real.pi / 4 * (↑(kc n j) / 16 ^ n * (cz u ^ 2) ^ j)))
  rw [lam_frac, sixteen]; /-> ⊢ … = 2 * (4 * (↑cn / ↑cd) / Real.pi) * (↑(gc n) * 4 ^ n / ulp * (Real.pi / 4 * (↑(kc n j) / (4 ^ n * 4 ^ n) * (cz u ^ 2) ^ j))) -/ field_simp

lemma pin {x v s m b R : ℝ} (s0 : 0 < s) (e : x / s = m) (h : |x| + v < R → x = v) (hm : |m| ≤ b) (hb : v + s * b < R) : m = v / s := by
  rw [← e, abs_div, abs_of_pos s0, div_le_iff₀' s0] at hm
  --> hm : |x| ≤ s * b
  rw [← h (by linarith), e]

/-- The certificate is a density in the convex region, with a tiny residual and a known free energy. -/
theorem certificate (F : Facts) (R : Residues) : ∃ (g : ℝ → ℝ) (C : ℝ), Continuous g ∧ Density (fun u => g (cz u ^ 2)) ∧
    lam * avg (fun u => g (cz u ^ 2)) 1 ≤ 0.49 ∧
    (∀ u, |Real.log (g (cz u ^ 2)) + 2 * lam * (∫ v, sn u v * g (cz v ^ 2)) - C| ≤ 4 * (eps * growth)) ∧
    guess - 1 - Real.log inverse - 10 * (eps * growth) ^ 2 ≤ free lam (fun u => g (cz u ^ 2)) ∧
    free lam (fun u => g (cz u ^ 2)) ≤ guess - 1 - Real.log inverse + 420 * (eps * growth) ^ 2 := by
  obtain ⟨⟨e1, e2, e3, e4, cd0, s5, -⟩, -, ⟨rc, rl⟩, -, -, -, ⟨p5, hE, small, η0, c1⟩, ⟨v0, v1, v2, v3, v4, v5⟩, room, ⟨u0, u1, hg⟩, -⟩ := F.2.2.2.2.2.2
  --> e1 : dg = deg;  e2 : 0 < dg;  e3 : dg ≤ nn;  e4 : mm = 4 * nn;  cd0 : 0 < cd;  s5 : sizes 5 = 1
  --> rc : ∀ k < deg, rowValue (2 * nn + k) = centre k
  --> rl : ∀ j < nu + nt, rowValue (2 * nn + deg + j) = lit j;  p5 : 0 < scale5
  --> hE : Real.exp (2 * lam) ≤ growth;  small : eps * growth ^ 6 ≤ 0.25;  η0 : 0 ≤ Numerics.eta
  --> c1 : 1 ≤ crude;  v0 : value 0 ≤ 0;  v1 : value 1 / scale1 ^ 2 ≤ (Numerics.eta / 2) ^ 2
  --> v2 : value 2 / (ulp ^ 2) ^ 2 ≤ (eps * growth / (4 * ↑nn)) ^ 2
  --> v3 : value 3 / scale3 ^ 2 ≤ (eps / (4 * ↑nn)) ^ 2;  v4 : value 4 / (ulp ^ 2) ^ 2 ≤ eps ^ 2
  --> v5 : value 5 / scale5 ≤ 410 * (eps * growth) ^ 2
  --> room : ∀ c < 6, value c + (scale1 * (crude + ∑ k ∈ range deg, |coef 2 0 k|)) ^ 2 + 12 * ((ulp ^ 2) ^ 2 + ulp ^ 2 + scale3 ^ 2 + scale5) * crude ^ 4 < radix nprimes
  --> u0 : 0 < inverse;  u1 : inverse ≤ 1;  hg : |guess| ≤ crude
  obtain ⟨g1, g2, g3, g5⟩ := degrees F
  --> g1 : P1.natDegree < 2 * nn;  g2 : P2.natDegree < 2 * nn;  g3 : P3.natDegree < 2 * nn
  --> g5 : P5.natDegree < 3 * nn
  have l0 := F.2.1.1
  --> l0 : 0 < lam
  have up := ulp_pos
  --> up : 0 < ulp
  have p1 : 0 < scale1 := mul_pos up (pow_pos two_pos _)
  have p3 : 0 < scale3 := by unfold scale3; /-> ⊢ 0 < ↑cd * ulp ^ 2 * 16 ^ nn -/ positivity
  have ε0 : 0 < eps := one_div_pos.2 (pow_pos two_pos _)
  have E0 := (Real.exp_pos _).trans_le hE
  --> E0 : 0 < growth
  have dg' (a) : (ofCoeff nn a).natDegree < nn := (deg_of _ _).trans_lt (by omega)
  have sq' {P : ℤ[X]} (h : P.natDegree < 2 * nn) := sqI_eq (F := P) (by rw [natDegree_pow]; /-> P : ℤ[X];  h : P.natDegree < 2 * nn  ⊢ 2 * P.natDegree < mm -/ omega)
  --> sq' : ∀ {P : ℤ[X]}, P.natDegree < 2 * nn → ∀ (s : ℝ), ↑(sqI P) / s ^ 2 = arcs fun y => evR P s y ^ 2
  have rv (n) : (rowZ n : ℝ) = rowValue n := by simp [rowZ_def, rowValue]
  have ul : (2 : ℝ) ^ prec = ulp := rfl
  have aC (x : ℝ) (a : ℤ) : aeval x (C a) = a := by simp
  have Dg : Der (evR PG ulp) (evR PD (ulp / 4)) := der_sum (n := nn) (fun i => gc i * 4 ^ i / ulp) (by simp [gc, mono_zero])
    (fun y => by simp only [evR, PG, aeval_of, sum_div]; /-> y : ℝ  ⊢ ∑ i ∈ range nn, ↑(gc i) * (4 * y) ^ i / ulp = ∑ i ∈ range nn, ↑(gc i) * 4 ^ i / ulp * y ^ i -/ exact sum_congr rfl fun i _ => by ring)
    (fun y => by simp only [evR, PD, aeval_of, sum_div]; /-> y : ℝ  ⊢ ∑ i ∈ range nn, ↑(gc (i + 1) * (↑i + 1)) * (4 * y) ^ i / (ulp / 4) = ∑ i ∈ range nn, ↑(gc (i + 1)) * 4 ^ (i + 1) / ulp * ((↑i + 1) * y ^ i) -/ exact sum_congr rfl fun i _ => by push_cast; /-> i : ℕ;  x✝ : i ∈ range nn  ⊢ ↑(gc (i + 1)) * (↑i + 1) * (4 * y) ^ i / (ulp / 4) = ↑(gc (i + 1)) * 4 ^ (i + 1) / ulp * ((↑i + 1) * y ^ i) -/ ring)
  obtain ⟨V', dV⟩ : ∃ V' : ℝ → ℝ, ∀ y, V' y = 2 * cn / cd * evR PW (ulp * 16 ^ nn) y := ⟨_, fun _ => rfl⟩
  have DV : Der potential V' := der_sum (n := nn) (fun j => ∑ n ∈ range nn, 2 * cn / cd / ulp * (gc n * kc n j / 4 ^ n))
    (sum_eq_zero fun n h => by rw [kc, if_neg (by simpa using h)]; simp) (fun _ => rfl) fun y => by
      --> y : ℝ
      --> ⊢ V' y = ∑ i ∈ range nn, (∑ n ∈ range nn, 2 * ↑cn / ↑cd / ulp * (↑(gc n) * ↑(kc n (i + 1)) / 4 ^ n)) * ((↑i + 1) * y ^ i)
      simp only [dV, evR, PW, aeval_of, wc, sum_div, mul_sum, sum_mul, Int.cast_sum]
      --> ⊢ ∑ x ∈ range nn, ∑ i ∈ range nn, 2 * ↑cn / ↑cd * (↑(4 ^ (nn - x) * ((↑x + 1) * (gc i * kc i (x + 1) * 4 ^ (nn - i)))) * (4 * y) ^ x / (ulp * 16 ^ nn)) = ∑ x ∈ range nn, ∑ i ∈ range nn, 2 * ↑cn / ↑cd / ulp * (↑(gc i) * ↑(kc i (x + 1)) / 4 ^ i) * ((↑x + 1) * y ^ x)
      refine sum_congr rfl fun i hi => sum_congr rfl fun n hn => ?_
      --> i : ℕ;  hi : i ∈ range nn;  n : ℕ;  hn : n ∈ range nn
      --> ⊢ 2 * ↑cn / ↑cd * (↑(4 ^ (nn - i) * ((↑i + 1) * (gc n * kc n (i + 1) * 4 ^ (nn - n)))) * (4 * y) ^ i / (ulp * 16 ^ nn)) = 2 * ↑cn / ↑cd / ulp * (↑(gc n) * ↑(kc n (i + 1)) / 4 ^ n) * ((↑i + 1) * y ^ i)
      push_cast
      --> ⊢ 2 * ↑cn / ↑cd * (4 ^ (nn - i) * ((↑i + 1) * (↑(gc n) * ↑(kc n (i + 1)) * 4 ^ (nn - n))) * (4 * y) ^ i / (ulp * 16 ^ nn)) = …
      rw [pow_sub₀ _ four_ne_zero (Finset.mem_range.1 hi).le, pow_sub₀ _ four_ne_zero (Finset.mem_range.1 hn).le, sixteen, mul_pow]; /-> ⊢ 2 * ↑cn / ↑cd * (4 ^ nn * (4 ^ i)⁻¹ * ((↑i + 1) * (↑(gc n) * ↑(kc n (i + 1)) * (4 ^ nn * (4 ^ n)⁻¹))) * (4 ^ i * y ^ i) / (ulp * (4 ^ nn * 4 ^ nn))) = … -/ field_simp
  have DG : Der (fun z => z * evR PA ulp (z ^ 2)) fun z => evR PG ulp (z ^ 2) := by
    refine ⟨by fun_prop, fun t => ((HasDerivAt.fun_sum (u := range nn) fun i _ => ((der_pow (2 * i)).2 t).const_mul
      (mono 0 i * 4 ^ i / ulp)).congr_deriv ?_).congr_of_eventuallyEq (.of_forall fun z => ?_)⟩ <;>
    simp only [evR, PG, PA, aeval_of, gc, sum_div, mul_sum] <;> exact sum_congr rfl fun i _ => by push_cast; ring
  have Dγ : Der (evR PA ulp) fun y => aeval (4 * y) (derivative PA) * (4 * 1) / ulp :=
    ⟨by fun_prop, fun t => ((PA.hasDerivAt_aeval (4 * t)).comp t (h := fun y : ℝ => 4 * y) ((hasDerivAt_id' t).const_mul 4)).div_const _⟩
  have cA := cont_evR PA ulp
  --> cA : Continuous (evR PA ulp)
  obtain ⟨sA, sB, sG, sD, sV, sW⟩ : Sup (evR PA ulp) crude ∧ Sup (evR PB ulp) crude ∧ Sup (evR PG ulp) crude ∧
      Sup (evR PD (ulp / 4)) crude ∧ Sup potential crude ∧ Sup V' crude := by
    have sA : Sup (evR PA ulp) _ := mono_sup F (Nat.zero_le _)
    --> sA : Sup (evR PA ulp) (2 * ↑nn ^ 2 * 1152921504606846976 ^ width / ulp)
    have sB : Sup (evR PB ulp) _ := mono_sup F le_rfl
    --> sB : Sup (evR PB ulp) (2 * ↑nn ^ 2 * 1152921504606846976 ^ width / ulp)
    have mk {f f' C} (p : IsPoly nn f) (s : Sup f C) (d : Der f f') : Sup f' (markov * C) :=
      (p.markov (abs_le.1 (Sup.arcs fun y a b => by rw [abs_abs]; exact s y a b)).2).2 _ d
    have m1 : 1 ≤ markov := by
      have : (1 : ℝ) ≤ nn ^ 3 := one_le_pow₀ (by norm_cast; /-> ⊢ 1 ≤ nn -/ omega)
      unfold markov; /-> ⊢ 1 ≤ 4 * ↑nn ^ 3 -/ linarith only [this]
    unfold crude
    generalize 2 * (nn : ℝ) ^ 2 * 1152921504606846976 ^ width / ulp = c at sA sB ⊢
    --> c : ℝ;  sA : Sup (evR PA ulp) c;  sB : Sup (evR PB ulp) c
    --> ⊢ Sup (evR PA ulp) (3 * markov ^ 2 * (1 + 2 * lam) * c) ∧ Sup (evR PB ulp) (3 * markov ^ 2 * (1 + 2 * lam) * c) ∧ Sup (evR PG ulp) (3 * markov ^ 2 * (1 + 2 * lam) * c) ∧ Sup (evR PD (ulp / 4)) (3 * markov ^ 2 * (1 + 2 * lam) * c) ∧ Sup potential (3 * markov ^ 2 * (1 + 2 * lam) * c) ∧ Sup V' (3 * markov ^ 2 * (1 + 2 * lam) * c)
    have c0 := sA.nonneg
    --> c0 : 0 ≤ c
    have a1 := le_mul_of_one_le_left c0 m1
    --> a1 : c ≤ markov * c
    have a2 := le_mul_of_one_le_left (c0.trans a1) m1
    --> a2 : markov * c ≤ markov * (markov * c)
    have sG : Sup (evR PG ulp) (3 * markov * c) := fun y a b => by
      --> y : ℝ;  a : 0 ≤ y;  b : y ≤ 1  ⊢ |evR PG ulp y| ≤ 3 * markov * c
      have := (DG.2 √y).unique ((hasDerivAt_id' _).fun_mul (by simpa only [sub_zero] using (Dγ.sq 0).2 √y))
      --> this : (fun z => evR PG ulp (z ^ 2)) √y = 1 * evR PA ulp (√y ^ 2) + √y * (2 * (√y * ((aeval (4 * √y ^ 2)) (derivative PA) * (4 * 1) / ulp)))
      rw [mul_left_comm √y, ← mul_assoc √y, ← sq, one_mul] at this
      --> this : (fun z => evR PG ulp (z ^ 2)) √y = evR PA ulp (√y ^ 2) + 2 * (√y ^ 2 * …)
      simp only [Real.sq_sqrt a] at this
      --> this : evR PG ulp y = evR PA ulp y + 2 * (y * ((aeval (4 * y)) (derivative PA) * (4 * 1) / ulp))
      rw [this]
      --> ⊢ |evR PA ulp y + 2 * (y * ((aeval (4 * y)) (derivative PA) * (4 * 1) / ulp))| ≤ 3 * markov * c
      exact (sA.add (sup_two.mul (sup_id.mul (mk (isPoly_evR (dg' _) _) sA Dγ))) y a b).trans (by linarith only [a1])
    have sV : Sup potential (2 * lam * (3 * markov * c)) := fun y a b => by
      --> y : ℝ;  a : 0 ≤ y;  b : y ≤ 1  ⊢ |potential y| ≤ 2 * lam * (3 * markov * c)
      obtain ⟨v, rfl⟩ := onto y a b
      --> v : ↑Sph;  a : 0 ≤ cz v ^ 2;  b : cz v ^ 2 ≤ 1  ⊢ |potential (cz v ^ 2)| ≤ 2 * lam * (3 * markov * c)
      rw [potential_eq, abs_mul, abs_of_pos (by linarith only [l0])]
      --> ⊢ 2 * lam * |∫ (v_1 : ↑Sph), sn v v_1 * evR PG ulp (cz v_1 ^ 2)| ≤ 2 * lam * (3 * markov * c)
      refine mul_le_mul_of_nonneg_left (abs_int_le fun w => le_trans ?_ (sG.sph w)) (by linarith only [l0])
      --> w : ↑Sph  ⊢ |sn v w * evR PG ulp (cz w ^ 2)| ≤ |evR PG ulp (cz w ^ 2)|
      rw [abs_mul, abs_of_nonneg (sn_nonneg _ _)]; /-> ⊢ sn v w * |evR PG ulp (cz w ^ 2)| ≤ |evR PG ulp (cz w ^ 2)| -/ exact mul_le_of_le_one_left (abs_nonneg _) (sn_le _ _)
    refine ⟨sA.mono ?_, sB.mono ?_, sG.mono ?_, (mk (isPoly_evR (dg' _) _) sG Dg).mono ?_, sV.mono ?_,
      (mk (isPoly_sum (by omega) fun _ => rfl) sV DV).mono ?_⟩ <;>
    linarith only [c0, a1, a2, mul_le_mul_of_nonneg_left a2 l0.le, mul_nonneg l0.le (c0.trans a1)]
  have q1 (u) : evR P1 scale1 u = evR PG ulp u - ev (coef 2 0) u := by
    have : aeval (4 * u) PE = 2 ^ cprec * ev (coef 2 0) u := by
      rw [PE, aeval_of, e1, ev, mul_sum]
      --> ⊢ ∑ i ∈ range deg, ↑(rowZ (2 * nn + i)) * (4 * u) ^ i = ∑ i ∈ range deg, 2 ^ cprec * (coef 2 0 i * u ^ i)
      refine sum_congr rfl fun i hi => ?_
      --> i : ℕ;  hi : i ∈ range deg  ⊢ ↑(rowZ (2 * nn + i)) * (4 * u) ^ i = 2 ^ cprec * (coef 2 0 i * u ^ i)
      rw [rv, rc i (Finset.mem_range.1 hi), show centre i = coef 2 0 i * 2 ^ cprec / 4 ^ i by unfold centre cprec; with_reducible rfl, mul_pow]; /-> ⊢ coef 2 0 i * 2 ^ cprec / 4 ^ i * (4 ^ i * u ^ i) = 2 ^ cprec * (coef 2 0 i * u ^ i) -/ field_simp
    simp only [evR, P1, aeval_sub, aeval_mul, aC, this, scale1]; push_cast; rw [ul]; /-> ⊢ (2 ^ cprec * (aeval (4 * u)) PG - ulp * (2 ^ cprec * ev (coef 2 0) u)) / (ulp * 2 ^ cprec) = (aeval (4 * u)) PG / ulp - ev (coef 2 0) u -/ field_simp
  have q2 : evR P2 (ulp ^ 2) = fun y => evR PA ulp y - evR PB ulp y * evR PG ulp y := by
    ext y; simp only [evR, P2, aeval_sub, aeval_mul, aC]; push_cast; rw [ul]; /-> y : ℝ  ⊢ (ulp * (aeval (4 * y)) PA - (aeval (4 * y)) PB * (aeval (4 * y)) PG) / ulp ^ 2 = (aeval (4 * y)) PA / ulp - (aeval (4 * y)) PB / ulp * ((aeval (4 * y)) PG / ulp) -/ field_simp
  have q3 : evR P3 scale3 = fun y => evR PD (ulp / 4) y + evR PG ulp y * V' y := by
    ext y; simp only [dV, evR, P3, aeval_add, aeval_mul, aC, scale3]; push_cast; rw [ul]; /-> y : ℝ  ⊢ (4 * ↑cd * ulp * 16 ^ nn * (aeval (4 * y)) PD + 2 * ↑cn * ((aeval (4 * y)) PG * (aeval (4 * y)) PW)) / (↑cd * ulp ^ 2 * 16 ^ nn) = (aeval (4 * y)) PD / (ulp / 4) + (aeval (4 * y)) PG / ulp * (2 * ↑cn / ↑cd * ((aeval (4 * y)) PW / (ulp * 16 ^ nn))) -/ field_simp
  have qU : inverse = ZU / ulp := by
    rw [inverse, ZU]; push_cast
    --> ⊢ (∑ j ∈ range nu, lit j * 2 ^ (3840 * j)) / ulp = (∑ x ∈ range nu, ↑(rowZ (2 * nn + deg + x)) * 2 ^ (3840 * x)) / ulp
    exact congrArg (· / _) (sum_congr rfl fun i hi => by rw [Finset.mem_range] at hi; /-> i : ℕ;  hi : i < nu  ⊢ lit i * 2 ^ (3840 * i) = ↑(rowZ (2 * nn + deg + i)) * 2 ^ (3840 * i) -/ rw [rv, rl _ (by omega)])
  have qT : guess = ZT / ulp ^ 2 := by
    rw [guess, ZT]; push_cast
    --> ⊢ (∑ j ∈ range nt, lit (nu + j) * 2 ^ (3840 * j)) / ulp ^ 2 = (∑ x ∈ range nt, ↑(rowZ (2 * nn + deg + (nu + x))) * 2 ^ (3840 * x)) / ulp ^ 2
    exact congrArg (· / _) (sum_congr rfl fun i hi => by rw [Finset.mem_range] at hi; /-> i : ℕ;  hi : i < nt  ⊢ lit (nu + i) * 2 ^ (3840 * i) = ↑(rowZ (2 * nn + deg + (nu + i))) * 2 ^ (3840 * i) -/ rw [rv, rl _ (by omega)])
  have q4 : evR PG ulp 1 = Z4 / ulp := by simp [evR, PG, aeval_of, Z4]
  have qV : potential 1 = 2 * cn / cd * Z5 / ulp := by
    have := potential_eq pole
    --> this : potential (cz pole ^ 2) = 2 * lam * ∫ (v : ↑Sph), sn pole v * evR PG ulp (cz v ^ 2)
    rw [show cz pole = 1 from rfl, one_pow, int_PG] at this
    --> this : potential 1 = 2 * lam * ∑ n ∈ range nn, ↑(gc n) * 4 ^ n / ulp * ∫ (v : ↑Sph), sn pole v * (cz v ^ 2) ^ n
    simp only [this, sn, dot_pole, wallis, Z5, Int.cast_sum, mul_sum, sum_div]
    --> ⊢ ∑ i ∈ range nn, 2 * lam * (↑(gc i) * 4 ^ i / ulp * (Real.pi / 4 * wal i / (↑i + 1))) = ∑ i ∈ range nn, 2 * ↑cn / ↑cd * ↑(gc i * cat i) / ulp
    exact sum_congr rfl fun i _ => by rw [lam_frac, wal]; push_cast; /-> i : ℕ;  x✝ : i ∈ range nn  ⊢ 2 * (4 * (↑cn / ↑cd) / Real.pi) * (↑(gc i) * 4 ^ i / ulp * (Real.pi / 4 * ((↑i + 1) * ↑(cat i) / 4 ^ i) / (↑i + 1))) = 2 * ↑cn / ↑cd * (↑(gc i) * ↑(cat i)) / ulp -/ field_simp
  have q5 : ∫ v, cz v ^ 2 * (evR PA ulp (cz v ^ 2) * V' (cz v ^ 2) - 2 * evR PB ulp (cz v ^ 2) * evR P3 scale3 (cz v ^ 2)) = XI / scale5 := by
    have a (y) : y * (evR PA ulp y * V' y - 2 * evR PB ulp y * evR P3 scale3 y) = evR P5 (2 * ulp * scale3) y := by
      simp only [dV, evR, P5, aeval_sub, aeval_mul, aC, aeval_X, scale3]; push_cast; rw [ul]; field_simp; /-> ⊢ y * 2 ^ 2 * ((aeval (y * 4)) PA * ulp * ↑cn * (aeval (y * 4)) PW - (aeval (y * 4)) PB * (aeval (y * 4)) P3) = y * 4 * ((aeval (y * 4)) PA * ulp * ↑cn * (aeval (y * 4)) PW - (aeval (y * 4)) PB * (aeval (y * 4)) P3) -/ ring
    simp only [a]
    --> ⊢ ∫ (v : ↑Sph), evR P5 (2 * ulp * scale3) (cz v ^ 2) = ↑XI / scale5
    simp only [evR_eq g5]
    --> ⊢ ∫ (v : ↑Sph), ∑ e ∈ range (3 * nn), ↑(P5.coeff e) * 4 ^ e / (2 * ulp * scale3) * (cz v ^ 2) ^ e = ↑XI / scale5
    rw [integral_finsetSum _ fun i _ => cint (by fun_prop), eq_div_iff p5.ne', eq_div_of_mul_eq (by positivity)
      (cast_XI F (w := fun e => 1 / (2 * e + 1 : ℝ)) fun e _ => by field_simp), scale5, ← Nat.cast_prod, ← LL]
    --> ⊢ (∑ i ∈ range (3 * nn), ∫ (a : ↑Sph), ↑(P5.coeff i) * 4 ^ i / (2 * ulp * scale3) * (cz a ^ 2) ^ i) * (2 * ↑cd * ulp ^ 3 * 4 ^ nn * ↑LL) = (↑LL * ∑ e ∈ range (3 * nn), ↑(P5.coeff e) * (1 / (2 * ↑e + 1) * 4 ^ e)) / 4 ^ nn
    simp only [integral_const_mul, z_moment, sum_mul, mul_sum, sum_div]
    --> ⊢ ∑ i ∈ range (3 * nn), … * (1 / (2 * ↑i + 1)) * (2 * ↑cd * ulp ^ 3 * 4 ^ nn * ↑LL) = ∑ i ∈ range (3 * nn), ↑LL * (↑(P5.coeff i) * (1 / (2 * ↑i + 1) * 4 ^ i)) / 4 ^ nn
    exact sum_congr rfl fun i _ => by rw [scale3, sixteen]; /-> i : ℕ;  x✝ : i ∈ range (3 * nn)  ⊢ ↑(P5.coeff i) * 4 ^ i / (2 * ulp * (↑cd * ulp ^ 2 * (4 ^ nn * 4 ^ nn))) * (1 / (2 * ↑i + 1)) * (2 * ↑cd * ulp ^ 3 * 4 ^ nn * ↑LL) = … -/ field_simp
  have k2 : crude ^ 2 ≤ crude ^ 4 := pow_le_pow_right₀ c1 (by norm_num)
  have k3 : crude ^ 3 ≤ crude ^ 4 := pow_le_pow_right₀ c1 (by norm_num)
  have k1 : crude ≤ crude ^ 2 := le_self_pow₀ c1 (by norm_num)
  have k0 : 0 ≤ crude ^ 4 := by positivity
  have fix {c} (hc : c < 6) {s m : ℝ} (s0 : 0 < s) (hs : s = (ulp ^ 2) ^ 2 ∨ s = ulp ^ 2 ∨ s = scale3 ^ 2 ∨ s = scale5)
      (e : XX c / s = m) (hm : |m| ≤ 12 * crude ^ 4) : m = value c / s := by
    refine pin s0 e (crt F R hc).2 hm ?_
    --> ⊢ value c + s * (12 * crude ^ 4) < radix nprimes
    have : s ≤ (ulp ^ 2) ^ 2 + ulp ^ 2 + scale3 ^ 2 + scale5 := by
      rcases hs with h | h | h | h <;> linarith only [h, sq_nonneg (ulp ^ 2), sq_nonneg ulp, sq_nonneg scale3, p5]
    refine lt_of_le_of_lt (add_le_add (le_add_of_nonneg_right (sq_nonneg _)) ?_) (room c hc)
    --> ⊢ s * (12 * crude ^ 4) ≤ 12 * ((ulp ^ 2) ^ 2 + ulp ^ 2 + scale3 ^ 2 + scale5) * crude ^ 4
    linarith only [mul_le_mul_of_nonneg_right this k0]
  have sqle {x b : ℝ} (h : |x| ≤ b) : |x ^ 2| ≤ b ^ 2 := by rw [abs_pow]; /-> ⊢ |x| ^ 2 ≤ b ^ 2 -/ gcongr
  have sqle' {x b : ℝ} (h : |x| ≤ b) (hb : b ≤ 2 * crude ^ 2) : |x ^ 2| ≤ 12 * crude ^ 4 := (sqle (h.trans hb)).trans (by linarith only [k0])
  have sU : |inverse * evR PG ulp 1| ≤ crude := by
    rw [abs_mul, abs_of_pos u0]; /-> ⊢ inverse * |evR PG ulp 1| ≤ crude -/ exact (mul_le_of_le_one_left (abs_nonneg _) u1).trans (sG 1 zero_le_one le_rfl)
  have f0 := fix (c := 0) (m := (evR PA ulp 1 - 1) ^ 2) (by norm_num) (pow_pos up 2) (by simp)
    (by simp [XX0, ul, evR, PA, aeval_of, Z0]; /-> ⊢ (∑ x ∈ range nn, ↑(mono 0 x) * 4 ^ x - ulp) ^ 2 / ulp ^ 2 = ((∑ i ∈ range nn, ↑(mono 0 i) * 4 ^ i) / ulp - 1) ^ 2 -/ field_simp)
    (sqle' (abs_sub _ _) (by rw [abs_one]; /-> ⊢ |evR PA ulp 1| + 1 ≤ 2 * crude ^ 2 -/ linarith only [sA 1 zero_le_one le_rfl, c1, k1]))
  --> f0 : (evR PA ulp 1 - 1) ^ 2 = value 0 / ulp ^ 2
  have f4 := fix (c := 4) (m := (inverse * evR PG ulp 1 - 1) ^ 2) (by norm_num) (pow_pos (pow_pos up 2) 2) (by simp)
    (by simp [XX4, ul, q4, qU]; field_simp) (sqle' (abs_sub _ _) (by rw [abs_one]; /-> ⊢ |inverse * evR PG ulp 1| + 1 ≤ 2 * crude ^ 2 -/ linarith only [sU, c1, k1]))
  --> f4 : (inverse * evR PG ulp 1 - 1) ^ 2 = value 4 / (ulp ^ 2) ^ 2
  have s3 : Sup (evR P3 scale3) _ := q3 ▸ sD.add (sG.mul sW)
  --> s3 : Sup (evR P3 scale3) (crude + crude * crude)
  have s2 : Sup (evR P2 (ulp ^ 2)) _ := q2 ▸ sA.sub (sB.mul sG)
  --> s2 : Sup (evR P2 (ulp ^ 2)) (crude + crude * crude)
  have f2 := fix (c := 2) (m := arcs fun y => evR P2 (ulp ^ 2) y ^ 2) (by norm_num) (pow_pos (pow_pos up 2) 2) (by simp) (by rw [XX2]; exact sq' g2 (ulp ^ 2)) (Sup.arcs fun y a b => sqle' (s2 y a b) (by linarith only [k1]))
  --> f2 : (arcs fun y => evR P2 (ulp ^ 2) y ^ 2) = value 2 / (ulp ^ 2) ^ 2
  have f3 := fix (c := 3) (m := arcs fun y => evR P3 scale3 y ^ 2) (by norm_num) (pow_pos p3 2) (by simp) (by rw [XX3]; exact sq' g3 scale3) (Sup.arcs fun y a b => sqle' (s3 y a b) (by linarith only [k1]))
  --> f3 : (arcs fun y => evR P3 scale3 y ^ 2) = value 3 / scale3 ^ 2
  have f1 := pin (x := XX 1) (m := arcs fun y => evR P1 scale1 y ^ 2) (pow_pos p1 2) (by rw [XX1]; exact sq' g1 scale1) (crt F R (c := 1) (by norm_num)).2 (b := (crude + ∑ k ∈ range deg, |coef 2 0 k|) ^ 2)
    (Sup.arcs fun y a b => sqle (by
      --> y : ℝ;  a : 0 ≤ y;  b : y ≤ 1  ⊢ |evR P1 scale1 y| ≤ crude + ∑ k ∈ range deg, |coef 2 0 k|
      rw [q1]
      --> ⊢ |evR PG ulp y - ev (coef 2 0) y| ≤ crude + ∑ k ∈ range deg, |coef 2 0 k|
      refine (abs_sub _ _).trans (add_le_add (sG y a b) ((abs_sum_le_sum_abs _ _).trans (sum_le_sum fun i _ => ?_)))
      --> i : ℕ;  x✝ : i ∈ range deg  ⊢ |coef 2 0 i * y ^ i| ≤ |coef 2 0 i|
      rw [abs_mul, abs_of_nonneg (pow_nonneg a _)]; /-> ⊢ |coef 2 0 i| * y ^ i ≤ |coef 2 0 i| -/ exact mul_le_of_le_one_right (abs_nonneg _) (pow_le_one₀ a b)))
    (by rw [← mul_pow]; /-> ⊢ value 1 + (scale1 * (crude + ∑ k ∈ range deg, |coef 2 0 k|)) ^ 2 < radix nprimes -/ exact lt_of_le_of_lt (le_add_of_nonneg_right (by positivity)) (room 1 (by norm_num)))
  --> f1 : (arcs fun y => evR P1 scale1 y ^ 2) = value 1 / scale1 ^ 2
  have sI := abs_int_le (sup_id.mul ((sA.mul sW).sub ((sup_two.mul sB).mul s3))).sph
  --> sI : |∫ (u : ↑Sph), cz u ^ 2 * (evR PA ulp (cz u ^ 2) * V' (cz u ^ 2) - 2 * evR PB ulp (cz u ^ 2) * evR P3 scale3 (cz u ^ 2))| ≤ 1 * (crude * crude + 2 * crude * (crude + crude * crude))
  rw [q5] at sI
  --> sI : |↑XI / scale5| ≤ 1 * (crude * crude + 2 * crude * (crude + crude * crude))
  have f5 := fix (c := 5) (m := inverse * evR PG ulp 1 + potential 1 / 2 + XI / scale5 - guess) (by norm_num) p5 (by simp) (by
      --> ⊢ ↑(XX 5) / scale5 = inverse * evR PG ulp 1 + potential 1 / 2 + ↑XI / scale5 - guess
      have : (LL : ℝ) ≠ 0 := fun h => by rw [scale5, ← Nat.cast_prod, ← LL, h] at p5; /-> p5 : 0 < 2 * ↑cd * ulp ^ 3 * 4 ^ nn * 0;  h : ↑LL = 0  ⊢ False -/ simp at p5
      rw [XX5, X5, scale5, ← Nat.cast_prod, ← LL, qU, qT, q4, qV]; push_cast; rw [ul]; field_simp; ring) (by
      --> ⊢ |inverse * evR PG ulp 1 + potential 1 / 2 + ↑XI / scale5 - guess| ≤ 12 * crude ^ 4
      have := sV 1 zero_le_one le_rfl
      --> this : |potential 1| ≤ crude
      rw [abs_le] at this sI sU hg ⊢
      --> hg : -crude ≤ guess ∧ guess ≤ crude
      --> sU : -crude ≤ inverse * evR PG ulp 1 ∧ inverse * evR PG ulp 1 ≤ crude
      --> sI : -(1 * …) ≤ ↑XI / scale5 ∧ ↑XI / scale5 ≤ 1 * (crude * crude + 2 * crude * (crude + crude * crude))
      --> this : -crude ≤ potential 1 ∧ potential 1 ≤ crude
      --> ⊢ -(12 * crude ^ 4) ≤ … ∧ inverse * evR PG ulp 1 + potential 1 / 2 + ↑XI / scale5 - guess ≤ 12 * crude ^ 4
      constructor <;> linarith only [this.1, this.2, sI.1, sI.2, sU.1, sU.2, hg.1, hg.2, k0, k1, k2, k3])
  --> f5 : inverse * evR PG ulp 1 + potential 1 / 2 + ↑XI / scale5 - guess = value 5 / scale5
  have tiny {P : ℤ[X]} {s e : ℝ} (d : P.natDegree < 2 * nn) (e0 : 0 < e) (h : (arcs fun y => evR P s y ^ 2) ≤ (e / (4 * nn)) ^ 2) : Sup (evR P s) e := by
    have : 0 < nn := by omega
    exact ((isPoly_evR d s).markov (arcs_l1 (cont_evR _ _) (by positivity) h)).1.mono (le_of_eq (by push_cast; field_simp; /-> ⊢ 2 ^ 2 = 4 -/ norm_num))
  obtain ⟨mass, near⟩ := near_centre F s5 (g := fun u => evR PG ulp (cz u ^ 2)) (by fun_prop) (by
    --> ⊢ ∫ (u : ↑Sph), |evR PG ulp (cz u ^ 2) - pf 2 0 u| ≤ Numerics.eta
    have a := arcs_l1 (cont_evR _ _) (by positivity) (f1.trans_le v1)
    --> a : (arcs fun y => |evR P1 scale1 y|) ≤ Numerics.eta / 2
    simp only [pf, ← q1]
    --> ⊢ ∫ (u : ↑Sph), |evR P1 scale1 (cz u ^ 2)| ≤ Numerics.eta
    linarith only [a, int_le_arcs (cont_evR P1 scale1)])
  --> mass : ∫ (u : ↑Sph), |evR PG ulp (cz u ^ 2)| ≤ 3
  --> near : lam * avg (fun u => evR PG ulp (cz u ^ 2)) 1 ≤ 0.49
  obtain ⟨den, res, fe⟩ := stationary (T := inverse * evR PG ulp 1 + potential 1 / 2 + XI / scale5) l0.le DG cA (cont_evR PB ulp) Dg DV
    (sub_eq_zero.1 ((sq_nonpos_iff _).1 (f0.trans_le (div_nonpos_of_nonpos_of_nonneg v0 (sq_nonneg _))))) potential_eq mass
    (q3 ▸ tiny g3 ε0 (f3.trans_le v3)) (q2 ▸ tiny g2 (mul_pos ε0 E0) (f2.trans_le v2)) hE small u0 u1
    (abs_le_of_sq_le_sq (f4.trans_le v4) ε0.le) (by rw [← q5, q3])
  --> den : Density fun v => evR PG ulp (cz v ^ 2)
  --> res : ∀ (v : ↑Sph), |Real.log (evR PG ulp (cz v ^ 2)) + potential (cz v ^ 2) - (Real.log (evR PG ulp 1) + potential 1)| ≤ 4 * (eps * growth)
  --> fe : |(free lam fun v => evR PG ulp (cz v ^ 2)) - (inverse * evR PG ulp 1 + potential 1 / 2 + ↑XI / scale5 - 1 - Real.log inverse)| ≤ 10 * (eps * growth) ^ 2
  have := div_nonneg (crt F R (c := 5) (by norm_num)).1 p5.le
  --> this : 0 ≤ value 5 / scale5
  rw [abs_le] at fe
  --> fe : -(10 * (eps * growth) ^ 2) ≤ … ∧ (free lam fun v => evR PG ulp (cz v ^ 2)) - (inverse * evR PG ulp 1 + potential 1 / 2 + ↑XI / scale5 - 1 - Real.log inverse) ≤ 10 * (eps * growth) ^ 2
  exact ⟨_, _, cont_evR PG ulp, den, near, fun u => potential_eq u ▸ res u, by linarith only [fe.1, f5, this], by linarith only [fe.2, f5, v5]⟩

theorem conclusion (F : Facts) (R : Residues) {lo hi : ℝ} (h0 : lo ≤ target)
    (h1 : lo ≤ guess - 1 - Real.log inverse - 410 * (eps * growth) ^ 2)
    (h2 : guess - 1 - Real.log inverse + 420 * (eps * growth) ^ 2 < hi) : Claim lo ∧ ¬Claim hi := by
  obtain ⟨g, C, cg, den, near, res, a, b⟩ := certificate F R
  --> g : ℝ → ℝ;  C : ℝ;  cg : Continuous g;  den : Density fun u => g (cz u ^ 2)
  --> near : lam * avg (fun u => g (cz u ^ 2)) 1 ≤ 0.49
  --> res : ∀ (u : ↑Sph), |(Real.log (g (cz u ^ 2)) + 2 * lam * ∫ (v : ↑Sph), sn u v * g (cz v ^ 2)) - C| ≤ 4 * (eps * growth)
  --> a : guess - 1 - Real.log inverse - 10 * (eps * growth) ^ 2 ≤ free lam fun u => g (cz u ^ 2)
  --> b : (free lam fun u => g (cz u ^ 2)) ≤ guess - 1 - Real.log inverse + 420 * (eps * growth) ^ 2
  refine ⟨claim_of fun f hf => lam_eq ▸ le_trans (le_min h0 (by linarith)) (lower_bound F den (fun j u => by simp) near res hf),
    not_claim_of cg (fun y a b => ?_) den.one (lam_eq ▸ by linarith)⟩
  --> y : ℝ;  a : 0 ≤ y;  b : y ≤ 1  ⊢ 0 < g y
  obtain ⟨v, rfl⟩ := onto y a b
  --> v : ↑Sph;  a : 0 ≤ cz v ^ 2;  b : cz v ^ 2 ≤ 1  ⊢ 0 < g (cz v ^ 2)
  exact den.pos v

end Onsager
end

/-! ## One prime. The proofs of the transforms follow the stages in `numerics.py`. -/
noncomputable section
namespace Onsager
open Finset Numerics

lemma unpack {a b : ℕ} {x y : ℝ} (h : a + 1152921504606846976 * x = b + 1152921504606846976 * y) (ha : a < 1152921504606846976)
    (hb : b < 1152921504606846976) (hx : ∃ n : ℕ, x = n) (hy : ∃ n : ℕ, y = n) : a = b ∧ x = y := by
  obtain ⟨m, rfl⟩ := hx
  --> m : ℕ;  h : ↑a + 1152921504606846976 * ↑m = ↑b + 1152921504606846976 * y  ⊢ a = b ∧ ↑m = y
  obtain ⟨n, rfl⟩ := hy
  --> n : ℕ;  h : ↑a + 1152921504606846976 * ↑m = ↑b + 1152921504606846976 * ↑n  ⊢ a = b ∧ ↑m = ↑n
  norm_cast at h ⊢; /-> h : a + 1152921504606846976 * m = b + 1152921504606846976 * n  ⊢ a = b ∧ m = n -/ omega
lemma unpack6 {r0 r1 r2 r3 r4 r5 k p : ℕ} {s : ℕ → ℕ} (hp : p = 1073741824 * k + 1) (hk : k < 1073741824) (hs : ∀ c < 6, s c < 1152921504606846976)
    (h : (r0 : ℝ) + 1152921504606846976 * (r1 + 1152921504606846976 * (r2 + 1152921504606846976 * (r3 + 1152921504606846976 * (r4 + 1152921504606846976 * r5)))) =
      s 0 + 1152921504606846976 * (s 1 + 1152921504606846976 * (s 2 + 1152921504606846976 * (s 3 + 1152921504606846976 * (s 4 + 1152921504606846976 * s 5)))))
    (lt : r0 < p ∧ r1 < p ∧ r2 < p ∧ r3 < p ∧ r4 < p ∧ r5 < p) (P : ℕ → ℕ → Prop)
    (e : P 0 r0 ∧ P 1 r1 ∧ P 2 r2 ∧ P 3 r3 ∧ P 4 r4 ∧ P 5 r5) : ∀ c < 6, P c (s c) := by
  have b {r} (h : r < p) : r < 1152921504606846976 := by omega
  obtain ⟨l0, l1, l2, l3, l4, -⟩ := lt
  --> l0 : r0 < p;  l1 : r1 < p;  l2 : r2 < p;  l3 : r3 < p;  l4 : r4 < p
  obtain ⟨rfl, h1⟩ := unpack h (b l0) (hs _ (by norm_num)) (by norm_cast; simp) (by norm_cast; /-> ⊢ ∃ n, s 1 + 1152921504606846976 * (s 2 + 1152921504606846976 * (s 3 + 1152921504606846976 * (s 4 + 1152921504606846976 * s 5))) = n -/ simp)
  --> h1 : ↑r1 + 1152921504606846976 * (↑r2 + 1152921504606846976 * (↑r3 + 1152921504606846976 * (↑r4 + 1152921504606846976 * ↑r5))) = ↑(s 1) + 1152921504606846976 * (↑(s 2) + 1152921504606846976 * (↑(s 3) + 1152921504606846976 * (↑(s 4) + 1152921504606846976 * ↑(s 5))))
  --> h : ↑(s 0) + 1152921504606846976 * (↑r1 + 1152921504606846976 * (↑r2 + 1152921504606846976 * (↑r3 + 1152921504606846976 * (↑r4 + 1152921504606846976 * ↑r5)))) = ↑(s 0) + 1152921504606846976 * (↑(s 1) + 1152921504606846976 * (↑(s 2) + 1152921504606846976 * (↑(s 3) + 1152921504606846976 * (↑(s 4) + 1152921504606846976 * ↑(s 5)))))
  --> e : P 0 (s 0) ∧ P 1 r1 ∧ P 2 r2 ∧ P 3 r3 ∧ P 4 r4 ∧ P 5 r5;  l0 : s 0 < p
  obtain ⟨rfl, h2⟩ := unpack h1 (b l1) (hs _ (by norm_num)) (by norm_cast; simp) (by norm_cast; /-> ⊢ ∃ n, s 2 + 1152921504606846976 * (s 3 + 1152921504606846976 * (s 4 + 1152921504606846976 * s 5)) = n -/ simp)
  --> h2 : ↑r2 + 1152921504606846976 * (↑r3 + 1152921504606846976 * (↑r4 + 1152921504606846976 * ↑r5)) = ↑(s 2) + 1152921504606846976 * (↑(s 3) + 1152921504606846976 * (↑(s 4) + 1152921504606846976 * ↑(s 5)))
  --> l1 : s 1 < p
  --> h1 : ↑(s 1) + 1152921504606846976 * (↑r2 + 1152921504606846976 * (↑r3 + 1152921504606846976 * (↑r4 + 1152921504606846976 * ↑r5))) = ↑(s 1) + 1152921504606846976 * (↑(s 2) + 1152921504606846976 * (↑(s 3) + 1152921504606846976 * (↑(s 4) + 1152921504606846976 * ↑(s 5))))
  --> h : ↑(s 0) + 1152921504606846976 * (↑(s 1) + …) = …
  --> e : P 0 (s 0) ∧ P 1 (s 1) ∧ P 2 r2 ∧ P 3 r3 ∧ P 4 r4 ∧ P 5 r5
  obtain ⟨rfl, h3⟩ := unpack h2 (b l2) (hs _ (by norm_num)) (by norm_cast; simp) (by norm_cast; /-> ⊢ ∃ n, s 3 + 1152921504606846976 * (s 4 + 1152921504606846976 * s 5) = n -/ simp)
  --> h3 : ↑r3 + 1152921504606846976 * (↑r4 + 1152921504606846976 * ↑r5) = ↑(s 3) + 1152921504606846976 * (↑(s 4) + 1152921504606846976 * ↑(s 5))
  --> l2 : s 2 < p
  --> h2 : ↑(s 2) + 1152921504606846976 * (↑r3 + 1152921504606846976 * (↑r4 + 1152921504606846976 * ↑r5)) = ↑(s 2) + 1152921504606846976 * (↑(s 3) + 1152921504606846976 * (↑(s 4) + 1152921504606846976 * ↑(s 5)))
  --> h1 : ↑(s 1) + 1152921504606846976 * (↑(s 2) + …) = …
  --> h : ↑(s 0) + 1152921504606846976 * (↑(s 1) + 1152921504606846976 * (↑(s 2) + …)) = …
  --> e : P 0 (s 0) ∧ P 1 (s 1) ∧ P 2 (s 2) ∧ P 3 r3 ∧ P 4 r4 ∧ P 5 r5
  obtain ⟨rfl, h4⟩ := unpack h3 (b l3) (hs _ (by norm_num)) (by norm_cast; simp) (by norm_cast; /-> ⊢ ∃ n, s 4 + 1152921504606846976 * s 5 = n -/ simp)
  --> h4 : ↑r4 + 1152921504606846976 * ↑r5 = ↑(s 4) + 1152921504606846976 * ↑(s 5);  l3 : s 3 < p
  --> h3 : ↑(s 3) + 1152921504606846976 * (↑r4 + 1152921504606846976 * ↑r5) = ↑(s 3) + 1152921504606846976 * (↑(s 4) + 1152921504606846976 * ↑(s 5))
  --> h2 : ↑(s 2) + 1152921504606846976 * (↑(s 3) + …) = …
  --> h1 : ↑(s 1) + 1152921504606846976 * (↑(s 2) + 1152921504606846976 * (↑(s 3) + …)) = …
  --> h : ↑(s 0) + 1152921504606846976 * (↑(s 1) + 1152921504606846976 * (↑(s 2) + 1152921504606846976 * (↑(s 3) + …))) = …
  --> e : P 0 (s 0) ∧ P 1 (s 1) ∧ P 2 (s 2) ∧ P 3 (s 3) ∧ P 4 r4 ∧ P 5 r5
  obtain ⟨rfl, h5⟩ := unpack h4 (b l4) (hs _ (by norm_num)) ⟨_, rfl⟩ ⟨_, rfl⟩
  --> h5 : ↑r5 = ↑(s 5);  l4 : s 4 < p
  --> h4 : ↑(s 4) + 1152921504606846976 * ↑r5 = ↑(s 4) + 1152921504606846976 * ↑(s 5)
  --> h3 : ↑(s 3) + 1152921504606846976 * (↑(s 4) + 1152921504606846976 * ↑r5) = …
  --> h2 : ↑(s 2) + 1152921504606846976 * (↑(s 3) + 1152921504606846976 * (↑(s 4) + 1152921504606846976 * ↑r5)) = …
  --> h1 : ↑(s 1) + 1152921504606846976 * (↑(s 2) + 1152921504606846976 * (↑(s 3) + 1152921504606846976 * (↑(s 4) + 1152921504606846976 * ↑r5))) = …
  --> h : ↑(s 0) + 1152921504606846976 * (↑(s 1) + 1152921504606846976 * (↑(s 2) + 1152921504606846976 * (↑(s 3) + 1152921504606846976 * (↑(s 4) + 1152921504606846976 * ↑r5)))) = …
  --> e : P 0 (s 0) ∧ P 1 (s 1) ∧ P 2 (s 2) ∧ P 3 (s 3) ∧ P 4 (s 4) ∧ P 5 r5
  obtain rfl := Nat.cast_injective h5
  --> h5 : ↑(s 5) = ↑(s 5)
  --> h4 : ↑(s 4) + 1152921504606846976 * ↑(s 5) = ↑(s 4) + 1152921504606846976 * ↑(s 5)
  --> h3 : … = ↑(s 3) + 1152921504606846976 * (↑(s 4) + 1152921504606846976 * ↑(s 5))
  --> h2 : … = ↑(s 2) + 1152921504606846976 * (↑(s 3) + 1152921504606846976 * (↑(s 4) + 1152921504606846976 * ↑(s 5)))
  --> h1 : … = ↑(s 1) + 1152921504606846976 * (↑(s 2) + 1152921504606846976 * (↑(s 3) + 1152921504606846976 * (↑(s 4) + 1152921504606846976 * ↑(s 5))))
  --> h : … = ↑(s 0) + 1152921504606846976 * (↑(s 1) + 1152921504606846976 * (↑(s 2) + 1152921504606846976 * (↑(s 3) + 1152921504606846976 * (↑(s 4) + 1152921504606846976 * ↑(s 5)))))
  --> e : P 0 (s 0) ∧ P 1 (s 1) ∧ P 2 (s 2) ∧ P 3 (s 3) ∧ P 4 (s 4) ∧ P 5 (s 5)
  intro c hc; /-> c : ℕ;  hc : c < 6 -/ interval_cases c <;> tauto
lemma pack_nonneg (s : ℕ → ℕ) : (0 : ℝ) ≤ s 0 + 1152921504606846976 * (s 1 + 1152921504606846976 * (s 2 + 1152921504606846976 *
    (s 3 + 1152921504606846976 * (s 4 + 1152921504606846976 * s 5)))) := by positivity
lemma passed {c : Prop} [Decidable c] {x y : ℝ} (h : (if c then x else -1) = y) (hy : 0 ≤ y) : c ∧ x = y := by
  split_ifs at h with k
  --> k : c;  h : x = y
  exacts [⟨k, h⟩, by linarith]
lemma Mod.vtable {K : Type} [Field K] {k p one x : ℕ} (H : Mod K k p) (h : vl K one = 1) (lo hi T : ℕ → ℕ) (a : ∀ i, lo i = power one x i k)
    (b : ∀ i, hi i = power one x (256 * i) k) (c : ∀ i, T i = mul (lo (i % 256)) (hi (i / 256)) k) (i) : vl K (T i) = vl K x ^ i := by
  rw [c, a, b, H.vmul, H.vpow, H.vpow, h, one_mul, one_mul, ← pow_add, Nat.mod_add_div]
lemma char_big {k p m : ℕ} [Fact p.Prime] (hp : p = 1073741824 * k + 1) (h : m < k) (i : ℕ) (hi : i < m) : (i + 1 : ZMod p) ≠ 0 := by
  rw [← Nat.cast_succ, Ne, ZMod.natCast_eq_zero_iff]; /-> ⊢ ¬p ∣ i.succ -/ exact Nat.not_dvd_of_pos_of_lt (by omega) (by omega)
lemma row_small (i) (h : i < 2 * nn + deg + (nu + nt)) (e : dg = deg) : i * width + 10 * blocks i + 10 < 1099511627776 := by
  have : blocks i ≤ 100 := by rw [blocks]; /-> ⊢ min (used i 570 / 10) 56 ≤ 100 -/ exact (min_le_right _ _).trans (by norm_num)
  have : i * width ≤ 1000000 * 1000 := Nat.mul_le_mul (h.le.trans (by rw [← e]; decide)) (by decide)
  generalize blocks i = a at *
  --> a : ℕ;  this : a ≤ 100  ⊢ i * width + 10 * a + 10 < 1099511627776
  generalize i * width = b at *
  --> b : ℕ;  this : b ≤ 1000000 * 1000  ⊢ b + 10 * a + 10 < 1099511627776
  omega
lemma row_lt {o i n d m : ℕ} (a : o ≤ n) (b : i < n) : o + i < 2 * n + d + m := by omega
lemma residue_lt (F : Facts) {q} (hq : q < nprimes) : ∀ c < 6, residue q c < 1152921504606846976 :=
  (F.2.2.2.2.2.2.2.2.2.2.1 q hq).2
lemma mean_of {r s k x : ℕ} {t : ℕ} (h : r = mul (mul s x k) 1 k) (e : s = t) : r = mul (mul t x k) 1 k := e ▸ h

open Lean Meta in
/-- The statement in which each `let x := v` has become a variable `x` and an equation `e_x`. -/
partial def letsType (rhs goal : Expr) (xs : Array Expr) : Expr → MetaM Expr
  | .letE n t v b _ => withLocalDeclD n t fun x => do
    let eq ← lambdaTelescope v fun is body => do mkForallFVars is (← mkEq (mkAppN x is) body)
    withLocalDeclD (n.appendBefore "e_") eq fun e => letsType rhs goal (xs ++ #[x, e]) (b.instantiate1 x)
  | e => do mkForallFVars xs (← mkArrow (← mkEq e rhs) goal)
open Lean Meta in
partial def letsProof (h m : Expr) (xs : Array Expr) : Expr → MetaM Expr
  | .letE n t v b _ => withLetDecl n t v fun x => do
    let eq ← lambdaTelescope v fun is _ => do mkLambdaFVars is (← mkEqRefl (mkAppN x is))
    letsProof h (mkApp2 m x eq) (xs.push x) (b.instantiate1 x)
  | _ => return mkApp (← mkLetFVars xs m) h
open Lean Meta Elab Tactic in
elab "open_lets " h:ident : tactic => withMainContext do
  let h := mkFVar (← getFVarId h)
  let g ← getMainGoal
  let some (_, lhs, rhs) := (← instantiateMVars (← inferType h)).eq? | throwError "not an equation"
  let T ← letsType rhs (← g.getType) #[] lhs
  let m ← mkFreshExprSyntheticOpaqueMVar T
  g.assign (mkApp (← withLocalDeclD `m T fun x => do mkLambdaFVars #[x] (← letsProof h x #[] lhs)) m)
  replaceMainGoal [(← m.mvarId!.introNP (T.getForallBinderNames.length - 1)).2]

set_option maxHeartbeats 4000000 in
theorem residues (F : Facts) : Residues := by
  intro q hq
  --> q : ℕ;  hq : q < nprimes  ⊢ Nat.Prime (modulus q) ∧ ∀ c < 6, ↑(residue q c) = ↑(XX c)
  have e1 := (shape F).1
  --> e1 : dg = deg
  have e4 := (shape F).2.2.2.1
  --> e4 : mm = 4 * nn
  have k1 := (F.2.2.2.2.2.2.2.2.2.1 q hq).2.1
  --> k1 : pk q < 1073741824
  have k0 := (F.2.2.2.2.2.2.2.2.2.1 q hq).2.2
  --> k0 : mm < pk q
  have h := (F.2.2.2.2.2.2.2.2.2.2.1 q hq).1
  --> h : packed q = ↑(residue q 0) + 1152921504606846976 * (↑(residue q 1) + 1152921504606846976 * (↑(residue q 2) + 1152921504606846976 * (↑(residue q 3) + 1152921504606846976 * (↑(residue q 4) + 1152921504606846976 * ↑(residue q 5)))))
  unfold packed at h
  open_lets h
  --> k : ℕ;  e_k : k = pk q;  p : ℕ;  e_p : p = 1073741824 * k + 1;  rr : ℕ;  e_rr : rr = doubled 1 120 p
  --> nat : ℕ → ℕ;  e_nat : ∀ (i : ℕ), nat i = mul i rr k;  one : ℕ;  e_one : one = nat 1;  zeta : ℕ
  --> e_zeta : zeta = power one (nat (generator q)) ((p - 1) / mm) k;  twLow : ℕ → ℕ
  --> e_twLow : ∀ (i : ℕ), twLow i = power one zeta i k;  twHigh : ℕ → ℕ
  --> e_twHigh : ∀ (i : ℕ), twHigh i = power one zeta (256 * i) k;  tw : ℕ → ℕ
  --> e_tw : ∀ (i : ℕ), tw i = mul (twLow (i % 256)) (twHigh (i / 256)) k;  quarter : ℕ
  --> e_quarter : quarter = tw 24576;  third : ℕ;  e_third : third = tw 32768;  twoLow : ℕ → ℕ
  --> e_twoLow : ∀ (i : ℕ), twoLow i = power one (nat 2) i k;  twoHigh : ℕ → ℕ
  --> e_twoHigh : ∀ (i : ℕ), twoHigh i = power one (nat 2) (256 * i) k;  two : ℕ → ℕ
  --> e_two : ∀ (i : ℕ), two i = mul (twoLow (i % 256)) (twoHigh (i / 256)) k;  invM : ℕ
  --> e_invM : invM = power one (nat mm) (p - 2) k;  invF : ℕ
  --> e_invF : invF = power one (two (2 * nn)) (p - 2) k;  up15 : ℕ → ℕ
  --> e_up15 : ∀ (i : ℕ), up15 i = if i < 32768 then rising one (4 * i + 1) 1 4 k else rising one (16 * (i - 32768) + 2) 4 4 k
  --> up14 : ℕ → ℕ;  e_up14 : ∀ (i : ℕ), up14 i = mul (up15 (2 * i)) (up15 (2 * i + 1)) k;  up13 : ℕ → ℕ
  --> e_up13 : ∀ (i : ℕ), up13 i = mul (up14 (2 * i)) (up14 (2 * i + 1)) k;  up12 : ℕ → ℕ
  --> e_up12 : ∀ (i : ℕ), up12 i = mul (up13 (2 * i)) (up13 (2 * i + 1)) k;  up11 : ℕ → ℕ
  --> e_up11 : ∀ (i : ℕ), up11 i = mul (up12 (2 * i)) (up12 (2 * i + 1)) k;  up10 : ℕ → ℕ
  --> e_up10 : ∀ (i : ℕ), up10 i = mul (up11 (2 * i)) (up11 (2 * i + 1)) k;  up9 : ℕ → ℕ
  --> e_up9 : ∀ (i : ℕ), up9 i = mul (up10 (2 * i)) (up10 (2 * i + 1)) k;  up8 : ℕ → ℕ
  --> e_up8 : ∀ (i : ℕ), up8 i = mul (up9 (2 * i)) (up9 (2 * i + 1)) k;  up7 : ℕ → ℕ
  --> e_up7 : ∀ (i : ℕ), up7 i = mul (up8 (2 * i)) (up8 (2 * i + 1)) k;  up6 : ℕ → ℕ
  --> e_up6 : ∀ (i : ℕ), up6 i = mul (up7 (2 * i)) (up7 (2 * i + 1)) k;  up5 : ℕ → ℕ
  --> e_up5 : ∀ (i : ℕ), up5 i = mul (up6 (2 * i)) (up6 (2 * i + 1)) k;  up4 : ℕ → ℕ
  --> e_up4 : ∀ (i : ℕ), up4 i = mul (up5 (2 * i)) (up5 (2 * i + 1)) k;  up3 : ℕ → ℕ
  --> e_up3 : ∀ (i : ℕ), up3 i = mul (up4 (2 * i)) (up4 (2 * i + 1)) k;  up2 : ℕ → ℕ
  --> e_up2 : ∀ (i : ℕ), up2 i = mul (up3 (2 * i)) (up3 (2 * i + 1)) k;  up1 : ℕ → ℕ
  --> e_up1 : ∀ (i : ℕ), up1 i = mul (up2 (2 * i)) (up2 (2 * i + 1)) k;  up0 : ℕ → ℕ
  --> e_up0 : ∀ (i : ℕ), up0 i = mul (up1 (2 * i)) (up1 (2 * i + 1)) k;  pre0 : ℕ → ℕ
  --> e_pre0 : ∀ (i : ℕ), pre0 i = one;  post0 : ℕ → ℕ
  --> e_post0 : ∀ (i : ℕ), post0 i = power one (up0 i) (p - 2) k;  pre1 : ℕ → ℕ
  --> e_pre1 : ∀ (i : ℕ), pre1 i = if i % 2 = 0 then pre0 (i / 2) else mul (pre0 (i / 2)) (up1 (i - 1)) k
  --> post1 : ℕ → ℕ
  --> e_post1 : ∀ (i : ℕ), post1 i = if i % 2 = 0 then mul (post0 (i / 2)) (up1 (i + 1)) k else post0 (i / 2)
  --> pre2 : ℕ → ℕ
  --> e_pre2 : ∀ (i : ℕ), pre2 i = if i % 2 = 0 then pre1 (i / 2) else mul (pre1 (i / 2)) (up2 (i - 1)) k
  --> post2 : ℕ → ℕ
  --> e_post2 : ∀ (i : ℕ), post2 i = if i % 2 = 0 then mul (post1 (i / 2)) (up2 (i + 1)) k else post1 (i / 2)
  --> pre3 : ℕ → ℕ
  --> e_pre3 : ∀ (i : ℕ), pre3 i = if i % 2 = 0 then pre2 (i / 2) else mul (pre2 (i / 2)) (up3 (i - 1)) k
  --> post3 : ℕ → ℕ
  --> e_post3 : ∀ (i : ℕ), post3 i = if i % 2 = 0 then mul (post2 (i / 2)) (up3 (i + 1)) k else post2 (i / 2)
  --> pre4 : ℕ → ℕ
  --> e_pre4 : ∀ (i : ℕ), pre4 i = if i % 2 = 0 then pre3 (i / 2) else mul (pre3 (i / 2)) (up4 (i - 1)) k
  --> post4 : ℕ → ℕ
  --> e_post4 : ∀ (i : ℕ), post4 i = if i % 2 = 0 then mul (post3 (i / 2)) (up4 (i + 1)) k else post3 (i / 2)
  --> pre5 : ℕ → ℕ
  --> e_pre5 : ∀ (i : ℕ), pre5 i = if i % 2 = 0 then pre4 (i / 2) else mul (pre4 (i / 2)) (up5 (i - 1)) k
  --> post5 : ℕ → ℕ
  --> e_post5 : ∀ (i : ℕ), post5 i = if i % 2 = 0 then mul (post4 (i / 2)) (up5 (i + 1)) k else post4 (i / 2)
  --> pre6 : ℕ → ℕ
  --> e_pre6 : ∀ (i : ℕ), pre6 i = if i % 2 = 0 then pre5 (i / 2) else mul (pre5 (i / 2)) (up6 (i - 1)) k
  --> post6 : ℕ → ℕ
  --> e_post6 : ∀ (i : ℕ), post6 i = if i % 2 = 0 then mul (post5 (i / 2)) (up6 (i + 1)) k else post5 (i / 2)
  --> pre7 : ℕ → ℕ
  --> e_pre7 : ∀ (i : ℕ), pre7 i = if i % 2 = 0 then pre6 (i / 2) else mul (pre6 (i / 2)) (up7 (i - 1)) k
  --> post7 : ℕ → ℕ
  --> e_post7 : ∀ (i : ℕ), post7 i = if i % 2 = 0 then mul (post6 (i / 2)) (up7 (i + 1)) k else post6 (i / 2)
  --> pre8 : ℕ → ℕ
  --> e_pre8 : ∀ (i : ℕ), pre8 i = if i % 2 = 0 then pre7 (i / 2) else mul (pre7 (i / 2)) (up8 (i - 1)) k
  --> post8 : ℕ → ℕ
  --> e_post8 : ∀ (i : ℕ), post8 i = if i % 2 = 0 then mul (post7 (i / 2)) (up8 (i + 1)) k else post7 (i / 2)
  --> pre9 : ℕ → ℕ
  --> e_pre9 : ∀ (i : ℕ), pre9 i = if i % 2 = 0 then pre8 (i / 2) else mul (pre8 (i / 2)) (up9 (i - 1)) k
  --> post9 : ℕ → ℕ
  --> e_post9 : ∀ (i : ℕ), post9 i = if i % 2 = 0 then mul (post8 (i / 2)) (up9 (i + 1)) k else post8 (i / 2)
  --> pre10 : ℕ → ℕ
  --> e_pre10 : ∀ (i : ℕ), pre10 i = if i % 2 = 0 then pre9 (i / 2) else mul (pre9 (i / 2)) (up10 (i - 1)) k
  --> post10 : ℕ → ℕ
  --> e_post10 : ∀ (i : ℕ), post10 i = if i % 2 = 0 then mul (post9 (i / 2)) (up10 (i + 1)) k else post9 (i / 2)
  --> pre11 : ℕ → ℕ
  --> e_pre11 : ∀ (i : ℕ), pre11 i = if i % 2 = 0 then pre10 (i / 2) else mul (pre10 (i / 2)) (up11 (i - 1)) k
  --> post11 : ℕ → ℕ
  --> e_post11 : ∀ (i : ℕ), post11 i = if i % 2 = 0 then mul (post10 (i / 2)) (up11 (i + 1)) k else post10 (i / 2)
  --> pre12 : ℕ → ℕ
  --> e_pre12 : ∀ (i : ℕ), pre12 i = if i % 2 = 0 then pre11 (i / 2) else mul (pre11 (i / 2)) (up12 (i - 1)) k
  --> post12 : ℕ → ℕ
  --> e_post12 : ∀ (i : ℕ), post12 i = if i % 2 = 0 then mul (post11 (i / 2)) (up12 (i + 1)) k else post11 (i / 2)
  --> pre13 : ℕ → ℕ
  --> e_pre13 : ∀ (i : ℕ), pre13 i = if i % 2 = 0 then pre12 (i / 2) else mul (pre12 (i / 2)) (up13 (i - 1)) k
  --> post13 : ℕ → ℕ
  --> e_post13 : ∀ (i : ℕ), post13 i = if i % 2 = 0 then mul (post12 (i / 2)) (up13 (i + 1)) k else post12 (i / 2)
  --> pre14 : ℕ → ℕ
  --> e_pre14 : ∀ (i : ℕ), pre14 i = if i % 2 = 0 then pre13 (i / 2) else mul (pre13 (i / 2)) (up14 (i - 1)) k
  --> post14 : ℕ → ℕ
  --> e_post14 : ∀ (i : ℕ), post14 i = if i % 2 = 0 then mul (post13 (i / 2)) (up14 (i + 1)) k else post13 (i / 2)
  --> pre15 : ℕ → ℕ
  --> e_pre15 : ∀ (i : ℕ), pre15 i = if i % 2 = 0 then pre14 (i / 2) else mul (pre14 (i / 2)) (up15 (i - 1)) k
  --> post15 : ℕ → ℕ
  --> e_post15 : ∀ (i : ℕ), post15 i = if i % 2 = 0 then mul (post14 (i / 2)) (up15 (i + 1)) k else post14 (i / 2)
  --> fa : ℕ → ℕ;  e_fa : ∀ (i : ℕ), fa i = rising (pre15 (i / 4)) (i / 4 * 4 + 1) 1 (i % 4) k;  fi : ℕ → ℕ
  --> e_fi : ∀ (i : ℕ), fi i = rising (post15 (i / 4)) (i + 1) 1 (4 - i % 4) k;  da : ℕ → ℕ
  --> e_da : ∀ (i : ℕ), da i = rising (pre15 (32768 + i / 4)) (i / 4 * 16 + 2) 4 (i % 4) k;  cb : ℕ → ℕ
  --> e_cb : ∀ (i : ℕ), cb i = mul (da i) (fi i) k;  ct : ℕ → ℕ
  --> e_ct : ∀ (i : ℕ), ct i = mul (mul (da i) (fi (i + 1)) k) 1 k;  iv : ℕ → ℕ
  --> e_iv : ∀ (i : ℕ), iv i = mul (mont (da i) (rising (post15 (32768 + (i + 1) / 4)) (4 * i + 6) 4 (4 - (i + 1) % 4) k) k) 2 k
  --> shift : ℕ → ℕ;  e_shift : ∀ (i : ℕ), shift i = power one (nat 2) (300 * (i + 1)) k;  row : ℕ → ℕ
  --> e_row : ∀ (i : ℕ), row i = have n := blocks i; have w := shift n; mul (mont (horner n (i * width) (i * width + 5 * (n + 1)) k w 0 0 + (p - mul (minus i) w k)) w k) rr k
  --> ka : ℕ → ℕ;  e_ka : ∀ (i : ℕ), ka i = mul (fa i) invM k;  kb : ℕ → ℕ
  --> e_kb : ∀ (i : ℕ), kb i = mul (fi (2 * nn - 1 - i)) (if (2 * nn - 1 - i) % 2 = 1 then p - invM else invM) k
  --> kd : ℕ → ℕ;  e_kd : ∀ (i : ℕ), kd i = 2 * kb (nn + i);  Fka0 : ℕ → ℕ
  --> e_Fka0 : ∀ (i : ℕ), Fka0 i = if i < 3 * nn then ka i % p else 0;  Fka1 Fka2 : ℕ → ℕ
  --> e_Fka2 : ∀ (i : ℕ), Fka2 i = have j := i / 6144 % 4 * 24576 + i % 6144; have d := i / 24576; have x0 := Fka1 (j + 0 * 6144); have x1 := Fka1 (j + 1 * 6144); have x2 := Fka1 (j + 2 * 6144); have x3 := Fka1 (j + 3 * 6144); (if d = 0 then x0 + x1 + x2 + x3 else mont (if d = 2 then x0 + x2 + (p - x1) + (p - x3) else x0 + (p - x2) + mont (if d = 1 then x1 + (p - x3) else x3 + (p - x1)) quarter k) (tw (4 * d * (i % 6144))) k) % p
  --> Fka3 : ℕ → ℕ
  --> e_Fka3 : ∀ (i : ℕ), Fka3 i = have j := i / 1536 % 16 * 6144 + i % 1536; have d := i / 24576; have x0 := Fka2 (j + 0 * 1536); have x1 := Fka2 (j + 1 * 1536); have x2 := Fka2 (j + 2 * 1536); have x3 := Fka2 (j + 3 * 1536); (if d = 0 then x0 + x1 + x2 + x3 else mont (if d = 2 then x0 + x2 + (p - x1) + (p - x3) else x0 + (p - x2) + mont (if d = 1 then x1 + (p - x3) else x3 + (p - x1)) quarter k) (tw (16 * d * (i % 1536))) k) % p
  --> Fka4 : ℕ → ℕ
  --> e_Fka4 : ∀ (i : ℕ), Fka4 i = have j := i / 384 % 64 * 1536 + i % 384; have d := i / 24576; have x0 := Fka3 (j + 0 * 384); have x1 := Fka3 (j + 1 * 384); have x2 := Fka3 (j + 2 * 384); have x3 := Fka3 (j + 3 * 384); (if d = 0 then x0 + x1 + x2 + x3 else mont (if d = 2 then x0 + x2 + (p - x1) + (p - x3) else x0 + (p - x2) + mont (if d = 1 then x1 + (p - x3) else x3 + (p - x1)) quarter k) (tw (64 * d * (i % 384))) k) % p
  --> Fka5 : ℕ → ℕ
  --> e_Fka5 : ∀ (i : ℕ), Fka5 i = have j := i / 96 % 256 * 384 + i % 96; have d := i / 24576; have x0 := Fka4 (j + 0 * 96); have x1 := Fka4 (j + 1 * 96); have x2 := Fka4 (j + 2 * 96); have x3 := Fka4 (j + 3 * 96); (if d = 0 then x0 + x1 + x2 + x3 else mont (if d = 2 then x0 + x2 + (p - x1) + (p - x3) else x0 + (p - x2) + mont (if d = 1 then x1 + (p - x3) else x3 + (p - x1)) quarter k) (tw (256 * d * (i % 96))) k) % p
  --> Fka6 : ℕ → ℕ
  --> e_Fka6 : ∀ (i : ℕ), Fka6 i = have j := i / 24 % 1024 * 96 + i % 24; have d := i / 24576; have x0 := Fka5 (j + 0 * 24); have x1 := Fka5 (j + 1 * 24); have x2 := Fka5 (j + 2 * 24); have x3 := Fka5 (j + 3 * 24); (if d = 0 then x0 + x1 + x2 + x3 else mont (if d = 2 then x0 + x2 + (p - x1) + (p - x3) else x0 + (p - x2) + mont (if d = 1 then x1 + (p - x3) else x3 + (p - x1)) quarter k) (tw (1024 * d * (i % 24))) k) % p
  --> Fka7 : ℕ → ℕ
  --> e_Fka7 : ∀ (i : ℕ), Fka7 i = have j := i / 6 % 4096 * 24 + i % 6; have d := i / 24576; have x0 := Fka6 (j + 0 * 6); have x1 := Fka6 (j + 1 * 6); have x2 := Fka6 (j + 2 * 6); have x3 := Fka6 (j + 3 * 6); (if d = 0 then x0 + x1 + x2 + x3 else mont (if d = 2 then x0 + x2 + (p - x1) + (p - x3) else x0 + (p - x2) + mont (if d = 1 then x1 + (p - x3) else x3 + (p - x1)) quarter k) (tw (4096 * d * (i % 6))) k) % p
  --> Fka8 : ℕ → ℕ
  --> e_Fka8 : ∀ (i : ℕ), Fka8 i = have j := i / 3 % 16384 * 6 + i % 3; have d := i / 49152; have x0 := Fka7 (j + 0 * 3); have x1 := Fka7 (j + 1 * 3); (if d = 0 then x0 + x1 else mont (x0 + (p - x1)) (tw (16384 * d * (i % 3))) k) % p
  --> Fka : ℕ → ℕ
  --> e_Fka : ∀ (i : ℕ), Fka i = have j := i / 1 % 32768 * 3 + i % 1; have d := i / 32768; have x0 := Fka8 (j + 0 * 1); have x1 := Fka8 (j + 1 * 1); have x2 := Fka8 (j + 2 * 1); (if d = 0 then x0 + x1 + x2 else if d = 1 then x0 + (p - x2) + mont (x1 + (p - x2)) third k else x0 + (p - x1) + mont (x2 + (p - x1)) third k) % p
  --> Fkb0 : ℕ → ℕ
  --> e_Fkb0 : ∀ (i : ℕ), Fkb0 i = if i % 49152 < 2 * nn then mul (kb (i % 49152)) (tw (1 * (i / 49152 * (i % 49152)))) k else 0
  --> Fkb1 Fkb2 : ℕ → ℕ
  --> e_Fkb2 : ∀ (i : ℕ), Fkb2 i = have j := i / 3072 % 8 * 12288 + i % 3072; have d := i / 24576; have x0 := Fkb1 (j + 0 * 3072); have x1 := Fkb1 (j + 1 * 3072); have x2 := Fkb1 (j + 2 * 3072); have x3 := Fkb1 (j + 3 * 3072); (if d = 0 then x0 + x1 + x2 + x3 else mont (if d = 2 then x0 + x2 + (p - x1) + (p - x3) else x0 + (p - x2) + mont (if d = 1 then x1 + (p - x3) else x3 + (p - x1)) quarter k) (tw (8 * d * (i % 3072))) k) % p
  --> Fkb3 : ℕ → ℕ
  --> e_Fkb3 : ∀ (i : ℕ), Fkb3 i = have j := i / 768 % 32 * 3072 + i % 768; have d := i / 24576; have x0 := Fkb2 (j + 0 * 768); have x1 := Fkb2 (j + 1 * 768); have x2 := Fkb2 (j + 2 * 768); have x3 := Fkb2 (j + 3 * 768); (if d = 0 then x0 + x1 + x2 + x3 else mont (if d = 2 then x0 + x2 + (p - x1) + (p - x3) else x0 + (p - x2) + mont (if d = 1 then x1 + (p - x3) else x3 + (p - x1)) quarter k) (tw (32 * d * (i % 768))) k) % p
  --> Fkb4 : ℕ → ℕ
  --> e_Fkb4 : ∀ (i : ℕ), Fkb4 i = have j := i / 192 % 128 * 768 + i % 192; have d := i / 24576; have x0 := Fkb3 (j + 0 * 192); have x1 := Fkb3 (j + 1 * 192); have x2 := Fkb3 (j + 2 * 192); have x3 := Fkb3 (j + 3 * 192); (if d = 0 then x0 + x1 + x2 + x3 else mont (if d = 2 then x0 + x2 + (p - x1) + (p - x3) else x0 + (p - x2) + mont (if d = 1 then x1 + (p - x3) else x3 + (p - x1)) quarter k) (tw (128 * d * (i % 192))) k) % p
  --> Fkb5 : ℕ → ℕ
  --> e_Fkb5 : ∀ (i : ℕ), Fkb5 i = have j := i / 48 % 512 * 192 + i % 48; have d := i / 24576; have x0 := Fkb4 (j + 0 * 48); have x1 := Fkb4 (j + 1 * 48); have x2 := Fkb4 (j + 2 * 48); have x3 := Fkb4 (j + 3 * 48); (if d = 0 then x0 + x1 + x2 + x3 else mont (if d = 2 then x0 + x2 + (p - x1) + (p - x3) else x0 + (p - x2) + mont (if d = 1 then x1 + (p - x3) else x3 + (p - x1)) quarter k) (tw (512 * d * (i % 48))) k) % p
  --> Fkb6 : ℕ → ℕ
  --> e_Fkb6 : ∀ (i : ℕ), Fkb6 i = have j := i / 12 % 2048 * 48 + i % 12; have d := i / 24576; have x0 := Fkb5 (j + 0 * 12); have x1 := Fkb5 (j + 1 * 12); have x2 := Fkb5 (j + 2 * 12); have x3 := Fkb5 (j + 3 * 12); (if d = 0 then x0 + x1 + x2 + x3 else mont (if d = 2 then x0 + x2 + (p - x1) + (p - x3) else x0 + (p - x2) + mont (if d = 1 then x1 + (p - x3) else x3 + (p - x1)) quarter k) (tw (2048 * d * (i % 12))) k) % p
  --> Fkb7 : ℕ → ℕ
  --> e_Fkb7 : ∀ (i : ℕ), Fkb7 i = have j := i / 3 % 8192 * 12 + i % 3; have d := i / 24576; have x0 := Fkb6 (j + 0 * 3); have x1 := Fkb6 (j + 1 * 3); have x2 := Fkb6 (j + 2 * 3); have x3 := Fkb6 (j + 3 * 3); (if d = 0 then x0 + x1 + x2 + x3 else mont (if d = 2 then x0 + x2 + (p - x1) + (p - x3) else x0 + (p - x2) + mont (if d = 1 then x1 + (p - x3) else x3 + (p - x1)) quarter k) (tw (8192 * d * (i % 3))) k) % p
  --> Fkb : ℕ → ℕ
  --> e_Fkb : ∀ (i : ℕ), Fkb i = have j := i / 1 % 32768 * 3 + i % 1; have d := i / 32768; have x0 := Fkb7 (j + 0 * 1); have x1 := Fkb7 (j + 1 * 1); have x2 := Fkb7 (j + 2 * 1); (if d = 0 then x0 + x1 + x2 else if d = 1 then x0 + (p - x2) + mont (x1 + (p - x2)) third k else x0 + (p - x1) + mont (x2 + (p - x1)) third k) % p
  --> Fkd0 : ℕ → ℕ
  --> e_Fkd0 : ∀ (i : ℕ), Fkd0 i = if i % 24576 < nn then mul (kd (i % 24576)) (tw (2 * (i / 24576 * (i % 24576)))) k else 0
  --> Fkd1 : ℕ → ℕ
  --> e_Fkd1 : ∀ (i : ℕ), Fkd1 i = have j := i / 6144 % 2 * 24576 + i % 6144; have d := i / 12288; have x0 := Fkd0 (j + 0 * 6144); have x1 := Fkd0 (j + 1 * 6144); have x2 := Fkd0 (j + 2 * 6144); have x3 := Fkd0 (j + 3 * 6144); (if d = 0 then x0 + x1 + x2 + x3 else mont (if d = 2 then x0 + x2 + (p - x1) + (p - x3) else x0 + (p - x2) + mont (if d = 1 then x1 + (p - x3) else x3 + (p - x1)) quarter k) (tw (4 * d * (i % 6144))) k) % p
  --> Fkd2 : ℕ → ℕ
  --> e_Fkd2 : ∀ (i : ℕ), Fkd2 i = have j := i / 1536 % 8 * 6144 + i % 1536; have d := i / 12288; have x0 := Fkd1 (j + 0 * 1536); have x1 := Fkd1 (j + 1 * 1536); have x2 := Fkd1 (j + 2 * 1536); have x3 := Fkd1 (j + 3 * 1536); (if d = 0 then x0 + x1 + x2 + x3 else mont (if d = 2 then x0 + x2 + (p - x1) + (p - x3) else x0 + (p - x2) + mont (if d = 1 then x1 + (p - x3) else x3 + (p - x1)) quarter k) (tw (16 * d * (i % 1536))) k) % p
  --> Fkd3 : ℕ → ℕ
  --> e_Fkd3 : ∀ (i : ℕ), Fkd3 i = have j := i / 384 % 32 * 1536 + i % 384; have d := i / 12288; have x0 := Fkd2 (j + 0 * 384); have x1 := Fkd2 (j + 1 * 384); have x2 := Fkd2 (j + 2 * 384); have x3 := Fkd2 (j + 3 * 384); (if d = 0 then x0 + x1 + x2 + x3 else mont (if d = 2 then x0 + x2 + (p - x1) + (p - x3) else x0 + (p - x2) + mont (if d = 1 then x1 + (p - x3) else x3 + (p - x1)) quarter k) (tw (64 * d * (i % 384))) k) % p
  --> Fkd4 : ℕ → ℕ
  --> e_Fkd4 : ∀ (i : ℕ), Fkd4 i = have j := i / 96 % 128 * 384 + i % 96; have d := i / 12288; have x0 := Fkd3 (j + 0 * 96); have x1 := Fkd3 (j + 1 * 96); have x2 := Fkd3 (j + 2 * 96); have x3 := Fkd3 (j + 3 * 96); (if d = 0 then x0 + x1 + x2 + x3 else mont (if d = 2 then x0 + x2 + (p - x1) + (p - x3) else x0 + (p - x2) + mont (if d = 1 then x1 + (p - x3) else x3 + (p - x1)) quarter k) (tw (256 * d * (i % 96))) k) % p
  --> Fkd5 : ℕ → ℕ
  --> e_Fkd5 : ∀ (i : ℕ), Fkd5 i = have j := i / 24 % 512 * 96 + i % 24; have d := i / 12288; have x0 := Fkd4 (j + 0 * 24); have x1 := Fkd4 (j + 1 * 24); have x2 := Fkd4 (j + 2 * 24); have x3 := Fkd4 (j + 3 * 24); (if d = 0 then x0 + x1 + x2 + x3 else mont (if d = 2 then x0 + x2 + (p - x1) + (p - x3) else x0 + (p - x2) + mont (if d = 1 then x1 + (p - x3) else x3 + (p - x1)) quarter k) (tw (1024 * d * (i % 24))) k) % p
  --> Fkd6 : ℕ → ℕ
  --> e_Fkd6 : ∀ (i : ℕ), Fkd6 i = have j := i / 6 % 2048 * 24 + i % 6; have d := i / 12288; have x0 := Fkd5 (j + 0 * 6); have x1 := Fkd5 (j + 1 * 6); have x2 := Fkd5 (j + 2 * 6); have x3 := Fkd5 (j + 3 * 6); (if d = 0 then x0 + x1 + x2 + x3 else mont (if d = 2 then x0 + x2 + (p - x1) + (p - x3) else x0 + (p - x2) + mont (if d = 1 then x1 + (p - x3) else x3 + (p - x1)) quarter k) (tw (4096 * d * (i % 6))) k) % p
  --> Fkd7 : ℕ → ℕ
  --> e_Fkd7 : ∀ (i : ℕ), Fkd7 i = have j := i / 3 % 8192 * 6 + i % 3; have d := i / 24576; have x0 := Fkd6 (j + 0 * 3); have x1 := Fkd6 (j + 1 * 3); (if d = 0 then x0 + x1 else mont (x0 + (p - x1)) (tw (16384 * d * (i % 3))) k) % p
  --> Fkd : ℕ → ℕ
  --> e_Fkd : ∀ (i : ℕ), Fkd i = have j := i / 1 % 16384 * 3 + i % 1; have d := i / 16384; have x0 := Fkd7 (j + 0 * 1); have x1 := Fkd7 (j + 1 * 1); have x2 := Fkd7 (j + 2 * 1); (if d = 0 then x0 + x1 + x2 else if d = 1 then x0 + (p - x2) + mont (x1 + (p - x2)) third k else x0 + (p - x1) + mont (x2 + (p - x1)) third k) % p
  --> au : ℕ → ℕ;  e_au : ∀ (i : ℕ), au i = mul (row (0 + i)) (fi i) k;  Fau0 : ℕ → ℕ
  --> e_Fau0 : ∀ (i : ℕ), Fau0 i = if i % 24576 < nn then mul (au (i % 24576)) (tw (1 * (i / 24576 * (i % 24576)))) k else 0
  --> Fau1 : ℕ → ℕ
  --> e_Fau1 : ∀ (i : ℕ), Fau1 i = have j := i / 6144 % 4 * 24576 + i % 6144; have d := i / 24576; have x0 := Fau0 (j + 0 * 6144); have x1 := Fau0 (j + 1 * 6144); have x2 := Fau0 (j + 2 * 6144); have x3 := Fau0 (j + 3 * 6144); (if d = 0 then x0 + x1 + x2 + x3 else mont (if d = 2 then x0 + x2 + (p - x1) + (p - x3) else x0 + (p - x2) + mont (if d = 1 then x1 + (p - x3) else x3 + (p - x1)) quarter k) (tw (4 * d * (i % 6144))) k) % p
  --> Fau2 : ℕ → ℕ
  --> e_Fau2 : ∀ (i : ℕ), Fau2 i = have j := i / 1536 % 16 * 6144 + i % 1536; have d := i / 24576; have x0 := Fau1 (j + 0 * 1536); have x1 := Fau1 (j + 1 * 1536); have x2 := Fau1 (j + 2 * 1536); have x3 := Fau1 (j + 3 * 1536); (if d = 0 then x0 + x1 + x2 + x3 else mont (if d = 2 then x0 + x2 + (p - x1) + (p - x3) else x0 + (p - x2) + mont (if d = 1 then x1 + (p - x3) else x3 + (p - x1)) quarter k) (tw (16 * d * (i % 1536))) k) % p
  --> Fau3 : ℕ → ℕ
  --> e_Fau3 : ∀ (i : ℕ), Fau3 i = have j := i / 384 % 64 * 1536 + i % 384; have d := i / 24576; have x0 := Fau2 (j + 0 * 384); have x1 := Fau2 (j + 1 * 384); have x2 := Fau2 (j + 2 * 384); have x3 := Fau2 (j + 3 * 384); (if d = 0 then x0 + x1 + x2 + x3 else mont (if d = 2 then x0 + x2 + (p - x1) + (p - x3) else x0 + (p - x2) + mont (if d = 1 then x1 + (p - x3) else x3 + (p - x1)) quarter k) (tw (64 * d * (i % 384))) k) % p
  --> Fau4 : ℕ → ℕ
  --> e_Fau4 : ∀ (i : ℕ), Fau4 i = have j := i / 96 % 256 * 384 + i % 96; have d := i / 24576; have x0 := Fau3 (j + 0 * 96); have x1 := Fau3 (j + 1 * 96); have x2 := Fau3 (j + 2 * 96); have x3 := Fau3 (j + 3 * 96); (if d = 0 then x0 + x1 + x2 + x3 else mont (if d = 2 then x0 + x2 + (p - x1) + (p - x3) else x0 + (p - x2) + mont (if d = 1 then x1 + (p - x3) else x3 + (p - x1)) quarter k) (tw (256 * d * (i % 96))) k) % p
  --> Fau5 : ℕ → ℕ
  --> e_Fau5 : ∀ (i : ℕ), Fau5 i = have j := i / 24 % 1024 * 96 + i % 24; have d := i / 24576; have x0 := Fau4 (j + 0 * 24); have x1 := Fau4 (j + 1 * 24); have x2 := Fau4 (j + 2 * 24); have x3 := Fau4 (j + 3 * 24); (if d = 0 then x0 + x1 + x2 + x3 else mont (if d = 2 then x0 + x2 + (p - x1) + (p - x3) else x0 + (p - x2) + mont (if d = 1 then x1 + (p - x3) else x3 + (p - x1)) quarter k) (tw (1024 * d * (i % 24))) k) % p
  --> Fau6 : ℕ → ℕ
  --> e_Fau6 : ∀ (i : ℕ), Fau6 i = have j := i / 6 % 4096 * 24 + i % 6; have d := i / 24576; have x0 := Fau5 (j + 0 * 6); have x1 := Fau5 (j + 1 * 6); have x2 := Fau5 (j + 2 * 6); have x3 := Fau5 (j + 3 * 6); (if d = 0 then x0 + x1 + x2 + x3 else mont (if d = 2 then x0 + x2 + (p - x1) + (p - x3) else x0 + (p - x2) + mont (if d = 1 then x1 + (p - x3) else x3 + (p - x1)) quarter k) (tw (4096 * d * (i % 6))) k) % p
  --> Fau7 : ℕ → ℕ
  --> e_Fau7 : ∀ (i : ℕ), Fau7 i = have j := i / 3 % 16384 * 6 + i % 3; have d := i / 49152; have x0 := Fau6 (j + 0 * 3); have x1 := Fau6 (j + 1 * 3); (if d = 0 then x0 + x1 else mont (x0 + (p - x1)) (tw (16384 * d * (i % 3))) k) % p
  --> Fau : ℕ → ℕ
  --> e_Fau : ∀ (i : ℕ), Fau i = have j := i / 1 % 32768 * 3 + i % 1; have d := i / 32768; have x0 := Fau7 (j + 0 * 1); have x1 := Fau7 (j + 1 * 1); have x2 := Fau7 (j + 2 * 1); (if d = 0 then x0 + x1 + x2 else if d = 1 then x0 + (p - x2) + mont (x1 + (p - x2)) third k else x0 + (p - x1) + mont (x2 + (p - x1)) third k) % p
  --> CauIn : ℕ → ℕ;  e_CauIn : ∀ (i : ℕ), CauIn i = mont (Fau i) (Fka ((mm - i) % mm)) k;  Cau0 : ℕ → ℕ
  --> e_Cau0 : ∀ (i : ℕ), Cau0 i = if i < mm then CauIn i % p else 0;  Cau1 Cau2 : ℕ → ℕ
  --> e_Cau2 : ∀ (i : ℕ), Cau2 i = have j := i / 6144 % 4 * 24576 + i % 6144; have d := i / 24576; have x0 := Cau1 (j + 0 * 6144); have x1 := Cau1 (j + 1 * 6144); have x2 := Cau1 (j + 2 * 6144); have x3 := Cau1 (j + 3 * 6144); (if d = 0 then x0 + x1 + x2 + x3 else mont (if d = 2 then x0 + x2 + (p - x1) + (p - x3) else x0 + (p - x2) + mont (if d = 1 then x1 + (p - x3) else x3 + (p - x1)) quarter k) (tw (4 * d * (i % 6144))) k) % p
  --> Cau3 : ℕ → ℕ
  --> e_Cau3 : ∀ (i : ℕ), Cau3 i = have j := i / 1536 % 16 * 6144 + i % 1536; have d := i / 24576; have x0 := Cau2 (j + 0 * 1536); have x1 := Cau2 (j + 1 * 1536); have x2 := Cau2 (j + 2 * 1536); have x3 := Cau2 (j + 3 * 1536); (if d = 0 then x0 + x1 + x2 + x3 else mont (if d = 2 then x0 + x2 + (p - x1) + (p - x3) else x0 + (p - x2) + mont (if d = 1 then x1 + (p - x3) else x3 + (p - x1)) quarter k) (tw (16 * d * (i % 1536))) k) % p
  --> Cau4 : ℕ → ℕ
  --> e_Cau4 : ∀ (i : ℕ), Cau4 i = have j := i / 384 % 64 * 1536 + i % 384; have d := i / 24576; have x0 := Cau3 (j + 0 * 384); have x1 := Cau3 (j + 1 * 384); have x2 := Cau3 (j + 2 * 384); have x3 := Cau3 (j + 3 * 384); (if d = 0 then x0 + x1 + x2 + x3 else mont (if d = 2 then x0 + x2 + (p - x1) + (p - x3) else x0 + (p - x2) + mont (if d = 1 then x1 + (p - x3) else x3 + (p - x1)) quarter k) (tw (64 * d * (i % 384))) k) % p
  --> Cau5 : ℕ → ℕ
  --> e_Cau5 : ∀ (i : ℕ), Cau5 i = have j := i / 96 % 256 * 384 + i % 96; have d := i / 24576; have x0 := Cau4 (j + 0 * 96); have x1 := Cau4 (j + 1 * 96); have x2 := Cau4 (j + 2 * 96); have x3 := Cau4 (j + 3 * 96); (if d = 0 then x0 + x1 + x2 + x3 else mont (if d = 2 then x0 + x2 + (p - x1) + (p - x3) else x0 + (p - x2) + mont (if d = 1 then x1 + (p - x3) else x3 + (p - x1)) quarter k) (tw (256 * d * (i % 96))) k) % p
  --> Cau6 : ℕ → ℕ
  --> e_Cau6 : ∀ (i : ℕ), Cau6 i = have j := i / 24 % 1024 * 96 + i % 24; have d := i / 24576; have x0 := Cau5 (j + 0 * 24); have x1 := Cau5 (j + 1 * 24); have x2 := Cau5 (j + 2 * 24); have x3 := Cau5 (j + 3 * 24); (if d = 0 then x0 + x1 + x2 + x3 else mont (if d = 2 then x0 + x2 + (p - x1) + (p - x3) else x0 + (p - x2) + mont (if d = 1 then x1 + (p - x3) else x3 + (p - x1)) quarter k) (tw (1024 * d * (i % 24))) k) % p
  --> Cau7 : ℕ → ℕ
  --> e_Cau7 : ∀ (i : ℕ), Cau7 i = have j := i / 6 % 4096 * 24 + i % 6; have d := i / 24576; have x0 := Cau6 (j + 0 * 6); have x1 := Cau6 (j + 1 * 6); have x2 := Cau6 (j + 2 * 6); have x3 := Cau6 (j + 3 * 6); (if d = 0 then x0 + x1 + x2 + x3 else mont (if d = 2 then x0 + x2 + (p - x1) + (p - x3) else x0 + (p - x2) + mont (if d = 1 then x1 + (p - x3) else x3 + (p - x1)) quarter k) (tw (4096 * d * (i % 6))) k) % p
  --> Cau8 : ℕ → ℕ
  --> e_Cau8 : ∀ (i : ℕ), Cau8 i = have j := i / 3 % 16384 * 6 + i % 3; have d := i / 49152; have x0 := Cau7 (j + 0 * 3); have x1 := Cau7 (j + 1 * 3); (if d = 0 then x0 + x1 else mont (x0 + (p - x1)) (tw (16384 * d * (i % 3))) k) % p
  --> Cau : ℕ → ℕ
  --> e_Cau : ∀ (i : ℕ), Cau i = have j := i / 1 % 32768 * 3 + i % 1; have d := i / 32768; have x0 := Cau8 (j + 0 * 1); have x1 := Cau8 (j + 1 * 1); have x2 := Cau8 (j + 2 * 1); (if d = 0 then x0 + x1 + x2 else if d = 1 then x0 + (p - x2) + mont (x1 + (p - x2)) third k else x0 + (p - x1) + mont (x2 + (p - x1)) third k) % p
  --> av : ℕ → ℕ;  e_av : ∀ (i : ℕ), av i = mul (mont (mont (Cau i) (fi i) k) (fi i) k) (two i) k
  --> Fav0 : ℕ → ℕ
  --> e_Fav0 : ∀ (i : ℕ), Fav0 i = if i % 49152 < 2 * nn then mul (av (i % 49152)) (tw (1 * (i / 49152 * (i % 49152)))) k else 0
  --> Fav1 Fav2 : ℕ → ℕ
  --> e_Fav2 : ∀ (i : ℕ), Fav2 i = have j := i / 3072 % 8 * 12288 + i % 3072; have d := i / 24576; have x0 := Fav1 (j + 0 * 3072); have x1 := Fav1 (j + 1 * 3072); have x2 := Fav1 (j + 2 * 3072); have x3 := Fav1 (j + 3 * 3072); (if d = 0 then x0 + x1 + x2 + x3 else mont (if d = 2 then x0 + x2 + (p - x1) + (p - x3) else x0 + (p - x2) + mont (if d = 1 then x1 + (p - x3) else x3 + (p - x1)) quarter k) (tw (8 * d * (i % 3072))) k) % p
  --> Fav3 : ℕ → ℕ
  --> e_Fav3 : ∀ (i : ℕ), Fav3 i = have j := i / 768 % 32 * 3072 + i % 768; have d := i / 24576; have x0 := Fav2 (j + 0 * 768); have x1 := Fav2 (j + 1 * 768); have x2 := Fav2 (j + 2 * 768); have x3 := Fav2 (j + 3 * 768); (if d = 0 then x0 + x1 + x2 + x3 else mont (if d = 2 then x0 + x2 + (p - x1) + (p - x3) else x0 + (p - x2) + mont (if d = 1 then x1 + (p - x3) else x3 + (p - x1)) quarter k) (tw (32 * d * (i % 768))) k) % p
  --> Fav4 : ℕ → ℕ
  --> e_Fav4 : ∀ (i : ℕ), Fav4 i = have j := i / 192 % 128 * 768 + i % 192; have d := i / 24576; have x0 := Fav3 (j + 0 * 192); have x1 := Fav3 (j + 1 * 192); have x2 := Fav3 (j + 2 * 192); have x3 := Fav3 (j + 3 * 192); (if d = 0 then x0 + x1 + x2 + x3 else mont (if d = 2 then x0 + x2 + (p - x1) + (p - x3) else x0 + (p - x2) + mont (if d = 1 then x1 + (p - x3) else x3 + (p - x1)) quarter k) (tw (128 * d * (i % 192))) k) % p
  --> Fav5 : ℕ → ℕ
  --> e_Fav5 : ∀ (i : ℕ), Fav5 i = have j := i / 48 % 512 * 192 + i % 48; have d := i / 24576; have x0 := Fav4 (j + 0 * 48); have x1 := Fav4 (j + 1 * 48); have x2 := Fav4 (j + 2 * 48); have x3 := Fav4 (j + 3 * 48); (if d = 0 then x0 + x1 + x2 + x3 else mont (if d = 2 then x0 + x2 + (p - x1) + (p - x3) else x0 + (p - x2) + mont (if d = 1 then x1 + (p - x3) else x3 + (p - x1)) quarter k) (tw (512 * d * (i % 48))) k) % p
  --> Fav6 : ℕ → ℕ
  --> e_Fav6 : ∀ (i : ℕ), Fav6 i = have j := i / 12 % 2048 * 48 + i % 12; have d := i / 24576; have x0 := Fav5 (j + 0 * 12); have x1 := Fav5 (j + 1 * 12); have x2 := Fav5 (j + 2 * 12); have x3 := Fav5 (j + 3 * 12); (if d = 0 then x0 + x1 + x2 + x3 else mont (if d = 2 then x0 + x2 + (p - x1) + (p - x3) else x0 + (p - x2) + mont (if d = 1 then x1 + (p - x3) else x3 + (p - x1)) quarter k) (tw (2048 * d * (i % 12))) k) % p
  --> Fav7 : ℕ → ℕ
  --> e_Fav7 : ∀ (i : ℕ), Fav7 i = have j := i / 3 % 8192 * 12 + i % 3; have d := i / 24576; have x0 := Fav6 (j + 0 * 3); have x1 := Fav6 (j + 1 * 3); have x2 := Fav6 (j + 2 * 3); have x3 := Fav6 (j + 3 * 3); (if d = 0 then x0 + x1 + x2 + x3 else mont (if d = 2 then x0 + x2 + (p - x1) + (p - x3) else x0 + (p - x2) + mont (if d = 1 then x1 + (p - x3) else x3 + (p - x1)) quarter k) (tw (8192 * d * (i % 3))) k) % p
  --> Fav : ℕ → ℕ
  --> e_Fav : ∀ (i : ℕ), Fav i = have j := i / 1 % 32768 * 3 + i % 1; have d := i / 32768; have x0 := Fav7 (j + 0 * 1); have x1 := Fav7 (j + 1 * 1); have x2 := Fav7 (j + 2 * 1); (if d = 0 then x0 + x1 + x2 else if d = 1 then x0 + (p - x2) + mont (x1 + (p - x2)) third k else x0 + (p - x1) + mont (x2 + (p - x1)) third k) % p
  --> CavIn : ℕ → ℕ;  e_CavIn : ∀ (i : ℕ), CavIn i = mont (Fav i) (Fkb ((mm - i) % mm)) k;  Cav0 : ℕ → ℕ
  --> e_Cav0 : ∀ (i : ℕ), Cav0 i = if i < mm then CavIn i % p else 0;  Cav1 Cav2 : ℕ → ℕ
  --> e_Cav2 : ∀ (i : ℕ), Cav2 i = have j := i / 6144 % 4 * 24576 + i % 6144; have d := i / 24576; have x0 := Cav1 (j + 0 * 6144); have x1 := Cav1 (j + 1 * 6144); have x2 := Cav1 (j + 2 * 6144); have x3 := Cav1 (j + 3 * 6144); (if d = 0 then x0 + x1 + x2 + x3 else mont (if d = 2 then x0 + x2 + (p - x1) + (p - x3) else x0 + (p - x2) + mont (if d = 1 then x1 + (p - x3) else x3 + (p - x1)) quarter k) (tw (4 * d * (i % 6144))) k) % p
  --> Cav3 : ℕ → ℕ
  --> e_Cav3 : ∀ (i : ℕ), Cav3 i = have j := i / 1536 % 16 * 6144 + i % 1536; have d := i / 24576; have x0 := Cav2 (j + 0 * 1536); have x1 := Cav2 (j + 1 * 1536); have x2 := Cav2 (j + 2 * 1536); have x3 := Cav2 (j + 3 * 1536); (if d = 0 then x0 + x1 + x2 + x3 else mont (if d = 2 then x0 + x2 + (p - x1) + (p - x3) else x0 + (p - x2) + mont (if d = 1 then x1 + (p - x3) else x3 + (p - x1)) quarter k) (tw (16 * d * (i % 1536))) k) % p
  --> Cav4 : ℕ → ℕ
  --> e_Cav4 : ∀ (i : ℕ), Cav4 i = have j := i / 384 % 64 * 1536 + i % 384; have d := i / 24576; have x0 := Cav3 (j + 0 * 384); have x1 := Cav3 (j + 1 * 384); have x2 := Cav3 (j + 2 * 384); have x3 := Cav3 (j + 3 * 384); (if d = 0 then x0 + x1 + x2 + x3 else mont (if d = 2 then x0 + x2 + (p - x1) + (p - x3) else x0 + (p - x2) + mont (if d = 1 then x1 + (p - x3) else x3 + (p - x1)) quarter k) (tw (64 * d * (i % 384))) k) % p
  --> Cav5 : ℕ → ℕ
  --> e_Cav5 : ∀ (i : ℕ), Cav5 i = have j := i / 96 % 256 * 384 + i % 96; have d := i / 24576; have x0 := Cav4 (j + 0 * 96); have x1 := Cav4 (j + 1 * 96); have x2 := Cav4 (j + 2 * 96); have x3 := Cav4 (j + 3 * 96); (if d = 0 then x0 + x1 + x2 + x3 else mont (if d = 2 then x0 + x2 + (p - x1) + (p - x3) else x0 + (p - x2) + mont (if d = 1 then x1 + (p - x3) else x3 + (p - x1)) quarter k) (tw (256 * d * (i % 96))) k) % p
  --> Cav6 : ℕ → ℕ
  --> e_Cav6 : ∀ (i : ℕ), Cav6 i = have j := i / 24 % 1024 * 96 + i % 24; have d := i / 24576; have x0 := Cav5 (j + 0 * 24); have x1 := Cav5 (j + 1 * 24); have x2 := Cav5 (j + 2 * 24); have x3 := Cav5 (j + 3 * 24); (if d = 0 then x0 + x1 + x2 + x3 else mont (if d = 2 then x0 + x2 + (p - x1) + (p - x3) else x0 + (p - x2) + mont (if d = 1 then x1 + (p - x3) else x3 + (p - x1)) quarter k) (tw (1024 * d * (i % 24))) k) % p
  --> Cav7 : ℕ → ℕ
  --> e_Cav7 : ∀ (i : ℕ), Cav7 i = have j := i / 6 % 4096 * 24 + i % 6; have d := i / 24576; have x0 := Cav6 (j + 0 * 6); have x1 := Cav6 (j + 1 * 6); have x2 := Cav6 (j + 2 * 6); have x3 := Cav6 (j + 3 * 6); (if d = 0 then x0 + x1 + x2 + x3 else mont (if d = 2 then x0 + x2 + (p - x1) + (p - x3) else x0 + (p - x2) + mont (if d = 1 then x1 + (p - x3) else x3 + (p - x1)) quarter k) (tw (4096 * d * (i % 6))) k) % p
  --> Cav8 : ℕ → ℕ
  --> e_Cav8 : ∀ (i : ℕ), Cav8 i = have j := i / 3 % 16384 * 6 + i % 3; have d := i / 49152; have x0 := Cav7 (j + 0 * 3); have x1 := Cav7 (j + 1 * 3); (if d = 0 then x0 + x1 else mont (x0 + (p - x1)) (tw (16384 * d * (i % 3))) k) % p
  --> Cav : ℕ → ℕ
  --> e_Cav : ∀ (i : ℕ), Cav i = have j := i / 1 % 32768 * 3 + i % 1; have d := i / 32768; have x0 := Cav8 (j + 0 * 1); have x1 := Cav8 (j + 1 * 1); have x2 := Cav8 (j + 2 * 1); (if d = 0 then x0 + x1 + x2 else if d = 1 then x0 + (p - x2) + mont (x1 + (p - x2)) third k else x0 + (p - x1) + mont (x2 + (p - x1)) third k) % p
  --> aw : ℕ → ℕ;  e_aw : ∀ (i : ℕ), aw i = mul (mont (Cav (2 * nn - 1 - 2 * i)) (fa (2 * i)) k) (fi i) k
  --> Faw0 : ℕ → ℕ
  --> e_Faw0 : ∀ (i : ℕ), Faw0 i = if i % 24576 < nn then mul (aw (i % 24576)) (tw (2 * (i / 24576 * (i % 24576)))) k else 0
  --> Faw1 : ℕ → ℕ
  --> e_Faw1 : ∀ (i : ℕ), Faw1 i = have j := i / 6144 % 2 * 24576 + i % 6144; have d := i / 12288; have x0 := Faw0 (j + 0 * 6144); have x1 := Faw0 (j + 1 * 6144); have x2 := Faw0 (j + 2 * 6144); have x3 := Faw0 (j + 3 * 6144); (if d = 0 then x0 + x1 + x2 + x3 else mont (if d = 2 then x0 + x2 + (p - x1) + (p - x3) else x0 + (p - x2) + mont (if d = 1 then x1 + (p - x3) else x3 + (p - x1)) quarter k) (tw (4 * d * (i % 6144))) k) % p
  --> Faw2 : ℕ → ℕ
  --> e_Faw2 : ∀ (i : ℕ), Faw2 i = have j := i / 1536 % 8 * 6144 + i % 1536; have d := i / 12288; have x0 := Faw1 (j + 0 * 1536); have x1 := Faw1 (j + 1 * 1536); have x2 := Faw1 (j + 2 * 1536); have x3 := Faw1 (j + 3 * 1536); (if d = 0 then x0 + x1 + x2 + x3 else mont (if d = 2 then x0 + x2 + (p - x1) + (p - x3) else x0 + (p - x2) + mont (if d = 1 then x1 + (p - x3) else x3 + (p - x1)) quarter k) (tw (16 * d * (i % 1536))) k) % p
  --> Faw3 : ℕ → ℕ
  --> e_Faw3 : ∀ (i : ℕ), Faw3 i = have j := i / 384 % 32 * 1536 + i % 384; have d := i / 12288; have x0 := Faw2 (j + 0 * 384); have x1 := Faw2 (j + 1 * 384); have x2 := Faw2 (j + 2 * 384); have x3 := Faw2 (j + 3 * 384); (if d = 0 then x0 + x1 + x2 + x3 else mont (if d = 2 then x0 + x2 + (p - x1) + (p - x3) else x0 + (p - x2) + mont (if d = 1 then x1 + (p - x3) else x3 + (p - x1)) quarter k) (tw (64 * d * (i % 384))) k) % p
  --> Faw4 : ℕ → ℕ
  --> e_Faw4 : ∀ (i : ℕ), Faw4 i = have j := i / 96 % 128 * 384 + i % 96; have d := i / 12288; have x0 := Faw3 (j + 0 * 96); have x1 := Faw3 (j + 1 * 96); have x2 := Faw3 (j + 2 * 96); have x3 := Faw3 (j + 3 * 96); (if d = 0 then x0 + x1 + x2 + x3 else mont (if d = 2 then x0 + x2 + (p - x1) + (p - x3) else x0 + (p - x2) + mont (if d = 1 then x1 + (p - x3) else x3 + (p - x1)) quarter k) (tw (256 * d * (i % 96))) k) % p
  --> Faw5 : ℕ → ℕ
  --> e_Faw5 : ∀ (i : ℕ), Faw5 i = have j := i / 24 % 512 * 96 + i % 24; have d := i / 12288; have x0 := Faw4 (j + 0 * 24); have x1 := Faw4 (j + 1 * 24); have x2 := Faw4 (j + 2 * 24); have x3 := Faw4 (j + 3 * 24); (if d = 0 then x0 + x1 + x2 + x3 else mont (if d = 2 then x0 + x2 + (p - x1) + (p - x3) else x0 + (p - x2) + mont (if d = 1 then x1 + (p - x3) else x3 + (p - x1)) quarter k) (tw (1024 * d * (i % 24))) k) % p
  --> Faw6 : ℕ → ℕ
  --> e_Faw6 : ∀ (i : ℕ), Faw6 i = have j := i / 6 % 2048 * 24 + i % 6; have d := i / 12288; have x0 := Faw5 (j + 0 * 6); have x1 := Faw5 (j + 1 * 6); have x2 := Faw5 (j + 2 * 6); have x3 := Faw5 (j + 3 * 6); (if d = 0 then x0 + x1 + x2 + x3 else mont (if d = 2 then x0 + x2 + (p - x1) + (p - x3) else x0 + (p - x2) + mont (if d = 1 then x1 + (p - x3) else x3 + (p - x1)) quarter k) (tw (4096 * d * (i % 6))) k) % p
  --> Faw7 : ℕ → ℕ
  --> e_Faw7 : ∀ (i : ℕ), Faw7 i = have j := i / 3 % 8192 * 6 + i % 3; have d := i / 24576; have x0 := Faw6 (j + 0 * 3); have x1 := Faw6 (j + 1 * 3); (if d = 0 then x0 + x1 else mont (x0 + (p - x1)) (tw (16384 * d * (i % 3))) k) % p
  --> Faw : ℕ → ℕ
  --> e_Faw : ∀ (i : ℕ), Faw i = have j := i / 1 % 16384 * 3 + i % 1; have d := i / 16384; have x0 := Faw7 (j + 0 * 1); have x1 := Faw7 (j + 1 * 1); have x2 := Faw7 (j + 2 * 1); (if d = 0 then x0 + x1 + x2 else if d = 1 then x0 + (p - x2) + mont (x1 + (p - x2)) third k else x0 + (p - x1) + mont (x2 + (p - x1)) third k) % p
  --> CawIn : ℕ → ℕ;  e_CawIn : ∀ (i : ℕ), CawIn i = mont (Faw i) (Fkd ((2 * nn - i) % (2 * nn))) k
  --> Caw0 : ℕ → ℕ;  e_Caw0 : ∀ (i : ℕ), Caw0 i = if i < 2 * nn then CawIn i % p else 0;  Caw1 Caw2 : ℕ → ℕ
  --> e_Caw2 : ∀ (i : ℕ), Caw2 i = have j := i / 3072 % 4 * 12288 + i % 3072; have d := i / 12288; have x0 := Caw1 (j + 0 * 3072); have x1 := Caw1 (j + 1 * 3072); have x2 := Caw1 (j + 2 * 3072); have x3 := Caw1 (j + 3 * 3072); (if d = 0 then x0 + x1 + x2 + x3 else mont (if d = 2 then x0 + x2 + (p - x1) + (p - x3) else x0 + (p - x2) + mont (if d = 1 then x1 + (p - x3) else x3 + (p - x1)) quarter k) (tw (8 * d * (i % 3072))) k) % p
  --> Caw3 : ℕ → ℕ
  --> e_Caw3 : ∀ (i : ℕ), Caw3 i = have j := i / 768 % 16 * 3072 + i % 768; have d := i / 12288; have x0 := Caw2 (j + 0 * 768); have x1 := Caw2 (j + 1 * 768); have x2 := Caw2 (j + 2 * 768); have x3 := Caw2 (j + 3 * 768); (if d = 0 then x0 + x1 + x2 + x3 else mont (if d = 2 then x0 + x2 + (p - x1) + (p - x3) else x0 + (p - x2) + mont (if d = 1 then x1 + (p - x3) else x3 + (p - x1)) quarter k) (tw (32 * d * (i % 768))) k) % p
  --> Caw4 : ℕ → ℕ
  --> e_Caw4 : ∀ (i : ℕ), Caw4 i = have j := i / 192 % 64 * 768 + i % 192; have d := i / 12288; have x0 := Caw3 (j + 0 * 192); have x1 := Caw3 (j + 1 * 192); have x2 := Caw3 (j + 2 * 192); have x3 := Caw3 (j + 3 * 192); (if d = 0 then x0 + x1 + x2 + x3 else mont (if d = 2 then x0 + x2 + (p - x1) + (p - x3) else x0 + (p - x2) + mont (if d = 1 then x1 + (p - x3) else x3 + (p - x1)) quarter k) (tw (128 * d * (i % 192))) k) % p
  --> Caw5 : ℕ → ℕ
  --> e_Caw5 : ∀ (i : ℕ), Caw5 i = have j := i / 48 % 256 * 192 + i % 48; have d := i / 12288; have x0 := Caw4 (j + 0 * 48); have x1 := Caw4 (j + 1 * 48); have x2 := Caw4 (j + 2 * 48); have x3 := Caw4 (j + 3 * 48); (if d = 0 then x0 + x1 + x2 + x3 else mont (if d = 2 then x0 + x2 + (p - x1) + (p - x3) else x0 + (p - x2) + mont (if d = 1 then x1 + (p - x3) else x3 + (p - x1)) quarter k) (tw (512 * d * (i % 48))) k) % p
  --> Caw6 : ℕ → ℕ
  --> e_Caw6 : ∀ (i : ℕ), Caw6 i = have j := i / 12 % 1024 * 48 + i % 12; have d := i / 12288; have x0 := Caw5 (j + 0 * 12); have x1 := Caw5 (j + 1 * 12); have x2 := Caw5 (j + 2 * 12); have x3 := Caw5 (j + 3 * 12); (if d = 0 then x0 + x1 + x2 + x3 else mont (if d = 2 then x0 + x2 + (p - x1) + (p - x3) else x0 + (p - x2) + mont (if d = 1 then x1 + (p - x3) else x3 + (p - x1)) quarter k) (tw (2048 * d * (i % 12))) k) % p
  --> Caw7 : ℕ → ℕ
  --> e_Caw7 : ∀ (i : ℕ), Caw7 i = have j := i / 3 % 4096 * 12 + i % 3; have d := i / 12288; have x0 := Caw6 (j + 0 * 3); have x1 := Caw6 (j + 1 * 3); have x2 := Caw6 (j + 2 * 3); have x3 := Caw6 (j + 3 * 3); (if d = 0 then x0 + x1 + x2 + x3 else mont (if d = 2 then x0 + x2 + (p - x1) + (p - x3) else x0 + (p - x2) + mont (if d = 1 then x1 + (p - x3) else x3 + (p - x1)) quarter k) (tw (8192 * d * (i % 3))) k) % p
  --> Caw : ℕ → ℕ
  --> e_Caw : ∀ (i : ℕ), Caw i = have j := i / 1 % 16384 * 3 + i % 1; have d := i / 16384; have x0 := Caw7 (j + 0 * 1); have x1 := Caw7 (j + 1 * 1); have x2 := Caw7 (j + 2 * 1); (if d = 0 then x0 + x1 + x2 else if d = 1 then x0 + (p - x2) + mont (x1 + (p - x2)) third k else x0 + (p - x1) + mont (x2 + (p - x1)) third k) % p
  --> az : ℕ → ℕ
  --> e_az : ∀ (i : ℕ), az i = if i < nn then mul (mont (mont (Caw (nn - 1 - i)) (fa i) k) (two (2 * nn - 2 * i)) k) (if i % 2 = 1 then p - invF else invF) k else 0
  --> bu : ℕ → ℕ;  e_bu : ∀ (i : ℕ), bu i = mul (row (nn + i)) (fi i) k;  Fbu0 : ℕ → ℕ
  --> e_Fbu0 : ∀ (i : ℕ), Fbu0 i = if i % 24576 < nn then mul (bu (i % 24576)) (tw (1 * (i / 24576 * (i % 24576)))) k else 0
  --> Fbu1 : ℕ → ℕ
  --> e_Fbu1 : ∀ (i : ℕ), Fbu1 i = have j := i / 6144 % 4 * 24576 + i % 6144; have d := i / 24576; have x0 := Fbu0 (j + 0 * 6144); have x1 := Fbu0 (j + 1 * 6144); have x2 := Fbu0 (j + 2 * 6144); have x3 := Fbu0 (j + 3 * 6144); (if d = 0 then x0 + x1 + x2 + x3 else mont (if d = 2 then x0 + x2 + (p - x1) + (p - x3) else x0 + (p - x2) + mont (if d = 1 then x1 + (p - x3) else x3 + (p - x1)) quarter k) (tw (4 * d * (i % 6144))) k) % p
  --> Fbu2 : ℕ → ℕ
  --> e_Fbu2 : ∀ (i : ℕ), Fbu2 i = have j := i / 1536 % 16 * 6144 + i % 1536; have d := i / 24576; have x0 := Fbu1 (j + 0 * 1536); have x1 := Fbu1 (j + 1 * 1536); have x2 := Fbu1 (j + 2 * 1536); have x3 := Fbu1 (j + 3 * 1536); (if d = 0 then x0 + x1 + x2 + x3 else mont (if d = 2 then x0 + x2 + (p - x1) + (p - x3) else x0 + (p - x2) + mont (if d = 1 then x1 + (p - x3) else x3 + (p - x1)) quarter k) (tw (16 * d * (i % 1536))) k) % p
  --> Fbu3 : ℕ → ℕ
  --> e_Fbu3 : ∀ (i : ℕ), Fbu3 i = have j := i / 384 % 64 * 1536 + i % 384; have d := i / 24576; have x0 := Fbu2 (j + 0 * 384); have x1 := Fbu2 (j + 1 * 384); have x2 := Fbu2 (j + 2 * 384); have x3 := Fbu2 (j + 3 * 384); (if d = 0 then x0 + x1 + x2 + x3 else mont (if d = 2 then x0 + x2 + (p - x1) + (p - x3) else x0 + (p - x2) + mont (if d = 1 then x1 + (p - x3) else x3 + (p - x1)) quarter k) (tw (64 * d * (i % 384))) k) % p
  --> Fbu4 : ℕ → ℕ
  --> e_Fbu4 : ∀ (i : ℕ), Fbu4 i = have j := i / 96 % 256 * 384 + i % 96; have d := i / 24576; have x0 := Fbu3 (j + 0 * 96); have x1 := Fbu3 (j + 1 * 96); have x2 := Fbu3 (j + 2 * 96); have x3 := Fbu3 (j + 3 * 96); (if d = 0 then x0 + x1 + x2 + x3 else mont (if d = 2 then x0 + x2 + (p - x1) + (p - x3) else x0 + (p - x2) + mont (if d = 1 then x1 + (p - x3) else x3 + (p - x1)) quarter k) (tw (256 * d * (i % 96))) k) % p
  --> Fbu5 : ℕ → ℕ
  --> e_Fbu5 : ∀ (i : ℕ), Fbu5 i = have j := i / 24 % 1024 * 96 + i % 24; have d := i / 24576; have x0 := Fbu4 (j + 0 * 24); have x1 := Fbu4 (j + 1 * 24); have x2 := Fbu4 (j + 2 * 24); have x3 := Fbu4 (j + 3 * 24); (if d = 0 then x0 + x1 + x2 + x3 else mont (if d = 2 then x0 + x2 + (p - x1) + (p - x3) else x0 + (p - x2) + mont (if d = 1 then x1 + (p - x3) else x3 + (p - x1)) quarter k) (tw (1024 * d * (i % 24))) k) % p
  --> Fbu6 : ℕ → ℕ
  --> e_Fbu6 : ∀ (i : ℕ), Fbu6 i = have j := i / 6 % 4096 * 24 + i % 6; have d := i / 24576; have x0 := Fbu5 (j + 0 * 6); have x1 := Fbu5 (j + 1 * 6); have x2 := Fbu5 (j + 2 * 6); have x3 := Fbu5 (j + 3 * 6); (if d = 0 then x0 + x1 + x2 + x3 else mont (if d = 2 then x0 + x2 + (p - x1) + (p - x3) else x0 + (p - x2) + mont (if d = 1 then x1 + (p - x3) else x3 + (p - x1)) quarter k) (tw (4096 * d * (i % 6))) k) % p
  --> Fbu7 : ℕ → ℕ
  --> e_Fbu7 : ∀ (i : ℕ), Fbu7 i = have j := i / 3 % 16384 * 6 + i % 3; have d := i / 49152; have x0 := Fbu6 (j + 0 * 3); have x1 := Fbu6 (j + 1 * 3); (if d = 0 then x0 + x1 else mont (x0 + (p - x1)) (tw (16384 * d * (i % 3))) k) % p
  --> Fbu : ℕ → ℕ
  --> e_Fbu : ∀ (i : ℕ), Fbu i = have j := i / 1 % 32768 * 3 + i % 1; have d := i / 32768; have x0 := Fbu7 (j + 0 * 1); have x1 := Fbu7 (j + 1 * 1); have x2 := Fbu7 (j + 2 * 1); (if d = 0 then x0 + x1 + x2 else if d = 1 then x0 + (p - x2) + mont (x1 + (p - x2)) third k else x0 + (p - x1) + mont (x2 + (p - x1)) third k) % p
  --> CbuIn : ℕ → ℕ;  e_CbuIn : ∀ (i : ℕ), CbuIn i = mont (Fbu i) (Fka ((mm - i) % mm)) k;  Cbu0 : ℕ → ℕ
  --> e_Cbu0 : ∀ (i : ℕ), Cbu0 i = if i < mm then CbuIn i % p else 0;  Cbu1 Cbu2 : ℕ → ℕ
  --> e_Cbu2 : ∀ (i : ℕ), Cbu2 i = have j := i / 6144 % 4 * 24576 + i % 6144; have d := i / 24576; have x0 := Cbu1 (j + 0 * 6144); have x1 := Cbu1 (j + 1 * 6144); have x2 := Cbu1 (j + 2 * 6144); have x3 := Cbu1 (j + 3 * 6144); (if d = 0 then x0 + x1 + x2 + x3 else mont (if d = 2 then x0 + x2 + (p - x1) + (p - x3) else x0 + (p - x2) + mont (if d = 1 then x1 + (p - x3) else x3 + (p - x1)) quarter k) (tw (4 * d * (i % 6144))) k) % p
  --> Cbu3 : ℕ → ℕ
  --> e_Cbu3 : ∀ (i : ℕ), Cbu3 i = have j := i / 1536 % 16 * 6144 + i % 1536; have d := i / 24576; have x0 := Cbu2 (j + 0 * 1536); have x1 := Cbu2 (j + 1 * 1536); have x2 := Cbu2 (j + 2 * 1536); have x3 := Cbu2 (j + 3 * 1536); (if d = 0 then x0 + x1 + x2 + x3 else mont (if d = 2 then x0 + x2 + (p - x1) + (p - x3) else x0 + (p - x2) + mont (if d = 1 then x1 + (p - x3) else x3 + (p - x1)) quarter k) (tw (16 * d * (i % 1536))) k) % p
  --> Cbu4 : ℕ → ℕ
  --> e_Cbu4 : ∀ (i : ℕ), Cbu4 i = have j := i / 384 % 64 * 1536 + i % 384; have d := i / 24576; have x0 := Cbu3 (j + 0 * 384); have x1 := Cbu3 (j + 1 * 384); have x2 := Cbu3 (j + 2 * 384); have x3 := Cbu3 (j + 3 * 384); (if d = 0 then x0 + x1 + x2 + x3 else mont (if d = 2 then x0 + x2 + (p - x1) + (p - x3) else x0 + (p - x2) + mont (if d = 1 then x1 + (p - x3) else x3 + (p - x1)) quarter k) (tw (64 * d * (i % 384))) k) % p
  --> Cbu5 : ℕ → ℕ
  --> e_Cbu5 : ∀ (i : ℕ), Cbu5 i = have j := i / 96 % 256 * 384 + i % 96; have d := i / 24576; have x0 := Cbu4 (j + 0 * 96); have x1 := Cbu4 (j + 1 * 96); have x2 := Cbu4 (j + 2 * 96); have x3 := Cbu4 (j + 3 * 96); (if d = 0 then x0 + x1 + x2 + x3 else mont (if d = 2 then x0 + x2 + (p - x1) + (p - x3) else x0 + (p - x2) + mont (if d = 1 then x1 + (p - x3) else x3 + (p - x1)) quarter k) (tw (256 * d * (i % 96))) k) % p
  --> Cbu6 : ℕ → ℕ
  --> e_Cbu6 : ∀ (i : ℕ), Cbu6 i = have j := i / 24 % 1024 * 96 + i % 24; have d := i / 24576; have x0 := Cbu5 (j + 0 * 24); have x1 := Cbu5 (j + 1 * 24); have x2 := Cbu5 (j + 2 * 24); have x3 := Cbu5 (j + 3 * 24); (if d = 0 then x0 + x1 + x2 + x3 else mont (if d = 2 then x0 + x2 + (p - x1) + (p - x3) else x0 + (p - x2) + mont (if d = 1 then x1 + (p - x3) else x3 + (p - x1)) quarter k) (tw (1024 * d * (i % 24))) k) % p
  --> Cbu7 : ℕ → ℕ
  --> e_Cbu7 : ∀ (i : ℕ), Cbu7 i = have j := i / 6 % 4096 * 24 + i % 6; have d := i / 24576; have x0 := Cbu6 (j + 0 * 6); have x1 := Cbu6 (j + 1 * 6); have x2 := Cbu6 (j + 2 * 6); have x3 := Cbu6 (j + 3 * 6); (if d = 0 then x0 + x1 + x2 + x3 else mont (if d = 2 then x0 + x2 + (p - x1) + (p - x3) else x0 + (p - x2) + mont (if d = 1 then x1 + (p - x3) else x3 + (p - x1)) quarter k) (tw (4096 * d * (i % 6))) k) % p
  --> Cbu8 : ℕ → ℕ
  --> e_Cbu8 : ∀ (i : ℕ), Cbu8 i = have j := i / 3 % 16384 * 6 + i % 3; have d := i / 49152; have x0 := Cbu7 (j + 0 * 3); have x1 := Cbu7 (j + 1 * 3); (if d = 0 then x0 + x1 else mont (x0 + (p - x1)) (tw (16384 * d * (i % 3))) k) % p
  --> Cbu : ℕ → ℕ
  --> e_Cbu : ∀ (i : ℕ), Cbu i = have j := i / 1 % 32768 * 3 + i % 1; have d := i / 32768; have x0 := Cbu8 (j + 0 * 1); have x1 := Cbu8 (j + 1 * 1); have x2 := Cbu8 (j + 2 * 1); (if d = 0 then x0 + x1 + x2 else if d = 1 then x0 + (p - x2) + mont (x1 + (p - x2)) third k else x0 + (p - x1) + mont (x2 + (p - x1)) third k) % p
  --> bv : ℕ → ℕ;  e_bv : ∀ (i : ℕ), bv i = mul (mont (mont (Cbu i) (fi i) k) (fi i) k) (two i) k
  --> Fbv0 : ℕ → ℕ
  --> e_Fbv0 : ∀ (i : ℕ), Fbv0 i = if i % 49152 < 2 * nn then mul (bv (i % 49152)) (tw (1 * (i / 49152 * (i % 49152)))) k else 0
  --> Fbv1 Fbv2 : ℕ → ℕ
  --> e_Fbv2 : ∀ (i : ℕ), Fbv2 i = have j := i / 3072 % 8 * 12288 + i % 3072; have d := i / 24576; have x0 := Fbv1 (j + 0 * 3072); have x1 := Fbv1 (j + 1 * 3072); have x2 := Fbv1 (j + 2 * 3072); have x3 := Fbv1 (j + 3 * 3072); (if d = 0 then x0 + x1 + x2 + x3 else mont (if d = 2 then x0 + x2 + (p - x1) + (p - x3) else x0 + (p - x2) + mont (if d = 1 then x1 + (p - x3) else x3 + (p - x1)) quarter k) (tw (8 * d * (i % 3072))) k) % p
  --> Fbv3 : ℕ → ℕ
  --> e_Fbv3 : ∀ (i : ℕ), Fbv3 i = have j := i / 768 % 32 * 3072 + i % 768; have d := i / 24576; have x0 := Fbv2 (j + 0 * 768); have x1 := Fbv2 (j + 1 * 768); have x2 := Fbv2 (j + 2 * 768); have x3 := Fbv2 (j + 3 * 768); (if d = 0 then x0 + x1 + x2 + x3 else mont (if d = 2 then x0 + x2 + (p - x1) + (p - x3) else x0 + (p - x2) + mont (if d = 1 then x1 + (p - x3) else x3 + (p - x1)) quarter k) (tw (32 * d * (i % 768))) k) % p
  --> Fbv4 : ℕ → ℕ
  --> e_Fbv4 : ∀ (i : ℕ), Fbv4 i = have j := i / 192 % 128 * 768 + i % 192; have d := i / 24576; have x0 := Fbv3 (j + 0 * 192); have x1 := Fbv3 (j + 1 * 192); have x2 := Fbv3 (j + 2 * 192); have x3 := Fbv3 (j + 3 * 192); (if d = 0 then x0 + x1 + x2 + x3 else mont (if d = 2 then x0 + x2 + (p - x1) + (p - x3) else x0 + (p - x2) + mont (if d = 1 then x1 + (p - x3) else x3 + (p - x1)) quarter k) (tw (128 * d * (i % 192))) k) % p
  --> Fbv5 : ℕ → ℕ
  --> e_Fbv5 : ∀ (i : ℕ), Fbv5 i = have j := i / 48 % 512 * 192 + i % 48; have d := i / 24576; have x0 := Fbv4 (j + 0 * 48); have x1 := Fbv4 (j + 1 * 48); have x2 := Fbv4 (j + 2 * 48); have x3 := Fbv4 (j + 3 * 48); (if d = 0 then x0 + x1 + x2 + x3 else mont (if d = 2 then x0 + x2 + (p - x1) + (p - x3) else x0 + (p - x2) + mont (if d = 1 then x1 + (p - x3) else x3 + (p - x1)) quarter k) (tw (512 * d * (i % 48))) k) % p
  --> Fbv6 : ℕ → ℕ
  --> e_Fbv6 : ∀ (i : ℕ), Fbv6 i = have j := i / 12 % 2048 * 48 + i % 12; have d := i / 24576; have x0 := Fbv5 (j + 0 * 12); have x1 := Fbv5 (j + 1 * 12); have x2 := Fbv5 (j + 2 * 12); have x3 := Fbv5 (j + 3 * 12); (if d = 0 then x0 + x1 + x2 + x3 else mont (if d = 2 then x0 + x2 + (p - x1) + (p - x3) else x0 + (p - x2) + mont (if d = 1 then x1 + (p - x3) else x3 + (p - x1)) quarter k) (tw (2048 * d * (i % 12))) k) % p
  --> Fbv7 : ℕ → ℕ
  --> e_Fbv7 : ∀ (i : ℕ), Fbv7 i = have j := i / 3 % 8192 * 12 + i % 3; have d := i / 24576; have x0 := Fbv6 (j + 0 * 3); have x1 := Fbv6 (j + 1 * 3); have x2 := Fbv6 (j + 2 * 3); have x3 := Fbv6 (j + 3 * 3); (if d = 0 then x0 + x1 + x2 + x3 else mont (if d = 2 then x0 + x2 + (p - x1) + (p - x3) else x0 + (p - x2) + mont (if d = 1 then x1 + (p - x3) else x3 + (p - x1)) quarter k) (tw (8192 * d * (i % 3))) k) % p
  --> Fbv : ℕ → ℕ
  --> e_Fbv : ∀ (i : ℕ), Fbv i = have j := i / 1 % 32768 * 3 + i % 1; have d := i / 32768; have x0 := Fbv7 (j + 0 * 1); have x1 := Fbv7 (j + 1 * 1); have x2 := Fbv7 (j + 2 * 1); (if d = 0 then x0 + x1 + x2 else if d = 1 then x0 + (p - x2) + mont (x1 + (p - x2)) third k else x0 + (p - x1) + mont (x2 + (p - x1)) third k) % p
  --> CbvIn : ℕ → ℕ;  e_CbvIn : ∀ (i : ℕ), CbvIn i = mont (Fbv i) (Fkb ((mm - i) % mm)) k;  Cbv0 : ℕ → ℕ
  --> e_Cbv0 : ∀ (i : ℕ), Cbv0 i = if i < mm then CbvIn i % p else 0;  Cbv1 Cbv2 : ℕ → ℕ
  --> e_Cbv2 : ∀ (i : ℕ), Cbv2 i = have j := i / 6144 % 4 * 24576 + i % 6144; have d := i / 24576; have x0 := Cbv1 (j + 0 * 6144); have x1 := Cbv1 (j + 1 * 6144); have x2 := Cbv1 (j + 2 * 6144); have x3 := Cbv1 (j + 3 * 6144); (if d = 0 then x0 + x1 + x2 + x3 else mont (if d = 2 then x0 + x2 + (p - x1) + (p - x3) else x0 + (p - x2) + mont (if d = 1 then x1 + (p - x3) else x3 + (p - x1)) quarter k) (tw (4 * d * (i % 6144))) k) % p
  --> Cbv3 : ℕ → ℕ
  --> e_Cbv3 : ∀ (i : ℕ), Cbv3 i = have j := i / 1536 % 16 * 6144 + i % 1536; have d := i / 24576; have x0 := Cbv2 (j + 0 * 1536); have x1 := Cbv2 (j + 1 * 1536); have x2 := Cbv2 (j + 2 * 1536); have x3 := Cbv2 (j + 3 * 1536); (if d = 0 then x0 + x1 + x2 + x3 else mont (if d = 2 then x0 + x2 + (p - x1) + (p - x3) else x0 + (p - x2) + mont (if d = 1 then x1 + (p - x3) else x3 + (p - x1)) quarter k) (tw (16 * d * (i % 1536))) k) % p
  --> Cbv4 : ℕ → ℕ
  --> e_Cbv4 : ∀ (i : ℕ), Cbv4 i = have j := i / 384 % 64 * 1536 + i % 384; have d := i / 24576; have x0 := Cbv3 (j + 0 * 384); have x1 := Cbv3 (j + 1 * 384); have x2 := Cbv3 (j + 2 * 384); have x3 := Cbv3 (j + 3 * 384); (if d = 0 then x0 + x1 + x2 + x3 else mont (if d = 2 then x0 + x2 + (p - x1) + (p - x3) else x0 + (p - x2) + mont (if d = 1 then x1 + (p - x3) else x3 + (p - x1)) quarter k) (tw (64 * d * (i % 384))) k) % p
  --> Cbv5 : ℕ → ℕ
  --> e_Cbv5 : ∀ (i : ℕ), Cbv5 i = have j := i / 96 % 256 * 384 + i % 96; have d := i / 24576; have x0 := Cbv4 (j + 0 * 96); have x1 := Cbv4 (j + 1 * 96); have x2 := Cbv4 (j + 2 * 96); have x3 := Cbv4 (j + 3 * 96); (if d = 0 then x0 + x1 + x2 + x3 else mont (if d = 2 then x0 + x2 + (p - x1) + (p - x3) else x0 + (p - x2) + mont (if d = 1 then x1 + (p - x3) else x3 + (p - x1)) quarter k) (tw (256 * d * (i % 96))) k) % p
  --> Cbv6 : ℕ → ℕ
  --> e_Cbv6 : ∀ (i : ℕ), Cbv6 i = have j := i / 24 % 1024 * 96 + i % 24; have d := i / 24576; have x0 := Cbv5 (j + 0 * 24); have x1 := Cbv5 (j + 1 * 24); have x2 := Cbv5 (j + 2 * 24); have x3 := Cbv5 (j + 3 * 24); (if d = 0 then x0 + x1 + x2 + x3 else mont (if d = 2 then x0 + x2 + (p - x1) + (p - x3) else x0 + (p - x2) + mont (if d = 1 then x1 + (p - x3) else x3 + (p - x1)) quarter k) (tw (1024 * d * (i % 24))) k) % p
  --> Cbv7 : ℕ → ℕ
  --> e_Cbv7 : ∀ (i : ℕ), Cbv7 i = have j := i / 6 % 4096 * 24 + i % 6; have d := i / 24576; have x0 := Cbv6 (j + 0 * 6); have x1 := Cbv6 (j + 1 * 6); have x2 := Cbv6 (j + 2 * 6); have x3 := Cbv6 (j + 3 * 6); (if d = 0 then x0 + x1 + x2 + x3 else mont (if d = 2 then x0 + x2 + (p - x1) + (p - x3) else x0 + (p - x2) + mont (if d = 1 then x1 + (p - x3) else x3 + (p - x1)) quarter k) (tw (4096 * d * (i % 6))) k) % p
  --> Cbv8 : ℕ → ℕ
  --> e_Cbv8 : ∀ (i : ℕ), Cbv8 i = have j := i / 3 % 16384 * 6 + i % 3; have d := i / 49152; have x0 := Cbv7 (j + 0 * 3); have x1 := Cbv7 (j + 1 * 3); (if d = 0 then x0 + x1 else mont (x0 + (p - x1)) (tw (16384 * d * (i % 3))) k) % p
  --> Cbv : ℕ → ℕ
  --> e_Cbv : ∀ (i : ℕ), Cbv i = have j := i / 1 % 32768 * 3 + i % 1; have d := i / 32768; have x0 := Cbv8 (j + 0 * 1); have x1 := Cbv8 (j + 1 * 1); have x2 := Cbv8 (j + 2 * 1); (if d = 0 then x0 + x1 + x2 else if d = 1 then x0 + (p - x2) + mont (x1 + (p - x2)) third k else x0 + (p - x1) + mont (x2 + (p - x1)) third k) % p
  --> bw : ℕ → ℕ;  e_bw : ∀ (i : ℕ), bw i = mul (mont (Cbv (2 * nn - 1 - 2 * i)) (fa (2 * i)) k) (fi i) k
  --> Fbw0 : ℕ → ℕ
  --> e_Fbw0 : ∀ (i : ℕ), Fbw0 i = if i % 24576 < nn then mul (bw (i % 24576)) (tw (2 * (i / 24576 * (i % 24576)))) k else 0
  --> Fbw1 : ℕ → ℕ
  --> e_Fbw1 : ∀ (i : ℕ), Fbw1 i = have j := i / 6144 % 2 * 24576 + i % 6144; have d := i / 12288; have x0 := Fbw0 (j + 0 * 6144); have x1 := Fbw0 (j + 1 * 6144); have x2 := Fbw0 (j + 2 * 6144); have x3 := Fbw0 (j + 3 * 6144); (if d = 0 then x0 + x1 + x2 + x3 else mont (if d = 2 then x0 + x2 + (p - x1) + (p - x3) else x0 + (p - x2) + mont (if d = 1 then x1 + (p - x3) else x3 + (p - x1)) quarter k) (tw (4 * d * (i % 6144))) k) % p
  --> Fbw2 : ℕ → ℕ
  --> e_Fbw2 : ∀ (i : ℕ), Fbw2 i = have j := i / 1536 % 8 * 6144 + i % 1536; have d := i / 12288; have x0 := Fbw1 (j + 0 * 1536); have x1 := Fbw1 (j + 1 * 1536); have x2 := Fbw1 (j + 2 * 1536); have x3 := Fbw1 (j + 3 * 1536); (if d = 0 then x0 + x1 + x2 + x3 else mont (if d = 2 then x0 + x2 + (p - x1) + (p - x3) else x0 + (p - x2) + mont (if d = 1 then x1 + (p - x3) else x3 + (p - x1)) quarter k) (tw (16 * d * (i % 1536))) k) % p
  --> Fbw3 : ℕ → ℕ
  --> e_Fbw3 : ∀ (i : ℕ), Fbw3 i = have j := i / 384 % 32 * 1536 + i % 384; have d := i / 12288; have x0 := Fbw2 (j + 0 * 384); have x1 := Fbw2 (j + 1 * 384); have x2 := Fbw2 (j + 2 * 384); have x3 := Fbw2 (j + 3 * 384); (if d = 0 then x0 + x1 + x2 + x3 else mont (if d = 2 then x0 + x2 + (p - x1) + (p - x3) else x0 + (p - x2) + mont (if d = 1 then x1 + (p - x3) else x3 + (p - x1)) quarter k) (tw (64 * d * (i % 384))) k) % p
  --> Fbw4 : ℕ → ℕ
  --> e_Fbw4 : ∀ (i : ℕ), Fbw4 i = have j := i / 96 % 128 * 384 + i % 96; have d := i / 12288; have x0 := Fbw3 (j + 0 * 96); have x1 := Fbw3 (j + 1 * 96); have x2 := Fbw3 (j + 2 * 96); have x3 := Fbw3 (j + 3 * 96); (if d = 0 then x0 + x1 + x2 + x3 else mont (if d = 2 then x0 + x2 + (p - x1) + (p - x3) else x0 + (p - x2) + mont (if d = 1 then x1 + (p - x3) else x3 + (p - x1)) quarter k) (tw (256 * d * (i % 96))) k) % p
  --> Fbw5 : ℕ → ℕ
  --> e_Fbw5 : ∀ (i : ℕ), Fbw5 i = have j := i / 24 % 512 * 96 + i % 24; have d := i / 12288; have x0 := Fbw4 (j + 0 * 24); have x1 := Fbw4 (j + 1 * 24); have x2 := Fbw4 (j + 2 * 24); have x3 := Fbw4 (j + 3 * 24); (if d = 0 then x0 + x1 + x2 + x3 else mont (if d = 2 then x0 + x2 + (p - x1) + (p - x3) else x0 + (p - x2) + mont (if d = 1 then x1 + (p - x3) else x3 + (p - x1)) quarter k) (tw (1024 * d * (i % 24))) k) % p
  --> Fbw6 : ℕ → ℕ
  --> e_Fbw6 : ∀ (i : ℕ), Fbw6 i = have j := i / 6 % 2048 * 24 + i % 6; have d := i / 12288; have x0 := Fbw5 (j + 0 * 6); have x1 := Fbw5 (j + 1 * 6); have x2 := Fbw5 (j + 2 * 6); have x3 := Fbw5 (j + 3 * 6); (if d = 0 then x0 + x1 + x2 + x3 else mont (if d = 2 then x0 + x2 + (p - x1) + (p - x3) else x0 + (p - x2) + mont (if d = 1 then x1 + (p - x3) else x3 + (p - x1)) quarter k) (tw (4096 * d * (i % 6))) k) % p
  --> Fbw7 : ℕ → ℕ
  --> e_Fbw7 : ∀ (i : ℕ), Fbw7 i = have j := i / 3 % 8192 * 6 + i % 3; have d := i / 24576; have x0 := Fbw6 (j + 0 * 3); have x1 := Fbw6 (j + 1 * 3); (if d = 0 then x0 + x1 else mont (x0 + (p - x1)) (tw (16384 * d * (i % 3))) k) % p
  --> Fbw : ℕ → ℕ
  --> e_Fbw : ∀ (i : ℕ), Fbw i = have j := i / 1 % 16384 * 3 + i % 1; have d := i / 16384; have x0 := Fbw7 (j + 0 * 1); have x1 := Fbw7 (j + 1 * 1); have x2 := Fbw7 (j + 2 * 1); (if d = 0 then x0 + x1 + x2 else if d = 1 then x0 + (p - x2) + mont (x1 + (p - x2)) third k else x0 + (p - x1) + mont (x2 + (p - x1)) third k) % p
  --> CbwIn : ℕ → ℕ;  e_CbwIn : ∀ (i : ℕ), CbwIn i = mont (Fbw i) (Fkd ((2 * nn - i) % (2 * nn))) k
  --> Cbw0 : ℕ → ℕ;  e_Cbw0 : ∀ (i : ℕ), Cbw0 i = if i < 2 * nn then CbwIn i % p else 0;  Cbw1 Cbw2 : ℕ → ℕ
  --> e_Cbw2 : ∀ (i : ℕ), Cbw2 i = have j := i / 3072 % 4 * 12288 + i % 3072; have d := i / 12288; have x0 := Cbw1 (j + 0 * 3072); have x1 := Cbw1 (j + 1 * 3072); have x2 := Cbw1 (j + 2 * 3072); have x3 := Cbw1 (j + 3 * 3072); (if d = 0 then x0 + x1 + x2 + x3 else mont (if d = 2 then x0 + x2 + (p - x1) + (p - x3) else x0 + (p - x2) + mont (if d = 1 then x1 + (p - x3) else x3 + (p - x1)) quarter k) (tw (8 * d * (i % 3072))) k) % p
  --> Cbw3 : ℕ → ℕ
  --> e_Cbw3 : ∀ (i : ℕ), Cbw3 i = have j := i / 768 % 16 * 3072 + i % 768; have d := i / 12288; have x0 := Cbw2 (j + 0 * 768); have x1 := Cbw2 (j + 1 * 768); have x2 := Cbw2 (j + 2 * 768); have x3 := Cbw2 (j + 3 * 768); (if d = 0 then x0 + x1 + x2 + x3 else mont (if d = 2 then x0 + x2 + (p - x1) + (p - x3) else x0 + (p - x2) + mont (if d = 1 then x1 + (p - x3) else x3 + (p - x1)) quarter k) (tw (32 * d * (i % 768))) k) % p
  --> Cbw4 : ℕ → ℕ
  --> e_Cbw4 : ∀ (i : ℕ), Cbw4 i = have j := i / 192 % 64 * 768 + i % 192; have d := i / 12288; have x0 := Cbw3 (j + 0 * 192); have x1 := Cbw3 (j + 1 * 192); have x2 := Cbw3 (j + 2 * 192); have x3 := Cbw3 (j + 3 * 192); (if d = 0 then x0 + x1 + x2 + x3 else mont (if d = 2 then x0 + x2 + (p - x1) + (p - x3) else x0 + (p - x2) + mont (if d = 1 then x1 + (p - x3) else x3 + (p - x1)) quarter k) (tw (128 * d * (i % 192))) k) % p
  --> Cbw5 : ℕ → ℕ
  --> e_Cbw5 : ∀ (i : ℕ), Cbw5 i = have j := i / 48 % 256 * 192 + i % 48; have d := i / 12288; have x0 := Cbw4 (j + 0 * 48); have x1 := Cbw4 (j + 1 * 48); have x2 := Cbw4 (j + 2 * 48); have x3 := Cbw4 (j + 3 * 48); (if d = 0 then x0 + x1 + x2 + x3 else mont (if d = 2 then x0 + x2 + (p - x1) + (p - x3) else x0 + (p - x2) + mont (if d = 1 then x1 + (p - x3) else x3 + (p - x1)) quarter k) (tw (512 * d * (i % 48))) k) % p
  --> Cbw6 : ℕ → ℕ
  --> e_Cbw6 : ∀ (i : ℕ), Cbw6 i = have j := i / 12 % 1024 * 48 + i % 12; have d := i / 12288; have x0 := Cbw5 (j + 0 * 12); have x1 := Cbw5 (j + 1 * 12); have x2 := Cbw5 (j + 2 * 12); have x3 := Cbw5 (j + 3 * 12); (if d = 0 then x0 + x1 + x2 + x3 else mont (if d = 2 then x0 + x2 + (p - x1) + (p - x3) else x0 + (p - x2) + mont (if d = 1 then x1 + (p - x3) else x3 + (p - x1)) quarter k) (tw (2048 * d * (i % 12))) k) % p
  --> Cbw7 : ℕ → ℕ
  --> e_Cbw7 : ∀ (i : ℕ), Cbw7 i = have j := i / 3 % 4096 * 12 + i % 3; have d := i / 12288; have x0 := Cbw6 (j + 0 * 3); have x1 := Cbw6 (j + 1 * 3); have x2 := Cbw6 (j + 2 * 3); have x3 := Cbw6 (j + 3 * 3); (if d = 0 then x0 + x1 + x2 + x3 else mont (if d = 2 then x0 + x2 + (p - x1) + (p - x3) else x0 + (p - x2) + mont (if d = 1 then x1 + (p - x3) else x3 + (p - x1)) quarter k) (tw (8192 * d * (i % 3))) k) % p
  --> Cbw : ℕ → ℕ
  --> e_Cbw : ∀ (i : ℕ), Cbw i = have j := i / 1 % 16384 * 3 + i % 1; have d := i / 16384; have x0 := Cbw7 (j + 0 * 1); have x1 := Cbw7 (j + 1 * 1); have x2 := Cbw7 (j + 2 * 1); (if d = 0 then x0 + x1 + x2 else if d = 1 then x0 + (p - x2) + mont (x1 + (p - x2)) third k else x0 + (p - x1) + mont (x2 + (p - x1)) third k) % p
  --> bz : ℕ → ℕ
  --> e_bz : ∀ (i : ℕ), bz i = if i < nn then mul (mont (mont (Cbw (nn - 1 - i)) (fa i) k) (two (2 * nn - 2 * i)) k) (if i % 2 = 1 then p - invF else invF) k else 0
  --> gg : ℕ → ℕ;  e_gg : ∀ (i : ℕ), gg i = mul (az i) (nat (2 * i + 1)) k;  gd : ℕ → ℕ
  --> e_gd : ∀ (i : ℕ), gd i = mul (gg (i + 1)) (nat (i + 1)) k;  eu : ℕ → ℕ
  --> e_eu : ∀ (i : ℕ), eu i = mul (cb i) (nat (2 * i + 1)) k;  ev : ℕ → ℕ
  --> e_ev : ∀ (i : ℕ), ev i = mul (mont (gg i) (ct i) k) (two (2 * nn - 2 * i)) k;  Feu0 : ℕ → ℕ
  --> e_Feu0 : ∀ (i : ℕ), Feu0 i = if i % 24576 < nn then mul (eu (i % 24576)) (tw (2 * (i / 24576 * (i % 24576)))) k else 0
  --> Feu1 : ℕ → ℕ
  --> e_Feu1 : ∀ (i : ℕ), Feu1 i = have j := i / 6144 % 2 * 24576 + i % 6144; have d := i / 12288; have x0 := Feu0 (j + 0 * 6144); have x1 := Feu0 (j + 1 * 6144); have x2 := Feu0 (j + 2 * 6144); have x3 := Feu0 (j + 3 * 6144); (if d = 0 then x0 + x1 + x2 + x3 else mont (if d = 2 then x0 + x2 + (p - x1) + (p - x3) else x0 + (p - x2) + mont (if d = 1 then x1 + (p - x3) else x3 + (p - x1)) quarter k) (tw (4 * d * (i % 6144))) k) % p
  --> Feu2 : ℕ → ℕ
  --> e_Feu2 : ∀ (i : ℕ), Feu2 i = have j := i / 1536 % 8 * 6144 + i % 1536; have d := i / 12288; have x0 := Feu1 (j + 0 * 1536); have x1 := Feu1 (j + 1 * 1536); have x2 := Feu1 (j + 2 * 1536); have x3 := Feu1 (j + 3 * 1536); (if d = 0 then x0 + x1 + x2 + x3 else mont (if d = 2 then x0 + x2 + (p - x1) + (p - x3) else x0 + (p - x2) + mont (if d = 1 then x1 + (p - x3) else x3 + (p - x1)) quarter k) (tw (16 * d * (i % 1536))) k) % p
  --> Feu3 : ℕ → ℕ
  --> e_Feu3 : ∀ (i : ℕ), Feu3 i = have j := i / 384 % 32 * 1536 + i % 384; have d := i / 12288; have x0 := Feu2 (j + 0 * 384); have x1 := Feu2 (j + 1 * 384); have x2 := Feu2 (j + 2 * 384); have x3 := Feu2 (j + 3 * 384); (if d = 0 then x0 + x1 + x2 + x3 else mont (if d = 2 then x0 + x2 + (p - x1) + (p - x3) else x0 + (p - x2) + mont (if d = 1 then x1 + (p - x3) else x3 + (p - x1)) quarter k) (tw (64 * d * (i % 384))) k) % p
  --> Feu4 : ℕ → ℕ
  --> e_Feu4 : ∀ (i : ℕ), Feu4 i = have j := i / 96 % 128 * 384 + i % 96; have d := i / 12288; have x0 := Feu3 (j + 0 * 96); have x1 := Feu3 (j + 1 * 96); have x2 := Feu3 (j + 2 * 96); have x3 := Feu3 (j + 3 * 96); (if d = 0 then x0 + x1 + x2 + x3 else mont (if d = 2 then x0 + x2 + (p - x1) + (p - x3) else x0 + (p - x2) + mont (if d = 1 then x1 + (p - x3) else x3 + (p - x1)) quarter k) (tw (256 * d * (i % 96))) k) % p
  --> Feu5 : ℕ → ℕ
  --> e_Feu5 : ∀ (i : ℕ), Feu5 i = have j := i / 24 % 512 * 96 + i % 24; have d := i / 12288; have x0 := Feu4 (j + 0 * 24); have x1 := Feu4 (j + 1 * 24); have x2 := Feu4 (j + 2 * 24); have x3 := Feu4 (j + 3 * 24); (if d = 0 then x0 + x1 + x2 + x3 else mont (if d = 2 then x0 + x2 + (p - x1) + (p - x3) else x0 + (p - x2) + mont (if d = 1 then x1 + (p - x3) else x3 + (p - x1)) quarter k) (tw (1024 * d * (i % 24))) k) % p
  --> Feu6 : ℕ → ℕ
  --> e_Feu6 : ∀ (i : ℕ), Feu6 i = have j := i / 6 % 2048 * 24 + i % 6; have d := i / 12288; have x0 := Feu5 (j + 0 * 6); have x1 := Feu5 (j + 1 * 6); have x2 := Feu5 (j + 2 * 6); have x3 := Feu5 (j + 3 * 6); (if d = 0 then x0 + x1 + x2 + x3 else mont (if d = 2 then x0 + x2 + (p - x1) + (p - x3) else x0 + (p - x2) + mont (if d = 1 then x1 + (p - x3) else x3 + (p - x1)) quarter k) (tw (4096 * d * (i % 6))) k) % p
  --> Feu7 : ℕ → ℕ
  --> e_Feu7 : ∀ (i : ℕ), Feu7 i = have j := i / 3 % 8192 * 6 + i % 3; have d := i / 24576; have x0 := Feu6 (j + 0 * 3); have x1 := Feu6 (j + 1 * 3); (if d = 0 then x0 + x1 else mont (x0 + (p - x1)) (tw (16384 * d * (i % 3))) k) % p
  --> Feu : ℕ → ℕ
  --> e_Feu : ∀ (i : ℕ), Feu i = have j := i / 1 % 16384 * 3 + i % 1; have d := i / 16384; have x0 := Feu7 (j + 0 * 1); have x1 := Feu7 (j + 1 * 1); have x2 := Feu7 (j + 2 * 1); (if d = 0 then x0 + x1 + x2 else if d = 1 then x0 + (p - x2) + mont (x1 + (p - x2)) third k else x0 + (p - x1) + mont (x2 + (p - x1)) third k) % p
  --> Fev0 : ℕ → ℕ
  --> e_Fev0 : ∀ (i : ℕ), Fev0 i = if i % 24576 < nn then mul (ev (i % 24576)) (tw (2 * (i / 24576 * (i % 24576)))) k else 0
  --> Fev1 : ℕ → ℕ
  --> e_Fev1 : ∀ (i : ℕ), Fev1 i = have j := i / 6144 % 2 * 24576 + i % 6144; have d := i / 12288; have x0 := Fev0 (j + 0 * 6144); have x1 := Fev0 (j + 1 * 6144); have x2 := Fev0 (j + 2 * 6144); have x3 := Fev0 (j + 3 * 6144); (if d = 0 then x0 + x1 + x2 + x3 else mont (if d = 2 then x0 + x2 + (p - x1) + (p - x3) else x0 + (p - x2) + mont (if d = 1 then x1 + (p - x3) else x3 + (p - x1)) quarter k) (tw (4 * d * (i % 6144))) k) % p
  --> Fev2 : ℕ → ℕ
  --> e_Fev2 : ∀ (i : ℕ), Fev2 i = have j := i / 1536 % 8 * 6144 + i % 1536; have d := i / 12288; have x0 := Fev1 (j + 0 * 1536); have x1 := Fev1 (j + 1 * 1536); have x2 := Fev1 (j + 2 * 1536); have x3 := Fev1 (j + 3 * 1536); (if d = 0 then x0 + x1 + x2 + x3 else mont (if d = 2 then x0 + x2 + (p - x1) + (p - x3) else x0 + (p - x2) + mont (if d = 1 then x1 + (p - x3) else x3 + (p - x1)) quarter k) (tw (16 * d * (i % 1536))) k) % p
  --> Fev3 : ℕ → ℕ
  --> e_Fev3 : ∀ (i : ℕ), Fev3 i = have j := i / 384 % 32 * 1536 + i % 384; have d := i / 12288; have x0 := Fev2 (j + 0 * 384); have x1 := Fev2 (j + 1 * 384); have x2 := Fev2 (j + 2 * 384); have x3 := Fev2 (j + 3 * 384); (if d = 0 then x0 + x1 + x2 + x3 else mont (if d = 2 then x0 + x2 + (p - x1) + (p - x3) else x0 + (p - x2) + mont (if d = 1 then x1 + (p - x3) else x3 + (p - x1)) quarter k) (tw (64 * d * (i % 384))) k) % p
  --> Fev4 : ℕ → ℕ
  --> e_Fev4 : ∀ (i : ℕ), Fev4 i = have j := i / 96 % 128 * 384 + i % 96; have d := i / 12288; have x0 := Fev3 (j + 0 * 96); have x1 := Fev3 (j + 1 * 96); have x2 := Fev3 (j + 2 * 96); have x3 := Fev3 (j + 3 * 96); (if d = 0 then x0 + x1 + x2 + x3 else mont (if d = 2 then x0 + x2 + (p - x1) + (p - x3) else x0 + (p - x2) + mont (if d = 1 then x1 + (p - x3) else x3 + (p - x1)) quarter k) (tw (256 * d * (i % 96))) k) % p
  --> Fev5 : ℕ → ℕ
  --> e_Fev5 : ∀ (i : ℕ), Fev5 i = have j := i / 24 % 512 * 96 + i % 24; have d := i / 12288; have x0 := Fev4 (j + 0 * 24); have x1 := Fev4 (j + 1 * 24); have x2 := Fev4 (j + 2 * 24); have x3 := Fev4 (j + 3 * 24); (if d = 0 then x0 + x1 + x2 + x3 else mont (if d = 2 then x0 + x2 + (p - x1) + (p - x3) else x0 + (p - x2) + mont (if d = 1 then x1 + (p - x3) else x3 + (p - x1)) quarter k) (tw (1024 * d * (i % 24))) k) % p
  --> Fev6 : ℕ → ℕ
  --> e_Fev6 : ∀ (i : ℕ), Fev6 i = have j := i / 6 % 2048 * 24 + i % 6; have d := i / 12288; have x0 := Fev5 (j + 0 * 6); have x1 := Fev5 (j + 1 * 6); have x2 := Fev5 (j + 2 * 6); have x3 := Fev5 (j + 3 * 6); (if d = 0 then x0 + x1 + x2 + x3 else mont (if d = 2 then x0 + x2 + (p - x1) + (p - x3) else x0 + (p - x2) + mont (if d = 1 then x1 + (p - x3) else x3 + (p - x1)) quarter k) (tw (4096 * d * (i % 6))) k) % p
  --> Fev7 : ℕ → ℕ
  --> e_Fev7 : ∀ (i : ℕ), Fev7 i = have j := i / 3 % 8192 * 6 + i % 3; have d := i / 24576; have x0 := Fev6 (j + 0 * 3); have x1 := Fev6 (j + 1 * 3); (if d = 0 then x0 + x1 else mont (x0 + (p - x1)) (tw (16384 * d * (i % 3))) k) % p
  --> Fev : ℕ → ℕ
  --> e_Fev : ∀ (i : ℕ), Fev i = have j := i / 1 % 16384 * 3 + i % 1; have d := i / 16384; have x0 := Fev7 (j + 0 * 1); have x1 := Fev7 (j + 1 * 1); have x2 := Fev7 (j + 2 * 1); (if d = 0 then x0 + x1 + x2 else if d = 1 then x0 + (p - x2) + mont (x1 + (p - x2)) third k else x0 + (p - x1) + mont (x2 + (p - x1)) third k) % p
  --> CeIn : ℕ → ℕ;  e_CeIn : ∀ (i : ℕ), CeIn i = mont (Feu i) (Fev ((2 * nn - i) % (2 * nn))) k
  --> Ce0 : ℕ → ℕ;  e_Ce0 : ∀ (i : ℕ), Ce0 i = if i < 2 * nn then CeIn i % p else 0;  Ce1 : ℕ → ℕ
  --> e_Ce1 : ∀ (i : ℕ), Ce1 i = have j := i / 12288 % 1 * 49152 + i % 12288; have d := i / 12288; have x0 := Ce0 (j + 0 * 12288); have x1 := Ce0 (j + 1 * 12288); have x2 := Ce0 (j + 2 * 12288); have x3 := Ce0 (j + 3 * 12288); (if d = 0 then x0 + x1 + x2 + x3 else mont (if d = 2 then x0 + x2 + (p - x1) + (p - x3) else x0 + (p - x2) + mont (if d = 1 then x1 + (p - x3) else x3 + (p - x1)) quarter k) (tw (2 * d * (i % 12288))) k) % p
  --> Ce2 : ℕ → ℕ
  --> e_Ce2 : ∀ (i : ℕ), Ce2 i = have j := i / 3072 % 4 * 12288 + i % 3072; have d := i / 12288; have x0 := Ce1 (j + 0 * 3072); have x1 := Ce1 (j + 1 * 3072); have x2 := Ce1 (j + 2 * 3072); have x3 := Ce1 (j + 3 * 3072); (if d = 0 then x0 + x1 + x2 + x3 else mont (if d = 2 then x0 + x2 + (p - x1) + (p - x3) else x0 + (p - x2) + mont (if d = 1 then x1 + (p - x3) else x3 + (p - x1)) quarter k) (tw (8 * d * (i % 3072))) k) % p
  --> Ce3 : ℕ → ℕ
  --> e_Ce3 : ∀ (i : ℕ), Ce3 i = have j := i / 768 % 16 * 3072 + i % 768; have d := i / 12288; have x0 := Ce2 (j + 0 * 768); have x1 := Ce2 (j + 1 * 768); have x2 := Ce2 (j + 2 * 768); have x3 := Ce2 (j + 3 * 768); (if d = 0 then x0 + x1 + x2 + x3 else mont (if d = 2 then x0 + x2 + (p - x1) + (p - x3) else x0 + (p - x2) + mont (if d = 1 then x1 + (p - x3) else x3 + (p - x1)) quarter k) (tw (32 * d * (i % 768))) k) % p
  --> Ce4 : ℕ → ℕ
  --> e_Ce4 : ∀ (i : ℕ), Ce4 i = have j := i / 192 % 64 * 768 + i % 192; have d := i / 12288; have x0 := Ce3 (j + 0 * 192); have x1 := Ce3 (j + 1 * 192); have x2 := Ce3 (j + 2 * 192); have x3 := Ce3 (j + 3 * 192); (if d = 0 then x0 + x1 + x2 + x3 else mont (if d = 2 then x0 + x2 + (p - x1) + (p - x3) else x0 + (p - x2) + mont (if d = 1 then x1 + (p - x3) else x3 + (p - x1)) quarter k) (tw (128 * d * (i % 192))) k) % p
  --> Ce5 : ℕ → ℕ
  --> e_Ce5 : ∀ (i : ℕ), Ce5 i = have j := i / 48 % 256 * 192 + i % 48; have d := i / 12288; have x0 := Ce4 (j + 0 * 48); have x1 := Ce4 (j + 1 * 48); have x2 := Ce4 (j + 2 * 48); have x3 := Ce4 (j + 3 * 48); (if d = 0 then x0 + x1 + x2 + x3 else mont (if d = 2 then x0 + x2 + (p - x1) + (p - x3) else x0 + (p - x2) + mont (if d = 1 then x1 + (p - x3) else x3 + (p - x1)) quarter k) (tw (512 * d * (i % 48))) k) % p
  --> Ce6 : ℕ → ℕ
  --> e_Ce6 : ∀ (i : ℕ), Ce6 i = have j := i / 12 % 1024 * 48 + i % 12; have d := i / 12288; have x0 := Ce5 (j + 0 * 12); have x1 := Ce5 (j + 1 * 12); have x2 := Ce5 (j + 2 * 12); have x3 := Ce5 (j + 3 * 12); (if d = 0 then x0 + x1 + x2 + x3 else mont (if d = 2 then x0 + x2 + (p - x1) + (p - x3) else x0 + (p - x2) + mont (if d = 1 then x1 + (p - x3) else x3 + (p - x1)) quarter k) (tw (2048 * d * (i % 12))) k) % p
  --> Ce7 : ℕ → ℕ
  --> e_Ce7 : ∀ (i : ℕ), Ce7 i = have j := i / 3 % 4096 * 12 + i % 3; have d := i / 12288; have x0 := Ce6 (j + 0 * 3); have x1 := Ce6 (j + 1 * 3); have x2 := Ce6 (j + 2 * 3); have x3 := Ce6 (j + 3 * 3); (if d = 0 then x0 + x1 + x2 + x3 else mont (if d = 2 then x0 + x2 + (p - x1) + (p - x3) else x0 + (p - x2) + mont (if d = 1 then x1 + (p - x3) else x3 + (p - x1)) quarter k) (tw (8192 * d * (i % 3))) k) % p
  --> Ce : ℕ → ℕ
  --> e_Ce : ∀ (i : ℕ), Ce i = have j := i / 1 % 16384 * 3 + i % 1; have d := i / 16384; have x0 := Ce7 (j + 0 * 1); have x1 := Ce7 (j + 1 * 1); have x2 := Ce7 (j + 2 * 1); (if d = 0 then x0 + x1 + x2 else if d = 1 then x0 + (p - x2) + mont (x1 + (p - x2)) third k else x0 + (p - x1) + mont (x2 + (p - x1)) third k) % p
  --> wd : ℕ → ℕ
  --> e_wd : ∀ (i : ℕ), wd i = mul (mont (mont (Ce (i + 1)) (cb i) k) (two (2 * nn - 2 * i + 2)) k) (p - invM) k
  --> ey : ℕ → ℕ;  e_ey : ∀ (i : ℕ), ey i = row (2 * nn + i);  oy : ℕ → ℕ
  --> e_oy : ∀ (i : ℕ), oy i = mul (iv i) (two (2 * i)) k;  FA0 : ℕ → ℕ
  --> e_FA0 : ∀ (i : ℕ), FA0 i = if i % 24576 < nn then mul (az (i % 24576)) (tw (1 * (i / 24576 * (i % 24576)))) k else 0
  --> FA1 : ℕ → ℕ
  --> e_FA1 : ∀ (i : ℕ), FA1 i = have j := i / 6144 % 4 * 24576 + i % 6144; have d := i / 24576; have x0 := FA0 (j + 0 * 6144); have x1 := FA0 (j + 1 * 6144); have x2 := FA0 (j + 2 * 6144); have x3 := FA0 (j + 3 * 6144); (if d = 0 then x0 + x1 + x2 + x3 else mont (if d = 2 then x0 + x2 + (p - x1) + (p - x3) else x0 + (p - x2) + mont (if d = 1 then x1 + (p - x3) else x3 + (p - x1)) quarter k) (tw (4 * d * (i % 6144))) k) % p
  --> FA2 : ℕ → ℕ
  --> e_FA2 : ∀ (i : ℕ), FA2 i = have j := i / 1536 % 16 * 6144 + i % 1536; have d := i / 24576; have x0 := FA1 (j + 0 * 1536); have x1 := FA1 (j + 1 * 1536); have x2 := FA1 (j + 2 * 1536); have x3 := FA1 (j + 3 * 1536); (if d = 0 then x0 + x1 + x2 + x3 else mont (if d = 2 then x0 + x2 + (p - x1) + (p - x3) else x0 + (p - x2) + mont (if d = 1 then x1 + (p - x3) else x3 + (p - x1)) quarter k) (tw (16 * d * (i % 1536))) k) % p
  --> FA3 : ℕ → ℕ
  --> e_FA3 : ∀ (i : ℕ), FA3 i = have j := i / 384 % 64 * 1536 + i % 384; have d := i / 24576; have x0 := FA2 (j + 0 * 384); have x1 := FA2 (j + 1 * 384); have x2 := FA2 (j + 2 * 384); have x3 := FA2 (j + 3 * 384); (if d = 0 then x0 + x1 + x2 + x3 else mont (if d = 2 then x0 + x2 + (p - x1) + (p - x3) else x0 + (p - x2) + mont (if d = 1 then x1 + (p - x3) else x3 + (p - x1)) quarter k) (tw (64 * d * (i % 384))) k) % p
  --> FA4 : ℕ → ℕ
  --> e_FA4 : ∀ (i : ℕ), FA4 i = have j := i / 96 % 256 * 384 + i % 96; have d := i / 24576; have x0 := FA3 (j + 0 * 96); have x1 := FA3 (j + 1 * 96); have x2 := FA3 (j + 2 * 96); have x3 := FA3 (j + 3 * 96); (if d = 0 then x0 + x1 + x2 + x3 else mont (if d = 2 then x0 + x2 + (p - x1) + (p - x3) else x0 + (p - x2) + mont (if d = 1 then x1 + (p - x3) else x3 + (p - x1)) quarter k) (tw (256 * d * (i % 96))) k) % p
  --> FA5 : ℕ → ℕ
  --> e_FA5 : ∀ (i : ℕ), FA5 i = have j := i / 24 % 1024 * 96 + i % 24; have d := i / 24576; have x0 := FA4 (j + 0 * 24); have x1 := FA4 (j + 1 * 24); have x2 := FA4 (j + 2 * 24); have x3 := FA4 (j + 3 * 24); (if d = 0 then x0 + x1 + x2 + x3 else mont (if d = 2 then x0 + x2 + (p - x1) + (p - x3) else x0 + (p - x2) + mont (if d = 1 then x1 + (p - x3) else x3 + (p - x1)) quarter k) (tw (1024 * d * (i % 24))) k) % p
  --> FA6 : ℕ → ℕ
  --> e_FA6 : ∀ (i : ℕ), FA6 i = have j := i / 6 % 4096 * 24 + i % 6; have d := i / 24576; have x0 := FA5 (j + 0 * 6); have x1 := FA5 (j + 1 * 6); have x2 := FA5 (j + 2 * 6); have x3 := FA5 (j + 3 * 6); (if d = 0 then x0 + x1 + x2 + x3 else mont (if d = 2 then x0 + x2 + (p - x1) + (p - x3) else x0 + (p - x2) + mont (if d = 1 then x1 + (p - x3) else x3 + (p - x1)) quarter k) (tw (4096 * d * (i % 6))) k) % p
  --> FA7 : ℕ → ℕ
  --> e_FA7 : ∀ (i : ℕ), FA7 i = have j := i / 3 % 16384 * 6 + i % 3; have d := i / 49152; have x0 := FA6 (j + 0 * 3); have x1 := FA6 (j + 1 * 3); (if d = 0 then x0 + x1 else mont (x0 + (p - x1)) (tw (16384 * d * (i % 3))) k) % p
  --> FA : ℕ → ℕ
  --> e_FA : ∀ (i : ℕ), FA i = have j := i / 1 % 32768 * 3 + i % 1; have d := i / 32768; have x0 := FA7 (j + 0 * 1); have x1 := FA7 (j + 1 * 1); have x2 := FA7 (j + 2 * 1); (if d = 0 then x0 + x1 + x2 else if d = 1 then x0 + (p - x2) + mont (x1 + (p - x2)) third k else x0 + (p - x1) + mont (x2 + (p - x1)) third k) % p
  --> FB0 : ℕ → ℕ
  --> e_FB0 : ∀ (i : ℕ), FB0 i = if i % 24576 < nn then mul (bz (i % 24576)) (tw (1 * (i / 24576 * (i % 24576)))) k else 0
  --> FB1 : ℕ → ℕ
  --> e_FB1 : ∀ (i : ℕ), FB1 i = have j := i / 6144 % 4 * 24576 + i % 6144; have d := i / 24576; have x0 := FB0 (j + 0 * 6144); have x1 := FB0 (j + 1 * 6144); have x2 := FB0 (j + 2 * 6144); have x3 := FB0 (j + 3 * 6144); (if d = 0 then x0 + x1 + x2 + x3 else mont (if d = 2 then x0 + x2 + (p - x1) + (p - x3) else x0 + (p - x2) + mont (if d = 1 then x1 + (p - x3) else x3 + (p - x1)) quarter k) (tw (4 * d * (i % 6144))) k) % p
  --> FB2 : ℕ → ℕ
  --> e_FB2 : ∀ (i : ℕ), FB2 i = have j := i / 1536 % 16 * 6144 + i % 1536; have d := i / 24576; have x0 := FB1 (j + 0 * 1536); have x1 := FB1 (j + 1 * 1536); have x2 := FB1 (j + 2 * 1536); have x3 := FB1 (j + 3 * 1536); (if d = 0 then x0 + x1 + x2 + x3 else mont (if d = 2 then x0 + x2 + (p - x1) + (p - x3) else x0 + (p - x2) + mont (if d = 1 then x1 + (p - x3) else x3 + (p - x1)) quarter k) (tw (16 * d * (i % 1536))) k) % p
  --> FB3 : ℕ → ℕ
  --> e_FB3 : ∀ (i : ℕ), FB3 i = have j := i / 384 % 64 * 1536 + i % 384; have d := i / 24576; have x0 := FB2 (j + 0 * 384); have x1 := FB2 (j + 1 * 384); have x2 := FB2 (j + 2 * 384); have x3 := FB2 (j + 3 * 384); (if d = 0 then x0 + x1 + x2 + x3 else mont (if d = 2 then x0 + x2 + (p - x1) + (p - x3) else x0 + (p - x2) + mont (if d = 1 then x1 + (p - x3) else x3 + (p - x1)) quarter k) (tw (64 * d * (i % 384))) k) % p
  --> FB4 : ℕ → ℕ
  --> e_FB4 : ∀ (i : ℕ), FB4 i = have j := i / 96 % 256 * 384 + i % 96; have d := i / 24576; have x0 := FB3 (j + 0 * 96); have x1 := FB3 (j + 1 * 96); have x2 := FB3 (j + 2 * 96); have x3 := FB3 (j + 3 * 96); (if d = 0 then x0 + x1 + x2 + x3 else mont (if d = 2 then x0 + x2 + (p - x1) + (p - x3) else x0 + (p - x2) + mont (if d = 1 then x1 + (p - x3) else x3 + (p - x1)) quarter k) (tw (256 * d * (i % 96))) k) % p
  --> FB5 : ℕ → ℕ
  --> e_FB5 : ∀ (i : ℕ), FB5 i = have j := i / 24 % 1024 * 96 + i % 24; have d := i / 24576; have x0 := FB4 (j + 0 * 24); have x1 := FB4 (j + 1 * 24); have x2 := FB4 (j + 2 * 24); have x3 := FB4 (j + 3 * 24); (if d = 0 then x0 + x1 + x2 + x3 else mont (if d = 2 then x0 + x2 + (p - x1) + (p - x3) else x0 + (p - x2) + mont (if d = 1 then x1 + (p - x3) else x3 + (p - x1)) quarter k) (tw (1024 * d * (i % 24))) k) % p
  --> FB6 : ℕ → ℕ
  --> e_FB6 : ∀ (i : ℕ), FB6 i = have j := i / 6 % 4096 * 24 + i % 6; have d := i / 24576; have x0 := FB5 (j + 0 * 6); have x1 := FB5 (j + 1 * 6); have x2 := FB5 (j + 2 * 6); have x3 := FB5 (j + 3 * 6); (if d = 0 then x0 + x1 + x2 + x3 else mont (if d = 2 then x0 + x2 + (p - x1) + (p - x3) else x0 + (p - x2) + mont (if d = 1 then x1 + (p - x3) else x3 + (p - x1)) quarter k) (tw (4096 * d * (i % 6))) k) % p
  --> FB7 : ℕ → ℕ
  --> e_FB7 : ∀ (i : ℕ), FB7 i = have j := i / 3 % 16384 * 6 + i % 3; have d := i / 49152; have x0 := FB6 (j + 0 * 3); have x1 := FB6 (j + 1 * 3); (if d = 0 then x0 + x1 else mont (x0 + (p - x1)) (tw (16384 * d * (i % 3))) k) % p
  --> FB : ℕ → ℕ
  --> e_FB : ∀ (i : ℕ), FB i = have j := i / 1 % 32768 * 3 + i % 1; have d := i / 32768; have x0 := FB7 (j + 0 * 1); have x1 := FB7 (j + 1 * 1); have x2 := FB7 (j + 2 * 1); (if d = 0 then x0 + x1 + x2 else if d = 1 then x0 + (p - x2) + mont (x1 + (p - x2)) third k else x0 + (p - x1) + mont (x2 + (p - x1)) third k) % p
  --> FG0 : ℕ → ℕ
  --> e_FG0 : ∀ (i : ℕ), FG0 i = if i % 24576 < nn then mul (gg (i % 24576)) (tw (1 * (i / 24576 * (i % 24576)))) k else 0
  --> FG1 : ℕ → ℕ
  --> e_FG1 : ∀ (i : ℕ), FG1 i = have j := i / 6144 % 4 * 24576 + i % 6144; have d := i / 24576; have x0 := FG0 (j + 0 * 6144); have x1 := FG0 (j + 1 * 6144); have x2 := FG0 (j + 2 * 6144); have x3 := FG0 (j + 3 * 6144); (if d = 0 then x0 + x1 + x2 + x3 else mont (if d = 2 then x0 + x2 + (p - x1) + (p - x3) else x0 + (p - x2) + mont (if d = 1 then x1 + (p - x3) else x3 + (p - x1)) quarter k) (tw (4 * d * (i % 6144))) k) % p
  --> FG2 : ℕ → ℕ
  --> e_FG2 : ∀ (i : ℕ), FG2 i = have j := i / 1536 % 16 * 6144 + i % 1536; have d := i / 24576; have x0 := FG1 (j + 0 * 1536); have x1 := FG1 (j + 1 * 1536); have x2 := FG1 (j + 2 * 1536); have x3 := FG1 (j + 3 * 1536); (if d = 0 then x0 + x1 + x2 + x3 else mont (if d = 2 then x0 + x2 + (p - x1) + (p - x3) else x0 + (p - x2) + mont (if d = 1 then x1 + (p - x3) else x3 + (p - x1)) quarter k) (tw (16 * d * (i % 1536))) k) % p
  --> FG3 : ℕ → ℕ
  --> e_FG3 : ∀ (i : ℕ), FG3 i = have j := i / 384 % 64 * 1536 + i % 384; have d := i / 24576; have x0 := FG2 (j + 0 * 384); have x1 := FG2 (j + 1 * 384); have x2 := FG2 (j + 2 * 384); have x3 := FG2 (j + 3 * 384); (if d = 0 then x0 + x1 + x2 + x3 else mont (if d = 2 then x0 + x2 + (p - x1) + (p - x3) else x0 + (p - x2) + mont (if d = 1 then x1 + (p - x3) else x3 + (p - x1)) quarter k) (tw (64 * d * (i % 384))) k) % p
  --> FG4 : ℕ → ℕ
  --> e_FG4 : ∀ (i : ℕ), FG4 i = have j := i / 96 % 256 * 384 + i % 96; have d := i / 24576; have x0 := FG3 (j + 0 * 96); have x1 := FG3 (j + 1 * 96); have x2 := FG3 (j + 2 * 96); have x3 := FG3 (j + 3 * 96); (if d = 0 then x0 + x1 + x2 + x3 else mont (if d = 2 then x0 + x2 + (p - x1) + (p - x3) else x0 + (p - x2) + mont (if d = 1 then x1 + (p - x3) else x3 + (p - x1)) quarter k) (tw (256 * d * (i % 96))) k) % p
  --> FG5 : ℕ → ℕ
  --> e_FG5 : ∀ (i : ℕ), FG5 i = have j := i / 24 % 1024 * 96 + i % 24; have d := i / 24576; have x0 := FG4 (j + 0 * 24); have x1 := FG4 (j + 1 * 24); have x2 := FG4 (j + 2 * 24); have x3 := FG4 (j + 3 * 24); (if d = 0 then x0 + x1 + x2 + x3 else mont (if d = 2 then x0 + x2 + (p - x1) + (p - x3) else x0 + (p - x2) + mont (if d = 1 then x1 + (p - x3) else x3 + (p - x1)) quarter k) (tw (1024 * d * (i % 24))) k) % p
  --> FG6 : ℕ → ℕ
  --> e_FG6 : ∀ (i : ℕ), FG6 i = have j := i / 6 % 4096 * 24 + i % 6; have d := i / 24576; have x0 := FG5 (j + 0 * 6); have x1 := FG5 (j + 1 * 6); have x2 := FG5 (j + 2 * 6); have x3 := FG5 (j + 3 * 6); (if d = 0 then x0 + x1 + x2 + x3 else mont (if d = 2 then x0 + x2 + (p - x1) + (p - x3) else x0 + (p - x2) + mont (if d = 1 then x1 + (p - x3) else x3 + (p - x1)) quarter k) (tw (4096 * d * (i % 6))) k) % p
  --> FG7 : ℕ → ℕ
  --> e_FG7 : ∀ (i : ℕ), FG7 i = have j := i / 3 % 16384 * 6 + i % 3; have d := i / 49152; have x0 := FG6 (j + 0 * 3); have x1 := FG6 (j + 1 * 3); (if d = 0 then x0 + x1 else mont (x0 + (p - x1)) (tw (16384 * d * (i % 3))) k) % p
  --> FG : ℕ → ℕ
  --> e_FG : ∀ (i : ℕ), FG i = have j := i / 1 % 32768 * 3 + i % 1; have d := i / 32768; have x0 := FG7 (j + 0 * 1); have x1 := FG7 (j + 1 * 1); have x2 := FG7 (j + 2 * 1); (if d = 0 then x0 + x1 + x2 else if d = 1 then x0 + (p - x2) + mont (x1 + (p - x2)) third k else x0 + (p - x1) + mont (x2 + (p - x1)) third k) % p
  --> FD0 : ℕ → ℕ
  --> e_FD0 : ∀ (i : ℕ), FD0 i = if i % 24576 < nn then mul (gd (i % 24576)) (tw (1 * (i / 24576 * (i % 24576)))) k else 0
  --> FD1 : ℕ → ℕ
  --> e_FD1 : ∀ (i : ℕ), FD1 i = have j := i / 6144 % 4 * 24576 + i % 6144; have d := i / 24576; have x0 := FD0 (j + 0 * 6144); have x1 := FD0 (j + 1 * 6144); have x2 := FD0 (j + 2 * 6144); have x3 := FD0 (j + 3 * 6144); (if d = 0 then x0 + x1 + x2 + x3 else mont (if d = 2 then x0 + x2 + (p - x1) + (p - x3) else x0 + (p - x2) + mont (if d = 1 then x1 + (p - x3) else x3 + (p - x1)) quarter k) (tw (4 * d * (i % 6144))) k) % p
  --> FD2 : ℕ → ℕ
  --> e_FD2 : ∀ (i : ℕ), FD2 i = have j := i / 1536 % 16 * 6144 + i % 1536; have d := i / 24576; have x0 := FD1 (j + 0 * 1536); have x1 := FD1 (j + 1 * 1536); have x2 := FD1 (j + 2 * 1536); have x3 := FD1 (j + 3 * 1536); (if d = 0 then x0 + x1 + x2 + x3 else mont (if d = 2 then x0 + x2 + (p - x1) + (p - x3) else x0 + (p - x2) + mont (if d = 1 then x1 + (p - x3) else x3 + (p - x1)) quarter k) (tw (16 * d * (i % 1536))) k) % p
  --> FD3 : ℕ → ℕ
  --> e_FD3 : ∀ (i : ℕ), FD3 i = have j := i / 384 % 64 * 1536 + i % 384; have d := i / 24576; have x0 := FD2 (j + 0 * 384); have x1 := FD2 (j + 1 * 384); have x2 := FD2 (j + 2 * 384); have x3 := FD2 (j + 3 * 384); (if d = 0 then x0 + x1 + x2 + x3 else mont (if d = 2 then x0 + x2 + (p - x1) + (p - x3) else x0 + (p - x2) + mont (if d = 1 then x1 + (p - x3) else x3 + (p - x1)) quarter k) (tw (64 * d * (i % 384))) k) % p
  --> FD4 : ℕ → ℕ
  --> e_FD4 : ∀ (i : ℕ), FD4 i = have j := i / 96 % 256 * 384 + i % 96; have d := i / 24576; have x0 := FD3 (j + 0 * 96); have x1 := FD3 (j + 1 * 96); have x2 := FD3 (j + 2 * 96); have x3 := FD3 (j + 3 * 96); (if d = 0 then x0 + x1 + x2 + x3 else mont (if d = 2 then x0 + x2 + (p - x1) + (p - x3) else x0 + (p - x2) + mont (if d = 1 then x1 + (p - x3) else x3 + (p - x1)) quarter k) (tw (256 * d * (i % 96))) k) % p
  --> FD5 : ℕ → ℕ
  --> e_FD5 : ∀ (i : ℕ), FD5 i = have j := i / 24 % 1024 * 96 + i % 24; have d := i / 24576; have x0 := FD4 (j + 0 * 24); have x1 := FD4 (j + 1 * 24); have x2 := FD4 (j + 2 * 24); have x3 := FD4 (j + 3 * 24); (if d = 0 then x0 + x1 + x2 + x3 else mont (if d = 2 then x0 + x2 + (p - x1) + (p - x3) else x0 + (p - x2) + mont (if d = 1 then x1 + (p - x3) else x3 + (p - x1)) quarter k) (tw (1024 * d * (i % 24))) k) % p
  --> FD6 : ℕ → ℕ
  --> e_FD6 : ∀ (i : ℕ), FD6 i = have j := i / 6 % 4096 * 24 + i % 6; have d := i / 24576; have x0 := FD5 (j + 0 * 6); have x1 := FD5 (j + 1 * 6); have x2 := FD5 (j + 2 * 6); have x3 := FD5 (j + 3 * 6); (if d = 0 then x0 + x1 + x2 + x3 else mont (if d = 2 then x0 + x2 + (p - x1) + (p - x3) else x0 + (p - x2) + mont (if d = 1 then x1 + (p - x3) else x3 + (p - x1)) quarter k) (tw (4096 * d * (i % 6))) k) % p
  --> FD7 : ℕ → ℕ
  --> e_FD7 : ∀ (i : ℕ), FD7 i = have j := i / 3 % 16384 * 6 + i % 3; have d := i / 49152; have x0 := FD6 (j + 0 * 3); have x1 := FD6 (j + 1 * 3); (if d = 0 then x0 + x1 else mont (x0 + (p - x1)) (tw (16384 * d * (i % 3))) k) % p
  --> FD : ℕ → ℕ
  --> e_FD : ∀ (i : ℕ), FD i = have j := i / 1 % 32768 * 3 + i % 1; have d := i / 32768; have x0 := FD7 (j + 0 * 1); have x1 := FD7 (j + 1 * 1); have x2 := FD7 (j + 2 * 1); (if d = 0 then x0 + x1 + x2 else if d = 1 then x0 + (p - x2) + mont (x1 + (p - x2)) third k else x0 + (p - x1) + mont (x2 + (p - x1)) third k) % p
  --> FW0 : ℕ → ℕ
  --> e_FW0 : ∀ (i : ℕ), FW0 i = if i % 24576 < nn then mul (wd (i % 24576)) (tw (1 * (i / 24576 * (i % 24576)))) k else 0
  --> FW1 : ℕ → ℕ
  --> e_FW1 : ∀ (i : ℕ), FW1 i = have j := i / 6144 % 4 * 24576 + i % 6144; have d := i / 24576; have x0 := FW0 (j + 0 * 6144); have x1 := FW0 (j + 1 * 6144); have x2 := FW0 (j + 2 * 6144); have x3 := FW0 (j + 3 * 6144); (if d = 0 then x0 + x1 + x2 + x3 else mont (if d = 2 then x0 + x2 + (p - x1) + (p - x3) else x0 + (p - x2) + mont (if d = 1 then x1 + (p - x3) else x3 + (p - x1)) quarter k) (tw (4 * d * (i % 6144))) k) % p
  --> FW2 : ℕ → ℕ
  --> e_FW2 : ∀ (i : ℕ), FW2 i = have j := i / 1536 % 16 * 6144 + i % 1536; have d := i / 24576; have x0 := FW1 (j + 0 * 1536); have x1 := FW1 (j + 1 * 1536); have x2 := FW1 (j + 2 * 1536); have x3 := FW1 (j + 3 * 1536); (if d = 0 then x0 + x1 + x2 + x3 else mont (if d = 2 then x0 + x2 + (p - x1) + (p - x3) else x0 + (p - x2) + mont (if d = 1 then x1 + (p - x3) else x3 + (p - x1)) quarter k) (tw (16 * d * (i % 1536))) k) % p
  --> FW3 : ℕ → ℕ
  --> e_FW3 : ∀ (i : ℕ), FW3 i = have j := i / 384 % 64 * 1536 + i % 384; have d := i / 24576; have x0 := FW2 (j + 0 * 384); have x1 := FW2 (j + 1 * 384); have x2 := FW2 (j + 2 * 384); have x3 := FW2 (j + 3 * 384); (if d = 0 then x0 + x1 + x2 + x3 else mont (if d = 2 then x0 + x2 + (p - x1) + (p - x3) else x0 + (p - x2) + mont (if d = 1 then x1 + (p - x3) else x3 + (p - x1)) quarter k) (tw (64 * d * (i % 384))) k) % p
  --> FW4 : ℕ → ℕ
  --> e_FW4 : ∀ (i : ℕ), FW4 i = have j := i / 96 % 256 * 384 + i % 96; have d := i / 24576; have x0 := FW3 (j + 0 * 96); have x1 := FW3 (j + 1 * 96); have x2 := FW3 (j + 2 * 96); have x3 := FW3 (j + 3 * 96); (if d = 0 then x0 + x1 + x2 + x3 else mont (if d = 2 then x0 + x2 + (p - x1) + (p - x3) else x0 + (p - x2) + mont (if d = 1 then x1 + (p - x3) else x3 + (p - x1)) quarter k) (tw (256 * d * (i % 96))) k) % p
  --> FW5 : ℕ → ℕ
  --> e_FW5 : ∀ (i : ℕ), FW5 i = have j := i / 24 % 1024 * 96 + i % 24; have d := i / 24576; have x0 := FW4 (j + 0 * 24); have x1 := FW4 (j + 1 * 24); have x2 := FW4 (j + 2 * 24); have x3 := FW4 (j + 3 * 24); (if d = 0 then x0 + x1 + x2 + x3 else mont (if d = 2 then x0 + x2 + (p - x1) + (p - x3) else x0 + (p - x2) + mont (if d = 1 then x1 + (p - x3) else x3 + (p - x1)) quarter k) (tw (1024 * d * (i % 24))) k) % p
  --> FW6 : ℕ → ℕ
  --> e_FW6 : ∀ (i : ℕ), FW6 i = have j := i / 6 % 4096 * 24 + i % 6; have d := i / 24576; have x0 := FW5 (j + 0 * 6); have x1 := FW5 (j + 1 * 6); have x2 := FW5 (j + 2 * 6); have x3 := FW5 (j + 3 * 6); (if d = 0 then x0 + x1 + x2 + x3 else mont (if d = 2 then x0 + x2 + (p - x1) + (p - x3) else x0 + (p - x2) + mont (if d = 1 then x1 + (p - x3) else x3 + (p - x1)) quarter k) (tw (4096 * d * (i % 6))) k) % p
  --> FW7 : ℕ → ℕ
  --> e_FW7 : ∀ (i : ℕ), FW7 i = have j := i / 3 % 16384 * 6 + i % 3; have d := i / 49152; have x0 := FW6 (j + 0 * 3); have x1 := FW6 (j + 1 * 3); (if d = 0 then x0 + x1 else mont (x0 + (p - x1)) (tw (16384 * d * (i % 3))) k) % p
  --> FW : ℕ → ℕ
  --> e_FW : ∀ (i : ℕ), FW i = have j := i / 1 % 32768 * 3 + i % 1; have d := i / 32768; have x0 := FW7 (j + 0 * 1); have x1 := FW7 (j + 1 * 1); have x2 := FW7 (j + 2 * 1); (if d = 0 then x0 + x1 + x2 else if d = 1 then x0 + (p - x2) + mont (x1 + (p - x2)) third k else x0 + (p - x1) + mont (x2 + (p - x1)) third k) % p
  --> FE0 : ℕ → ℕ
  --> e_FE0 : ∀ (i : ℕ), FE0 i = if i % 96 < dg then mul (ey (i % 96)) (tw (1 * (i / 96 * (i % 96)))) k else 0
  --> FE1 : ℕ → ℕ
  --> e_FE1 : ∀ (i : ℕ), FE1 i = have j := i / 24 % 1024 * 96 + i % 24; have d := i / 24576; have x0 := FE0 (j + 0 * 24); have x1 := FE0 (j + 1 * 24); have x2 := FE0 (j + 2 * 24); have x3 := FE0 (j + 3 * 24); (if d = 0 then x0 + x1 + x2 + x3 else mont (if d = 2 then x0 + x2 + (p - x1) + (p - x3) else x0 + (p - x2) + mont (if d = 1 then x1 + (p - x3) else x3 + (p - x1)) quarter k) (tw (1024 * d * (i % 24))) k) % p
  --> FE2 : ℕ → ℕ
  --> e_FE2 : ∀ (i : ℕ), FE2 i = have j := i / 6 % 4096 * 24 + i % 6; have d := i / 24576; have x0 := FE1 (j + 0 * 6); have x1 := FE1 (j + 1 * 6); have x2 := FE1 (j + 2 * 6); have x3 := FE1 (j + 3 * 6); (if d = 0 then x0 + x1 + x2 + x3 else mont (if d = 2 then x0 + x2 + (p - x1) + (p - x3) else x0 + (p - x2) + mont (if d = 1 then x1 + (p - x3) else x3 + (p - x1)) quarter k) (tw (4096 * d * (i % 6))) k) % p
  --> FE3 : ℕ → ℕ
  --> e_FE3 : ∀ (i : ℕ), FE3 i = have j := i / 3 % 16384 * 6 + i % 3; have d := i / 49152; have x0 := FE2 (j + 0 * 3); have x1 := FE2 (j + 1 * 3); (if d = 0 then x0 + x1 else mont (x0 + (p - x1)) (tw (16384 * d * (i % 3))) k) % p
  --> FE : ℕ → ℕ
  --> e_FE : ∀ (i : ℕ), FE i = have j := i / 1 % 32768 * 3 + i % 1; have d := i / 32768; have x0 := FE3 (j + 0 * 1); have x1 := FE3 (j + 1 * 1); have x2 := FE3 (j + 2 * 1); (if d = 0 then x0 + x1 + x2 else if d = 1 then x0 + (p - x2) + mont (x1 + (p - x2)) third k else x0 + (p - x1) + mont (x2 + (p - x1)) third k) % p
  --> FC0 : ℕ → ℕ;  e_FC0 : ∀ (i : ℕ), FC0 i = if i < mm then cb i % p else 0;  FC1 : ℕ → ℕ
  --> e_FC1 : ∀ (i : ℕ), FC1 i = have j := i / 24576 % 1 * 98304 + i % 24576; have d := i / 24576; have x0 := FC0 (j + 0 * 24576); have x1 := FC0 (j + 1 * 24576); have x2 := FC0 (j + 2 * 24576); have x3 := FC0 (j + 3 * 24576); (if d = 0 then x0 + x1 + x2 + x3 else mont (if d = 2 then x0 + x2 + (p - x1) + (p - x3) else x0 + (p - x2) + mont (if d = 1 then x1 + (p - x3) else x3 + (p - x1)) quarter k) (tw (1 * d * (i % 24576))) k) % p
  --> FC2 : ℕ → ℕ
  --> e_FC2 : ∀ (i : ℕ), FC2 i = have j := i / 6144 % 4 * 24576 + i % 6144; have d := i / 24576; have x0 := FC1 (j + 0 * 6144); have x1 := FC1 (j + 1 * 6144); have x2 := FC1 (j + 2 * 6144); have x3 := FC1 (j + 3 * 6144); (if d = 0 then x0 + x1 + x2 + x3 else mont (if d = 2 then x0 + x2 + (p - x1) + (p - x3) else x0 + (p - x2) + mont (if d = 1 then x1 + (p - x3) else x3 + (p - x1)) quarter k) (tw (4 * d * (i % 6144))) k) % p
  --> FC3 : ℕ → ℕ
  --> e_FC3 : ∀ (i : ℕ), FC3 i = have j := i / 1536 % 16 * 6144 + i % 1536; have d := i / 24576; have x0 := FC2 (j + 0 * 1536); have x1 := FC2 (j + 1 * 1536); have x2 := FC2 (j + 2 * 1536); have x3 := FC2 (j + 3 * 1536); (if d = 0 then x0 + x1 + x2 + x3 else mont (if d = 2 then x0 + x2 + (p - x1) + (p - x3) else x0 + (p - x2) + mont (if d = 1 then x1 + (p - x3) else x3 + (p - x1)) quarter k) (tw (16 * d * (i % 1536))) k) % p
  --> FC4 : ℕ → ℕ
  --> e_FC4 : ∀ (i : ℕ), FC4 i = have j := i / 384 % 64 * 1536 + i % 384; have d := i / 24576; have x0 := FC3 (j + 0 * 384); have x1 := FC3 (j + 1 * 384); have x2 := FC3 (j + 2 * 384); have x3 := FC3 (j + 3 * 384); (if d = 0 then x0 + x1 + x2 + x3 else mont (if d = 2 then x0 + x2 + (p - x1) + (p - x3) else x0 + (p - x2) + mont (if d = 1 then x1 + (p - x3) else x3 + (p - x1)) quarter k) (tw (64 * d * (i % 384))) k) % p
  --> FC5 : ℕ → ℕ
  --> e_FC5 : ∀ (i : ℕ), FC5 i = have j := i / 96 % 256 * 384 + i % 96; have d := i / 24576; have x0 := FC4 (j + 0 * 96); have x1 := FC4 (j + 1 * 96); have x2 := FC4 (j + 2 * 96); have x3 := FC4 (j + 3 * 96); (if d = 0 then x0 + x1 + x2 + x3 else mont (if d = 2 then x0 + x2 + (p - x1) + (p - x3) else x0 + (p - x2) + mont (if d = 1 then x1 + (p - x3) else x3 + (p - x1)) quarter k) (tw (256 * d * (i % 96))) k) % p
  --> FC6 : ℕ → ℕ
  --> e_FC6 : ∀ (i : ℕ), FC6 i = have j := i / 24 % 1024 * 96 + i % 24; have d := i / 24576; have x0 := FC5 (j + 0 * 24); have x1 := FC5 (j + 1 * 24); have x2 := FC5 (j + 2 * 24); have x3 := FC5 (j + 3 * 24); (if d = 0 then x0 + x1 + x2 + x3 else mont (if d = 2 then x0 + x2 + (p - x1) + (p - x3) else x0 + (p - x2) + mont (if d = 1 then x1 + (p - x3) else x3 + (p - x1)) quarter k) (tw (1024 * d * (i % 24))) k) % p
  --> FC7 : ℕ → ℕ
  --> e_FC7 : ∀ (i : ℕ), FC7 i = have j := i / 6 % 4096 * 24 + i % 6; have d := i / 24576; have x0 := FC6 (j + 0 * 6); have x1 := FC6 (j + 1 * 6); have x2 := FC6 (j + 2 * 6); have x3 := FC6 (j + 3 * 6); (if d = 0 then x0 + x1 + x2 + x3 else mont (if d = 2 then x0 + x2 + (p - x1) + (p - x3) else x0 + (p - x2) + mont (if d = 1 then x1 + (p - x3) else x3 + (p - x1)) quarter k) (tw (4096 * d * (i % 6))) k) % p
  --> FC8 : ℕ → ℕ
  --> e_FC8 : ∀ (i : ℕ), FC8 i = have j := i / 3 % 16384 * 6 + i % 3; have d := i / 49152; have x0 := FC7 (j + 0 * 3); have x1 := FC7 (j + 1 * 3); (if d = 0 then x0 + x1 else mont (x0 + (p - x1)) (tw (16384 * d * (i % 3))) k) % p
  --> FC : ℕ → ℕ
  --> e_FC : ∀ (i : ℕ), FC i = have j := i / 1 % 32768 * 3 + i % 1; have d := i / 32768; have x0 := FC8 (j + 0 * 1); have x1 := FC8 (j + 1 * 1); have x2 := FC8 (j + 2 * 1); (if d = 0 then x0 + x1 + x2 else if d = 1 then x0 + (p - x2) + mont (x1 + (p - x2)) third k else x0 + (p - x1) + mont (x2 + (p - x1)) third k) % p
  --> FO0 : ℕ → ℕ;  e_FO0 : ∀ (i : ℕ), FO0 i = if i < 3 * nn then oy i % p else 0;  FO1 : ℕ → ℕ
  --> e_FO1 : ∀ (i : ℕ), FO1 i = have j := i / 24576 % 1 * 98304 + i % 24576; have d := i / 24576; have x0 := FO0 (j + 0 * 24576); have x1 := FO0 (j + 1 * 24576); have x2 := FO0 (j + 2 * 24576); have x3 := FO0 (j + 3 * 24576); (if d = 0 then x0 + x1 + x2 + x3 else mont (if d = 2 then x0 + x2 + (p - x1) + (p - x3) else x0 + (p - x2) + mont (if d = 1 then x1 + (p - x3) else x3 + (p - x1)) quarter k) (tw (1 * d * (i % 24576))) k) % p
  --> FO2 : ℕ → ℕ
  --> e_FO2 : ∀ (i : ℕ), FO2 i = have j := i / 6144 % 4 * 24576 + i % 6144; have d := i / 24576; have x0 := FO1 (j + 0 * 6144); have x1 := FO1 (j + 1 * 6144); have x2 := FO1 (j + 2 * 6144); have x3 := FO1 (j + 3 * 6144); (if d = 0 then x0 + x1 + x2 + x3 else mont (if d = 2 then x0 + x2 + (p - x1) + (p - x3) else x0 + (p - x2) + mont (if d = 1 then x1 + (p - x3) else x3 + (p - x1)) quarter k) (tw (4 * d * (i % 6144))) k) % p
  --> FO3 : ℕ → ℕ
  --> e_FO3 : ∀ (i : ℕ), FO3 i = have j := i / 1536 % 16 * 6144 + i % 1536; have d := i / 24576; have x0 := FO2 (j + 0 * 1536); have x1 := FO2 (j + 1 * 1536); have x2 := FO2 (j + 2 * 1536); have x3 := FO2 (j + 3 * 1536); (if d = 0 then x0 + x1 + x2 + x3 else mont (if d = 2 then x0 + x2 + (p - x1) + (p - x3) else x0 + (p - x2) + mont (if d = 1 then x1 + (p - x3) else x3 + (p - x1)) quarter k) (tw (16 * d * (i % 1536))) k) % p
  --> FO4 : ℕ → ℕ
  --> e_FO4 : ∀ (i : ℕ), FO4 i = have j := i / 384 % 64 * 1536 + i % 384; have d := i / 24576; have x0 := FO3 (j + 0 * 384); have x1 := FO3 (j + 1 * 384); have x2 := FO3 (j + 2 * 384); have x3 := FO3 (j + 3 * 384); (if d = 0 then x0 + x1 + x2 + x3 else mont (if d = 2 then x0 + x2 + (p - x1) + (p - x3) else x0 + (p - x2) + mont (if d = 1 then x1 + (p - x3) else x3 + (p - x1)) quarter k) (tw (64 * d * (i % 384))) k) % p
  --> FO5 : ℕ → ℕ
  --> e_FO5 : ∀ (i : ℕ), FO5 i = have j := i / 96 % 256 * 384 + i % 96; have d := i / 24576; have x0 := FO4 (j + 0 * 96); have x1 := FO4 (j + 1 * 96); have x2 := FO4 (j + 2 * 96); have x3 := FO4 (j + 3 * 96); (if d = 0 then x0 + x1 + x2 + x3 else mont (if d = 2 then x0 + x2 + (p - x1) + (p - x3) else x0 + (p - x2) + mont (if d = 1 then x1 + (p - x3) else x3 + (p - x1)) quarter k) (tw (256 * d * (i % 96))) k) % p
  --> FO6 : ℕ → ℕ
  --> e_FO6 : ∀ (i : ℕ), FO6 i = have j := i / 24 % 1024 * 96 + i % 24; have d := i / 24576; have x0 := FO5 (j + 0 * 24); have x1 := FO5 (j + 1 * 24); have x2 := FO5 (j + 2 * 24); have x3 := FO5 (j + 3 * 24); (if d = 0 then x0 + x1 + x2 + x3 else mont (if d = 2 then x0 + x2 + (p - x1) + (p - x3) else x0 + (p - x2) + mont (if d = 1 then x1 + (p - x3) else x3 + (p - x1)) quarter k) (tw (1024 * d * (i % 24))) k) % p
  --> FO7 : ℕ → ℕ
  --> e_FO7 : ∀ (i : ℕ), FO7 i = have j := i / 6 % 4096 * 24 + i % 6; have d := i / 24576; have x0 := FO6 (j + 0 * 6); have x1 := FO6 (j + 1 * 6); have x2 := FO6 (j + 2 * 6); have x3 := FO6 (j + 3 * 6); (if d = 0 then x0 + x1 + x2 + x3 else mont (if d = 2 then x0 + x2 + (p - x1) + (p - x3) else x0 + (p - x2) + mont (if d = 1 then x1 + (p - x3) else x3 + (p - x1)) quarter k) (tw (4096 * d * (i % 6))) k) % p
  --> FO8 : ℕ → ℕ
  --> e_FO8 : ∀ (i : ℕ), FO8 i = have j := i / 3 % 16384 * 6 + i % 3; have d := i / 49152; have x0 := FO7 (j + 0 * 3); have x1 := FO7 (j + 1 * 3); (if d = 0 then x0 + x1 else mont (x0 + (p - x1)) (tw (16384 * d * (i % 3))) k) % p
  --> FO : ℕ → ℕ
  --> e_FO : ∀ (i : ℕ), FO i = have j := i / 1 % 32768 * 3 + i % 1; have d := i / 32768; have x0 := FO8 (j + 0 * 1); have x1 := FO8 (j + 1 * 1); have x2 := FO8 (j + 2 * 1); (if d = 0 then x0 + x1 + x2 else if d = 1 then x0 + (p - x2) + mont (x1 + (p - x2)) third k else x0 + (p - x1) + mont (x2 + (p - x1)) third k) % p
  --> sp : ℕ;  e_sp : sp = power one (nat 2) prec k;  sc : ℕ;  e_sc : sc = power one (nat 2) cprec k
  --> ra : ℕ;  e_ra : ra = power (mul (nat (4 * cd)) sp k) (nat 16) nn k;  rb : ℕ;  e_rb : rb = nat (2 * cn)
  --> rc : ℕ;  e_rc : rc = mul (nat cn) sp k;  VR : ℕ → ℕ
  --> e_VR : ∀ (i : ℕ), VR i = (mont (FD i) ra k + mont (mont (FG i) (FW i) k) rb k) % p
  --> square : ℕ → ℕ → ℕ;  e_square : ∀ (x i : ℕ), square x i = mul (mont x x k) (FC ((mm - i) % mm)) k
  --> s0Term : ℕ → ℕ;  e_s0Term : ∀ (i : ℕ), s0Term i = mul (az i) (two (2 * i)) k;  s0 : ℕ
  --> e_s0 : s0 = (mul (∑ i ∈ range nn, s0Term i / 1073741824) (nat 1073741824) k + ∑ i ∈ range nn, s0Term i % 1073741824) % p
  --> s1Term : ℕ → ℕ;  e_s1Term : ∀ (i : ℕ), s1Term i = square (mul (FG i) sc k + (p - mul (FE i) sp k)) i
  --> s1 : ℕ
  --> e_s1 : s1 = (mul (∑ i ∈ range mm, s1Term i / 1073741824) (nat 1073741824) k + ∑ i ∈ range mm, s1Term i % 1073741824) % p
  --> s2Term : ℕ → ℕ
  --> e_s2Term : ∀ (i : ℕ), s2Term i = square (mul (FA i) sp k + (p - mul (FB i) (FG i) k)) i;  s2 : ℕ
  --> e_s2 : s2 = (mul (∑ i ∈ range mm, s2Term i / 1073741824) (nat 1073741824) k + ∑ i ∈ range mm, s2Term i % 1073741824) % p
  --> s3Term : ℕ → ℕ;  e_s3Term : ∀ (i : ℕ), s3Term i = square (VR i) i;  s3 : ℕ
  --> e_s3 : s3 = (mul (∑ i ∈ range mm, s3Term i / 1073741824) (nat 1073741824) k + ∑ i ∈ range mm, s3Term i % 1073741824) % p
  --> s4Term : ℕ → ℕ;  e_s4Term : ∀ (i : ℕ), s4Term i = mul (gg i) (two (2 * i)) k;  s4 : ℕ
  --> e_s4 : s4 = (mul (∑ i ∈ range nn, s4Term i / 1073741824) (nat 1073741824) k + ∑ i ∈ range nn, s4Term i % 1073741824) % p
  --> s5Term : ℕ → ℕ;  e_s5Term : ∀ (i : ℕ), s5Term i = mul (gg i) (ct i) k;  s5 : ℕ
  --> e_s5 : s5 = (mul (∑ i ∈ range nn, s5Term i / 1073741824) (nat 1073741824) k + ∑ i ∈ range nn, s5Term i % 1073741824) % p
  --> s6Term : ℕ → ℕ
  --> e_s6Term : ∀ (i : ℕ), s6Term i = mul (mont (mont (mont (FA i) (FW i) k) rc k + (p - mul (FB i) (VR i) k)) (tw i) k) (FO ((mm - i) % mm)) k
  --> s6 : ℕ
  --> e_s6 : s6 = (mul (∑ i ∈ range mm, s6Term i / 1073741824) (nat 1073741824) k + ∑ i ∈ range mm, s6Term i % 1073741824) % p
  --> suTerm : ℕ → ℕ;  e_suTerm : ∀ (i : ℕ), suTerm i = power (row (2 * nn + deg + i)) (nat 2) (3840 * i) k
  --> su : ℕ
  --> e_su : su = (mul (∑ i ∈ range nu, suTerm i / 1073741824) (nat 1073741824) k + ∑ i ∈ range nu, suTerm i % 1073741824) % p
  --> stTerm : ℕ → ℕ
  --> e_stTerm : ∀ (i : ℕ), stTerm i = power (row (2 * nn + deg + (nu + i))) (nat 2) (3840 * i) k;  st : ℕ
  --> e_st : st = (mul (∑ i ∈ range nt, stTerm i / 1073741824) (nat 1073741824) k + ∑ i ∈ range nt, stTerm i % 1073741824) % p
  --> d0 : ℕ;  e_d0 : d0 = s0 + (p - sp % p);  d4 : ℕ;  e_d4 : d4 = mul su s4 k + (p - mul sp sp k);  d5 : ℕ
  --> e_d5 : d5 = mul (mul su s4 k + (p - st)) (nat cd) k + mul s5 rc k;  r0 : ℕ
  --> e_r0 : r0 = mul (mul d0 d0 k) 1 k;  r1 : ℕ;  e_r1 : r1 = mul (mul s1 invM k) 1 k;  r2 : ℕ
  --> e_r2 : r2 = mul (mul s2 invM k) 1 k;  r3 : ℕ;  e_r3 : r3 = mul (mul s3 invM k) 1 k;  r4 : ℕ
  --> e_r4 : r4 = mul (mul d4 d4 k) 1 k;  r5 : ℕ
  --> e_r5 : r5 = mul (common (3 * nn) (mul (mul d5 sp k) (two (2 * nn + 1)) k + mul (mul s6 invM k) invF k) rr k) 1 k
  --> ⊢ (long)
  intro h2
  obtain ⟨⟨c0, c1, c2, c3, c4, c5, c6, c7, c8, c9, c10, c11, c12⟩, h'⟩ := passed h2 (pack_nonneg (residue q))
  --> h' : ↑r0 + 1152921504606846976 * (↑r1 + 1152921504606846976 * (↑r2 + 1152921504606846976 * (↑r3 + 1152921504606846976 * (↑r4 + 1152921504606846976 * ↑r5)))) = ↑(residue q 0) + 1152921504606846976 * (↑(residue q 1) + 1152921504606846976 * (↑(residue q 2) + 1152921504606846976 * (↑(residue q 3) + 1152921504606846976 * (↑(residue q 4) + 1152921504606846976 * ↑(residue q 5)))))
  --> c0 : mul rr 1 k = 1152921504606846976 % p
  --> c1 : (power one (nat (generator q)) (k * 536870912) k + one) % p = 0;  c2 : power one zeta mm k = one
  --> c3 : ∀ i < mm - 1, tw (i + 1) ≠ one;  c4 : invM < p;  c5 : mul invM mm k = 1;  c6 : invF < p
  --> c7 : mul invF (two (2 * nn)) k = one;  c8 : fa 0 = one;  c9 : cb 0 = one
  --> c10 : ∀ i < 3 * nn, fa (i + 1) = mul (fa i) (i + 1) k ∧ mul (fa i) (fi i) k = one ∧ mul (iv i) (2 * i + 1) k = 1
  --> c11 : ∀ i < mm, mul (cb (i + 1)) (i + 1) k = mul (cb i) (4 * i + 2) k
  --> c12 : ∀ i < nn, mul (ct i) (i + 1) k = mul (cb i) 1 k
  rw [← e_k] at k0 k1
  --> k1 : k < 1073741824;  k0 : mm < k
  have pp : p.Prime := proth e_p (Nat.zero_lt_of_lt k0) k1 c0 (e_one.trans (e_nat 1)) c1
  rw [show modulus q = p by rw [modulus, e_p, e_k]]
  --> ⊢ Nat.Prime p ∧ ∀ c < 6, ↑(residue q c) = ↑(XX c)
  refine ⟨pp, ?_⟩
  --> ⊢ ∀ c < 6, ↑(residue q c) = ↑(XX c)
  have : Fact p.Prime := ⟨pp⟩
  have H : Mod (ZMod p) k p := ⟨e_p, ZMod.natCast_self _⟩
  have vnat (i) : vl (ZMod p) (nat i) = i := by rw [e_nat, H.vnat c0]
  have vone : vl (ZMod p) one = 1 := by rw [e_one, vnat, Nat.cast_one]
  have v2 : vl (ZMod p) (nat 2) = 2 := (vnat 2).trans Nat.cast_ofNat
  have vtw := H.vtable vone twLow twHigh tw e_twLow e_twHigh e_tw
  --> vtw : ∀ (i : ℕ), vl (ZMod p) (tw i) = vl (ZMod p) zeta ^ i
  have vtwo := H.vtable vone twoLow twoHigh two e_twoLow e_twoHigh e_two
  --> vtwo : ∀ (i : ℕ), vl (ZMod p) (two i) = vl (ZMod p) (nat 2) ^ i
  rw [v2] at vtwo
  --> vtwo : ∀ (i : ℕ), vl (ZMod p) (two i) = 2 ^ i
  have R : Roots k p mm (vl (ZMod p) zeta) tw quarter third := ⟨H, .mk_of_lt _ (by decide)
    (by have := congrArg (vl (ZMod p)) c2; rw [H.vpow, vone, one_mul] at this; exact this) (fun l a b e => by
      --> l : ℕ;  a : 0 < l;  b : l < mm;  e : vl (ZMod p) zeta ^ l = 1  ⊢ False
      refine c3 (l - 1) (Nat.sub_lt_sub_right a b) ?_
      --> ⊢ tw (l - 1 + 1) = one
      rw [Nat.sub_add_cancel a]
      --> ⊢ tw l = one
      refine Nat.ModEq.eq_of_lt_of_lt ((ZMod.natCast_eq_natCast_iff _ _ p).1 ?_) (by rw [e_tw]; /-> ⊢ mul (twLow (l % 256)) (twHigh (l / 256)) k < p -/ exact H.mul_lt _ _)
        (by rw [e_one, e_nat]; /-> ⊢ mul 1 rr k < p -/ exact H.mul_lt _ _)
      --> ⊢ ↑(tw l) = ↑one
      rw [H.cast (tw l), H.cast one, vtw, e, vone]), by decide, vtw, e_quarter.trans (congrArg tw (by decide)),
    e_third.trans (congrArg tw (by decide))⟩
  have Q : Consts (ZMod p) k p invM invF nat two := ⟨H, e4, vnat, vtwo, c4, by rw [← H.cmul, c5, Nat.cast_one], c6, by rw [← vtwo, ← H.vmul, c7, vone]⟩
  have vrow (i) (hi : i < 2 * nn + deg + (nu + nt)) : vl (ZMod p) (row i) = rowZ i := (congrArg _ (e_row i)).trans <|
    H.vrow (rr := rr) (w := shift (blocks i)) k1 (H.vnat c0) (row_small i hi e1) (by rw [e_shift, H.vpow, vone, v2, one_mul])
  have hFka := R.done (R.radix3 (R.radix2 (R.radix4 (R.radix4 (R.radix4 (R.radix4 (R.radix4 (R.radix4 (R.radix4 (R.copy (s := 1) (m := 98304) (n := 3 * nn) (by decide) e_Fka0)
    (s := 1) (m := 24576) (L' := 4) (Lm := 24576) (sL := 1) (by decide) e_Fka1)
    (s := 1) (m := 6144) (L' := 16) (Lm := 24576) (sL := 4) (by decide) e_Fka2)
    (s := 1) (m := 1536) (L' := 64) (Lm := 24576) (sL := 16) (by decide) e_Fka3)
    (s := 1) (m := 384) (L' := 256) (Lm := 24576) (sL := 64) (by decide) e_Fka4)
    (s := 1) (m := 96) (L' := 1024) (Lm := 24576) (sL := 256) (by decide) e_Fka5)
    (s := 1) (m := 24) (L' := 4096) (Lm := 24576) (sL := 1024) (by decide) e_Fka6)
    (s := 1) (m := 6) (L' := 16384) (Lm := 24576) (sL := 4096) (by decide) e_Fka7)
    (s := 1) (m := 3) (L' := 32768) (Lm := 49152) (sL := 16384) (by decide) e_Fka8)
    (s := 1) (m := 1) (L' := 98304) (Lm := 32768) (sL := 32768) (by decide) e_Fka) (size := mm) (by decide)
  --> hFka : Dft (vl (ZMod p) zeta ^ 1) mm (3 * nn) ka Fka
  have hFkb := R.done (R.radix3 (R.radix4 (R.radix4 (R.radix4 (R.radix4 (R.radix4 (R.radix4 (R.radix4 (R.start (s := 1) (L := 2) (m := 49152) (n := 2 * nn) (by decide) e_Fkb0)
    (s := 1) (m := 12288) (L' := 8) (Lm := 24576) (sL := 2) (by decide) e_Fkb1)
    (s := 1) (m := 3072) (L' := 32) (Lm := 24576) (sL := 8) (by decide) e_Fkb2)
    (s := 1) (m := 768) (L' := 128) (Lm := 24576) (sL := 32) (by decide) e_Fkb3)
    (s := 1) (m := 192) (L' := 512) (Lm := 24576) (sL := 128) (by decide) e_Fkb4)
    (s := 1) (m := 48) (L' := 2048) (Lm := 24576) (sL := 512) (by decide) e_Fkb5)
    (s := 1) (m := 12) (L' := 8192) (Lm := 24576) (sL := 2048) (by decide) e_Fkb6)
    (s := 1) (m := 3) (L' := 32768) (Lm := 24576) (sL := 8192) (by decide) e_Fkb7)
    (s := 1) (m := 1) (L' := 98304) (Lm := 32768) (sL := 32768) (by decide) e_Fkb) (size := mm) (by decide)
  --> hFkb : Dft (vl (ZMod p) zeta ^ 1) mm (2 * nn) kb Fkb
  have hFkd := R.done (R.radix3 (R.radix2 (R.radix4 (R.radix4 (R.radix4 (R.radix4 (R.radix4 (R.radix4 (R.start (s := 2) (L := 2) (m := 24576) (n := nn) (by decide) e_Fkd0)
    (s := 2) (m := 6144) (L' := 8) (Lm := 12288) (sL := 4) (by decide) e_Fkd1)
    (s := 2) (m := 1536) (L' := 32) (Lm := 12288) (sL := 16) (by decide) e_Fkd2)
    (s := 2) (m := 384) (L' := 128) (Lm := 12288) (sL := 64) (by decide) e_Fkd3)
    (s := 2) (m := 96) (L' := 512) (Lm := 12288) (sL := 256) (by decide) e_Fkd4)
    (s := 2) (m := 24) (L' := 2048) (Lm := 12288) (sL := 1024) (by decide) e_Fkd5)
    (s := 2) (m := 6) (L' := 8192) (Lm := 12288) (sL := 4096) (by decide) e_Fkd6)
    (s := 2) (m := 3) (L' := 16384) (Lm := 24576) (sL := 16384) (by decide) e_Fkd7)
    (s := 2) (m := 1) (L' := 49152) (Lm := 16384) (sL := 32768) (by decide) e_Fkd) (size := 2 * nn) (by decide)
  --> hFkd : Dft (vl (ZMod p) zeta ^ 2) (2 * nn) nn kd Fkd
  have hFau := R.done (R.radix3 (R.radix2 (R.radix4 (R.radix4 (R.radix4 (R.radix4 (R.radix4 (R.radix4 (R.start (s := 1) (L := 4) (m := 24576) (n := nn) (by decide) e_Fau0)
    (s := 1) (m := 6144) (L' := 16) (Lm := 24576) (sL := 4) (by decide) e_Fau1)
    (s := 1) (m := 1536) (L' := 64) (Lm := 24576) (sL := 16) (by decide) e_Fau2)
    (s := 1) (m := 384) (L' := 256) (Lm := 24576) (sL := 64) (by decide) e_Fau3)
    (s := 1) (m := 96) (L' := 1024) (Lm := 24576) (sL := 256) (by decide) e_Fau4)
    (s := 1) (m := 24) (L' := 4096) (Lm := 24576) (sL := 1024) (by decide) e_Fau5)
    (s := 1) (m := 6) (L' := 16384) (Lm := 24576) (sL := 4096) (by decide) e_Fau6)
    (s := 1) (m := 3) (L' := 32768) (Lm := 49152) (sL := 16384) (by decide) e_Fau7)
    (s := 1) (m := 1) (L' := 98304) (Lm := 32768) (sL := 32768) (by decide) e_Fau) (size := mm) (by decide)
  --> hFau : Dft (vl (ZMod p) zeta ^ 1) mm nn au Fau
  have hCau := R.done (R.radix3 (R.radix2 (R.radix4 (R.radix4 (R.radix4 (R.radix4 (R.radix4 (R.radix4 (R.radix4 (R.copy (s := 1) (m := 98304) (n := mm) (by decide) e_Cau0)
    (s := 1) (m := 24576) (L' := 4) (Lm := 24576) (sL := 1) (by decide) e_Cau1)
    (s := 1) (m := 6144) (L' := 16) (Lm := 24576) (sL := 4) (by decide) e_Cau2)
    (s := 1) (m := 1536) (L' := 64) (Lm := 24576) (sL := 16) (by decide) e_Cau3)
    (s := 1) (m := 384) (L' := 256) (Lm := 24576) (sL := 64) (by decide) e_Cau4)
    (s := 1) (m := 96) (L' := 1024) (Lm := 24576) (sL := 256) (by decide) e_Cau5)
    (s := 1) (m := 24) (L' := 4096) (Lm := 24576) (sL := 1024) (by decide) e_Cau6)
    (s := 1) (m := 6) (L' := 16384) (Lm := 24576) (sL := 4096) (by decide) e_Cau7)
    (s := 1) (m := 3) (L' := 32768) (Lm := 49152) (sL := 16384) (by decide) e_Cau8)
    (s := 1) (m := 1) (L' := 98304) (Lm := 32768) (sL := 32768) (by decide) e_Cau) (size := mm) (by decide)
  --> hCau : Dft (vl (ZMod p) zeta ^ 1) mm mm CauIn Cau
  have hFav := R.done (R.radix3 (R.radix4 (R.radix4 (R.radix4 (R.radix4 (R.radix4 (R.radix4 (R.radix4 (R.start (s := 1) (L := 2) (m := 49152) (n := 2 * nn) (by decide) e_Fav0)
    (s := 1) (m := 12288) (L' := 8) (Lm := 24576) (sL := 2) (by decide) e_Fav1)
    (s := 1) (m := 3072) (L' := 32) (Lm := 24576) (sL := 8) (by decide) e_Fav2)
    (s := 1) (m := 768) (L' := 128) (Lm := 24576) (sL := 32) (by decide) e_Fav3)
    (s := 1) (m := 192) (L' := 512) (Lm := 24576) (sL := 128) (by decide) e_Fav4)
    (s := 1) (m := 48) (L' := 2048) (Lm := 24576) (sL := 512) (by decide) e_Fav5)
    (s := 1) (m := 12) (L' := 8192) (Lm := 24576) (sL := 2048) (by decide) e_Fav6)
    (s := 1) (m := 3) (L' := 32768) (Lm := 24576) (sL := 8192) (by decide) e_Fav7)
    (s := 1) (m := 1) (L' := 98304) (Lm := 32768) (sL := 32768) (by decide) e_Fav) (size := mm) (by decide)
  --> hFav : Dft (vl (ZMod p) zeta ^ 1) mm (2 * nn) av Fav
  have hCav := R.done (R.radix3 (R.radix2 (R.radix4 (R.radix4 (R.radix4 (R.radix4 (R.radix4 (R.radix4 (R.radix4 (R.copy (s := 1) (m := 98304) (n := mm) (by decide) e_Cav0)
    (s := 1) (m := 24576) (L' := 4) (Lm := 24576) (sL := 1) (by decide) e_Cav1)
    (s := 1) (m := 6144) (L' := 16) (Lm := 24576) (sL := 4) (by decide) e_Cav2)
    (s := 1) (m := 1536) (L' := 64) (Lm := 24576) (sL := 16) (by decide) e_Cav3)
    (s := 1) (m := 384) (L' := 256) (Lm := 24576) (sL := 64) (by decide) e_Cav4)
    (s := 1) (m := 96) (L' := 1024) (Lm := 24576) (sL := 256) (by decide) e_Cav5)
    (s := 1) (m := 24) (L' := 4096) (Lm := 24576) (sL := 1024) (by decide) e_Cav6)
    (s := 1) (m := 6) (L' := 16384) (Lm := 24576) (sL := 4096) (by decide) e_Cav7)
    (s := 1) (m := 3) (L' := 32768) (Lm := 49152) (sL := 16384) (by decide) e_Cav8)
    (s := 1) (m := 1) (L' := 98304) (Lm := 32768) (sL := 32768) (by decide) e_Cav) (size := mm) (by decide)
  --> hCav : Dft (vl (ZMod p) zeta ^ 1) mm mm CavIn Cav
  have hFaw := R.done (R.radix3 (R.radix2 (R.radix4 (R.radix4 (R.radix4 (R.radix4 (R.radix4 (R.radix4 (R.start (s := 2) (L := 2) (m := 24576) (n := nn) (by decide) e_Faw0)
    (s := 2) (m := 6144) (L' := 8) (Lm := 12288) (sL := 4) (by decide) e_Faw1)
    (s := 2) (m := 1536) (L' := 32) (Lm := 12288) (sL := 16) (by decide) e_Faw2)
    (s := 2) (m := 384) (L' := 128) (Lm := 12288) (sL := 64) (by decide) e_Faw3)
    (s := 2) (m := 96) (L' := 512) (Lm := 12288) (sL := 256) (by decide) e_Faw4)
    (s := 2) (m := 24) (L' := 2048) (Lm := 12288) (sL := 1024) (by decide) e_Faw5)
    (s := 2) (m := 6) (L' := 8192) (Lm := 12288) (sL := 4096) (by decide) e_Faw6)
    (s := 2) (m := 3) (L' := 16384) (Lm := 24576) (sL := 16384) (by decide) e_Faw7)
    (s := 2) (m := 1) (L' := 49152) (Lm := 16384) (sL := 32768) (by decide) e_Faw) (size := 2 * nn) (by decide)
  --> hFaw : Dft (vl (ZMod p) zeta ^ 2) (2 * nn) nn aw Faw
  have hCaw := R.done (R.radix3 (R.radix4 (R.radix4 (R.radix4 (R.radix4 (R.radix4 (R.radix4 (R.radix4 (R.copy (s := 2) (m := 49152) (n := 2 * nn) (by decide) e_Caw0)
    (s := 2) (m := 12288) (L' := 4) (Lm := 12288) (sL := 2) (by decide) e_Caw1)
    (s := 2) (m := 3072) (L' := 16) (Lm := 12288) (sL := 8) (by decide) e_Caw2)
    (s := 2) (m := 768) (L' := 64) (Lm := 12288) (sL := 32) (by decide) e_Caw3)
    (s := 2) (m := 192) (L' := 256) (Lm := 12288) (sL := 128) (by decide) e_Caw4)
    (s := 2) (m := 48) (L' := 1024) (Lm := 12288) (sL := 512) (by decide) e_Caw5)
    (s := 2) (m := 12) (L' := 4096) (Lm := 12288) (sL := 2048) (by decide) e_Caw6)
    (s := 2) (m := 3) (L' := 16384) (Lm := 12288) (sL := 8192) (by decide) e_Caw7)
    (s := 2) (m := 1) (L' := 49152) (Lm := 16384) (sL := 32768) (by decide) e_Caw) (size := 2 * nn) (by decide)
  --> hCaw : Dft (vl (ZMod p) zeta ^ 2) (2 * nn) (2 * nn) CawIn Caw
  have hFbu := R.done (R.radix3 (R.radix2 (R.radix4 (R.radix4 (R.radix4 (R.radix4 (R.radix4 (R.radix4 (R.start (s := 1) (L := 4) (m := 24576) (n := nn) (by decide) e_Fbu0)
    (s := 1) (m := 6144) (L' := 16) (Lm := 24576) (sL := 4) (by decide) e_Fbu1)
    (s := 1) (m := 1536) (L' := 64) (Lm := 24576) (sL := 16) (by decide) e_Fbu2)
    (s := 1) (m := 384) (L' := 256) (Lm := 24576) (sL := 64) (by decide) e_Fbu3)
    (s := 1) (m := 96) (L' := 1024) (Lm := 24576) (sL := 256) (by decide) e_Fbu4)
    (s := 1) (m := 24) (L' := 4096) (Lm := 24576) (sL := 1024) (by decide) e_Fbu5)
    (s := 1) (m := 6) (L' := 16384) (Lm := 24576) (sL := 4096) (by decide) e_Fbu6)
    (s := 1) (m := 3) (L' := 32768) (Lm := 49152) (sL := 16384) (by decide) e_Fbu7)
    (s := 1) (m := 1) (L' := 98304) (Lm := 32768) (sL := 32768) (by decide) e_Fbu) (size := mm) (by decide)
  --> hFbu : Dft (vl (ZMod p) zeta ^ 1) mm nn bu Fbu
  have hCbu := R.done (R.radix3 (R.radix2 (R.radix4 (R.radix4 (R.radix4 (R.radix4 (R.radix4 (R.radix4 (R.radix4 (R.copy (s := 1) (m := 98304) (n := mm) (by decide) e_Cbu0)
    (s := 1) (m := 24576) (L' := 4) (Lm := 24576) (sL := 1) (by decide) e_Cbu1)
    (s := 1) (m := 6144) (L' := 16) (Lm := 24576) (sL := 4) (by decide) e_Cbu2)
    (s := 1) (m := 1536) (L' := 64) (Lm := 24576) (sL := 16) (by decide) e_Cbu3)
    (s := 1) (m := 384) (L' := 256) (Lm := 24576) (sL := 64) (by decide) e_Cbu4)
    (s := 1) (m := 96) (L' := 1024) (Lm := 24576) (sL := 256) (by decide) e_Cbu5)
    (s := 1) (m := 24) (L' := 4096) (Lm := 24576) (sL := 1024) (by decide) e_Cbu6)
    (s := 1) (m := 6) (L' := 16384) (Lm := 24576) (sL := 4096) (by decide) e_Cbu7)
    (s := 1) (m := 3) (L' := 32768) (Lm := 49152) (sL := 16384) (by decide) e_Cbu8)
    (s := 1) (m := 1) (L' := 98304) (Lm := 32768) (sL := 32768) (by decide) e_Cbu) (size := mm) (by decide)
  --> hCbu : Dft (vl (ZMod p) zeta ^ 1) mm mm CbuIn Cbu
  have hFbv := R.done (R.radix3 (R.radix4 (R.radix4 (R.radix4 (R.radix4 (R.radix4 (R.radix4 (R.radix4 (R.start (s := 1) (L := 2) (m := 49152) (n := 2 * nn) (by decide) e_Fbv0)
    (s := 1) (m := 12288) (L' := 8) (Lm := 24576) (sL := 2) (by decide) e_Fbv1)
    (s := 1) (m := 3072) (L' := 32) (Lm := 24576) (sL := 8) (by decide) e_Fbv2)
    (s := 1) (m := 768) (L' := 128) (Lm := 24576) (sL := 32) (by decide) e_Fbv3)
    (s := 1) (m := 192) (L' := 512) (Lm := 24576) (sL := 128) (by decide) e_Fbv4)
    (s := 1) (m := 48) (L' := 2048) (Lm := 24576) (sL := 512) (by decide) e_Fbv5)
    (s := 1) (m := 12) (L' := 8192) (Lm := 24576) (sL := 2048) (by decide) e_Fbv6)
    (s := 1) (m := 3) (L' := 32768) (Lm := 24576) (sL := 8192) (by decide) e_Fbv7)
    (s := 1) (m := 1) (L' := 98304) (Lm := 32768) (sL := 32768) (by decide) e_Fbv) (size := mm) (by decide)
  --> hFbv : Dft (vl (ZMod p) zeta ^ 1) mm (2 * nn) bv Fbv
  have hCbv := R.done (R.radix3 (R.radix2 (R.radix4 (R.radix4 (R.radix4 (R.radix4 (R.radix4 (R.radix4 (R.radix4 (R.copy (s := 1) (m := 98304) (n := mm) (by decide) e_Cbv0)
    (s := 1) (m := 24576) (L' := 4) (Lm := 24576) (sL := 1) (by decide) e_Cbv1)
    (s := 1) (m := 6144) (L' := 16) (Lm := 24576) (sL := 4) (by decide) e_Cbv2)
    (s := 1) (m := 1536) (L' := 64) (Lm := 24576) (sL := 16) (by decide) e_Cbv3)
    (s := 1) (m := 384) (L' := 256) (Lm := 24576) (sL := 64) (by decide) e_Cbv4)
    (s := 1) (m := 96) (L' := 1024) (Lm := 24576) (sL := 256) (by decide) e_Cbv5)
    (s := 1) (m := 24) (L' := 4096) (Lm := 24576) (sL := 1024) (by decide) e_Cbv6)
    (s := 1) (m := 6) (L' := 16384) (Lm := 24576) (sL := 4096) (by decide) e_Cbv7)
    (s := 1) (m := 3) (L' := 32768) (Lm := 49152) (sL := 16384) (by decide) e_Cbv8)
    (s := 1) (m := 1) (L' := 98304) (Lm := 32768) (sL := 32768) (by decide) e_Cbv) (size := mm) (by decide)
  --> hCbv : Dft (vl (ZMod p) zeta ^ 1) mm mm CbvIn Cbv
  have hFbw := R.done (R.radix3 (R.radix2 (R.radix4 (R.radix4 (R.radix4 (R.radix4 (R.radix4 (R.radix4 (R.start (s := 2) (L := 2) (m := 24576) (n := nn) (by decide) e_Fbw0)
    (s := 2) (m := 6144) (L' := 8) (Lm := 12288) (sL := 4) (by decide) e_Fbw1)
    (s := 2) (m := 1536) (L' := 32) (Lm := 12288) (sL := 16) (by decide) e_Fbw2)
    (s := 2) (m := 384) (L' := 128) (Lm := 12288) (sL := 64) (by decide) e_Fbw3)
    (s := 2) (m := 96) (L' := 512) (Lm := 12288) (sL := 256) (by decide) e_Fbw4)
    (s := 2) (m := 24) (L' := 2048) (Lm := 12288) (sL := 1024) (by decide) e_Fbw5)
    (s := 2) (m := 6) (L' := 8192) (Lm := 12288) (sL := 4096) (by decide) e_Fbw6)
    (s := 2) (m := 3) (L' := 16384) (Lm := 24576) (sL := 16384) (by decide) e_Fbw7)
    (s := 2) (m := 1) (L' := 49152) (Lm := 16384) (sL := 32768) (by decide) e_Fbw) (size := 2 * nn) (by decide)
  --> hFbw : Dft (vl (ZMod p) zeta ^ 2) (2 * nn) nn bw Fbw
  have hCbw := R.done (R.radix3 (R.radix4 (R.radix4 (R.radix4 (R.radix4 (R.radix4 (R.radix4 (R.radix4 (R.copy (s := 2) (m := 49152) (n := 2 * nn) (by decide) e_Cbw0)
    (s := 2) (m := 12288) (L' := 4) (Lm := 12288) (sL := 2) (by decide) e_Cbw1)
    (s := 2) (m := 3072) (L' := 16) (Lm := 12288) (sL := 8) (by decide) e_Cbw2)
    (s := 2) (m := 768) (L' := 64) (Lm := 12288) (sL := 32) (by decide) e_Cbw3)
    (s := 2) (m := 192) (L' := 256) (Lm := 12288) (sL := 128) (by decide) e_Cbw4)
    (s := 2) (m := 48) (L' := 1024) (Lm := 12288) (sL := 512) (by decide) e_Cbw5)
    (s := 2) (m := 12) (L' := 4096) (Lm := 12288) (sL := 2048) (by decide) e_Cbw6)
    (s := 2) (m := 3) (L' := 16384) (Lm := 12288) (sL := 8192) (by decide) e_Cbw7)
    (s := 2) (m := 1) (L' := 49152) (Lm := 16384) (sL := 32768) (by decide) e_Cbw) (size := 2 * nn) (by decide)
  --> hCbw : Dft (vl (ZMod p) zeta ^ 2) (2 * nn) (2 * nn) CbwIn Cbw
  have hFeu := R.done (R.radix3 (R.radix2 (R.radix4 (R.radix4 (R.radix4 (R.radix4 (R.radix4 (R.radix4 (R.start (s := 2) (L := 2) (m := 24576) (n := nn) (by decide) e_Feu0)
    (s := 2) (m := 6144) (L' := 8) (Lm := 12288) (sL := 4) (by decide) e_Feu1)
    (s := 2) (m := 1536) (L' := 32) (Lm := 12288) (sL := 16) (by decide) e_Feu2)
    (s := 2) (m := 384) (L' := 128) (Lm := 12288) (sL := 64) (by decide) e_Feu3)
    (s := 2) (m := 96) (L' := 512) (Lm := 12288) (sL := 256) (by decide) e_Feu4)
    (s := 2) (m := 24) (L' := 2048) (Lm := 12288) (sL := 1024) (by decide) e_Feu5)
    (s := 2) (m := 6) (L' := 8192) (Lm := 12288) (sL := 4096) (by decide) e_Feu6)
    (s := 2) (m := 3) (L' := 16384) (Lm := 24576) (sL := 16384) (by decide) e_Feu7)
    (s := 2) (m := 1) (L' := 49152) (Lm := 16384) (sL := 32768) (by decide) e_Feu) (size := 2 * nn) (by decide)
  --> hFeu : Dft (vl (ZMod p) zeta ^ 2) (2 * nn) nn eu Feu
  have hFev := R.done (R.radix3 (R.radix2 (R.radix4 (R.radix4 (R.radix4 (R.radix4 (R.radix4 (R.radix4 (R.start (s := 2) (L := 2) (m := 24576) (n := nn) (by decide) e_Fev0)
    (s := 2) (m := 6144) (L' := 8) (Lm := 12288) (sL := 4) (by decide) e_Fev1)
    (s := 2) (m := 1536) (L' := 32) (Lm := 12288) (sL := 16) (by decide) e_Fev2)
    (s := 2) (m := 384) (L' := 128) (Lm := 12288) (sL := 64) (by decide) e_Fev3)
    (s := 2) (m := 96) (L' := 512) (Lm := 12288) (sL := 256) (by decide) e_Fev4)
    (s := 2) (m := 24) (L' := 2048) (Lm := 12288) (sL := 1024) (by decide) e_Fev5)
    (s := 2) (m := 6) (L' := 8192) (Lm := 12288) (sL := 4096) (by decide) e_Fev6)
    (s := 2) (m := 3) (L' := 16384) (Lm := 24576) (sL := 16384) (by decide) e_Fev7)
    (s := 2) (m := 1) (L' := 49152) (Lm := 16384) (sL := 32768) (by decide) e_Fev) (size := 2 * nn) (by decide)
  --> hFev : Dft (vl (ZMod p) zeta ^ 2) (2 * nn) nn ev Fev
  have hCe := R.done (R.radix3 (R.radix4 (R.radix4 (R.radix4 (R.radix4 (R.radix4 (R.radix4 (R.radix4 (R.copy (s := 2) (m := 49152) (n := 2 * nn) (by decide) e_Ce0)
    (s := 2) (m := 12288) (L' := 4) (Lm := 12288) (sL := 2) (by decide) e_Ce1)
    (s := 2) (m := 3072) (L' := 16) (Lm := 12288) (sL := 8) (by decide) e_Ce2)
    (s := 2) (m := 768) (L' := 64) (Lm := 12288) (sL := 32) (by decide) e_Ce3)
    (s := 2) (m := 192) (L' := 256) (Lm := 12288) (sL := 128) (by decide) e_Ce4)
    (s := 2) (m := 48) (L' := 1024) (Lm := 12288) (sL := 512) (by decide) e_Ce5)
    (s := 2) (m := 12) (L' := 4096) (Lm := 12288) (sL := 2048) (by decide) e_Ce6)
    (s := 2) (m := 3) (L' := 16384) (Lm := 12288) (sL := 8192) (by decide) e_Ce7)
    (s := 2) (m := 1) (L' := 49152) (Lm := 16384) (sL := 32768) (by decide) e_Ce) (size := 2 * nn) (by decide)
  --> hCe : Dft (vl (ZMod p) zeta ^ 2) (2 * nn) (2 * nn) CeIn Ce
  have hFA := R.done (R.radix3 (R.radix2 (R.radix4 (R.radix4 (R.radix4 (R.radix4 (R.radix4 (R.radix4 (R.start (s := 1) (L := 4) (m := 24576) (n := nn) (by decide) e_FA0)
    (s := 1) (m := 6144) (L' := 16) (Lm := 24576) (sL := 4) (by decide) e_FA1)
    (s := 1) (m := 1536) (L' := 64) (Lm := 24576) (sL := 16) (by decide) e_FA2)
    (s := 1) (m := 384) (L' := 256) (Lm := 24576) (sL := 64) (by decide) e_FA3)
    (s := 1) (m := 96) (L' := 1024) (Lm := 24576) (sL := 256) (by decide) e_FA4)
    (s := 1) (m := 24) (L' := 4096) (Lm := 24576) (sL := 1024) (by decide) e_FA5)
    (s := 1) (m := 6) (L' := 16384) (Lm := 24576) (sL := 4096) (by decide) e_FA6)
    (s := 1) (m := 3) (L' := 32768) (Lm := 49152) (sL := 16384) (by decide) e_FA7)
    (s := 1) (m := 1) (L' := 98304) (Lm := 32768) (sL := 32768) (by decide) e_FA) (size := mm) (by decide)
  --> hFA : Dft (vl (ZMod p) zeta ^ 1) mm nn az FA
  have hFB := R.done (R.radix3 (R.radix2 (R.radix4 (R.radix4 (R.radix4 (R.radix4 (R.radix4 (R.radix4 (R.start (s := 1) (L := 4) (m := 24576) (n := nn) (by decide) e_FB0)
    (s := 1) (m := 6144) (L' := 16) (Lm := 24576) (sL := 4) (by decide) e_FB1)
    (s := 1) (m := 1536) (L' := 64) (Lm := 24576) (sL := 16) (by decide) e_FB2)
    (s := 1) (m := 384) (L' := 256) (Lm := 24576) (sL := 64) (by decide) e_FB3)
    (s := 1) (m := 96) (L' := 1024) (Lm := 24576) (sL := 256) (by decide) e_FB4)
    (s := 1) (m := 24) (L' := 4096) (Lm := 24576) (sL := 1024) (by decide) e_FB5)
    (s := 1) (m := 6) (L' := 16384) (Lm := 24576) (sL := 4096) (by decide) e_FB6)
    (s := 1) (m := 3) (L' := 32768) (Lm := 49152) (sL := 16384) (by decide) e_FB7)
    (s := 1) (m := 1) (L' := 98304) (Lm := 32768) (sL := 32768) (by decide) e_FB) (size := mm) (by decide)
  --> hFB : Dft (vl (ZMod p) zeta ^ 1) mm nn bz FB
  have hFG := R.done (R.radix3 (R.radix2 (R.radix4 (R.radix4 (R.radix4 (R.radix4 (R.radix4 (R.radix4 (R.start (s := 1) (L := 4) (m := 24576) (n := nn) (by decide) e_FG0)
    (s := 1) (m := 6144) (L' := 16) (Lm := 24576) (sL := 4) (by decide) e_FG1)
    (s := 1) (m := 1536) (L' := 64) (Lm := 24576) (sL := 16) (by decide) e_FG2)
    (s := 1) (m := 384) (L' := 256) (Lm := 24576) (sL := 64) (by decide) e_FG3)
    (s := 1) (m := 96) (L' := 1024) (Lm := 24576) (sL := 256) (by decide) e_FG4)
    (s := 1) (m := 24) (L' := 4096) (Lm := 24576) (sL := 1024) (by decide) e_FG5)
    (s := 1) (m := 6) (L' := 16384) (Lm := 24576) (sL := 4096) (by decide) e_FG6)
    (s := 1) (m := 3) (L' := 32768) (Lm := 49152) (sL := 16384) (by decide) e_FG7)
    (s := 1) (m := 1) (L' := 98304) (Lm := 32768) (sL := 32768) (by decide) e_FG) (size := mm) (by decide)
  --> hFG : Dft (vl (ZMod p) zeta ^ 1) mm nn gg FG
  have hFD := R.done (R.radix3 (R.radix2 (R.radix4 (R.radix4 (R.radix4 (R.radix4 (R.radix4 (R.radix4 (R.start (s := 1) (L := 4) (m := 24576) (n := nn) (by decide) e_FD0)
    (s := 1) (m := 6144) (L' := 16) (Lm := 24576) (sL := 4) (by decide) e_FD1)
    (s := 1) (m := 1536) (L' := 64) (Lm := 24576) (sL := 16) (by decide) e_FD2)
    (s := 1) (m := 384) (L' := 256) (Lm := 24576) (sL := 64) (by decide) e_FD3)
    (s := 1) (m := 96) (L' := 1024) (Lm := 24576) (sL := 256) (by decide) e_FD4)
    (s := 1) (m := 24) (L' := 4096) (Lm := 24576) (sL := 1024) (by decide) e_FD5)
    (s := 1) (m := 6) (L' := 16384) (Lm := 24576) (sL := 4096) (by decide) e_FD6)
    (s := 1) (m := 3) (L' := 32768) (Lm := 49152) (sL := 16384) (by decide) e_FD7)
    (s := 1) (m := 1) (L' := 98304) (Lm := 32768) (sL := 32768) (by decide) e_FD) (size := mm) (by decide)
  --> hFD : Dft (vl (ZMod p) zeta ^ 1) mm nn gd FD
  have hFW := R.done (R.radix3 (R.radix2 (R.radix4 (R.radix4 (R.radix4 (R.radix4 (R.radix4 (R.radix4 (R.start (s := 1) (L := 4) (m := 24576) (n := nn) (by decide) e_FW0)
    (s := 1) (m := 6144) (L' := 16) (Lm := 24576) (sL := 4) (by decide) e_FW1)
    (s := 1) (m := 1536) (L' := 64) (Lm := 24576) (sL := 16) (by decide) e_FW2)
    (s := 1) (m := 384) (L' := 256) (Lm := 24576) (sL := 64) (by decide) e_FW3)
    (s := 1) (m := 96) (L' := 1024) (Lm := 24576) (sL := 256) (by decide) e_FW4)
    (s := 1) (m := 24) (L' := 4096) (Lm := 24576) (sL := 1024) (by decide) e_FW5)
    (s := 1) (m := 6) (L' := 16384) (Lm := 24576) (sL := 4096) (by decide) e_FW6)
    (s := 1) (m := 3) (L' := 32768) (Lm := 49152) (sL := 16384) (by decide) e_FW7)
    (s := 1) (m := 1) (L' := 98304) (Lm := 32768) (sL := 32768) (by decide) e_FW) (size := mm) (by decide)
  --> hFW : Dft (vl (ZMod p) zeta ^ 1) mm nn wd FW
  have hFE := R.done (R.radix3 (R.radix2 (R.radix4 (R.radix4 (R.start (s := 1) (L := 1024) (m := 96) (n := dg) (by decide) e_FE0)
    (s := 1) (m := 24) (L' := 4096) (Lm := 24576) (sL := 1024) (by decide) e_FE1)
    (s := 1) (m := 6) (L' := 16384) (Lm := 24576) (sL := 4096) (by decide) e_FE2)
    (s := 1) (m := 3) (L' := 32768) (Lm := 49152) (sL := 16384) (by decide) e_FE3)
    (s := 1) (m := 1) (L' := 98304) (Lm := 32768) (sL := 32768) (by decide) e_FE) (size := mm) (by decide)
  --> hFE : Dft (vl (ZMod p) zeta ^ 1) mm dg ey FE
  have hFC := R.done (R.radix3 (R.radix2 (R.radix4 (R.radix4 (R.radix4 (R.radix4 (R.radix4 (R.radix4 (R.radix4 (R.copy (s := 1) (m := 98304) (n := mm) (by decide) e_FC0)
    (s := 1) (m := 24576) (L' := 4) (Lm := 24576) (sL := 1) (by decide) e_FC1)
    (s := 1) (m := 6144) (L' := 16) (Lm := 24576) (sL := 4) (by decide) e_FC2)
    (s := 1) (m := 1536) (L' := 64) (Lm := 24576) (sL := 16) (by decide) e_FC3)
    (s := 1) (m := 384) (L' := 256) (Lm := 24576) (sL := 64) (by decide) e_FC4)
    (s := 1) (m := 96) (L' := 1024) (Lm := 24576) (sL := 256) (by decide) e_FC5)
    (s := 1) (m := 24) (L' := 4096) (Lm := 24576) (sL := 1024) (by decide) e_FC6)
    (s := 1) (m := 6) (L' := 16384) (Lm := 24576) (sL := 4096) (by decide) e_FC7)
    (s := 1) (m := 3) (L' := 32768) (Lm := 49152) (sL := 16384) (by decide) e_FC8)
    (s := 1) (m := 1) (L' := 98304) (Lm := 32768) (sL := 32768) (by decide) e_FC) (size := mm) (by decide)
  --> hFC : Dft (vl (ZMod p) zeta ^ 1) mm mm cb FC
  have hFO := R.done (R.radix3 (R.radix2 (R.radix4 (R.radix4 (R.radix4 (R.radix4 (R.radix4 (R.radix4 (R.radix4 (R.copy (s := 1) (m := 98304) (n := 3 * nn) (by decide) e_FO0)
    (s := 1) (m := 24576) (L' := 4) (Lm := 24576) (sL := 1) (by decide) e_FO1)
    (s := 1) (m := 6144) (L' := 16) (Lm := 24576) (sL := 4) (by decide) e_FO2)
    (s := 1) (m := 1536) (L' := 64) (Lm := 24576) (sL := 16) (by decide) e_FO3)
    (s := 1) (m := 384) (L' := 256) (Lm := 24576) (sL := 64) (by decide) e_FO4)
    (s := 1) (m := 96) (L' := 1024) (Lm := 24576) (sL := 256) (by decide) e_FO5)
    (s := 1) (m := 24) (L' := 4096) (Lm := 24576) (sL := 1024) (by decide) e_FO6)
    (s := 1) (m := 6) (L' := 16384) (Lm := 24576) (sL := 4096) (by decide) e_FO7)
    (s := 1) (m := 3) (L' := 32768) (Lm := 49152) (sL := 16384) (by decide) e_FO8)
    (s := 1) (m := 1) (L' := 98304) (Lm := 32768) (sL := 32768) (by decide) e_FO) (size := mm) (by decide)
  --> hFO : Dft (vl (ZMod p) zeta ^ 1) mm (3 * nn) oy FO
  have hf (i) (h : i < 3 * nn) : fa (i + 1) = mul (fa i) (i + 1) k ∧ vl (ZMod p) (mul (fa i) (fi i) k) = 1 :=
    ⟨(c10 i h).1, (congrArg _ (c10 i h).2.1).trans vone⟩
  have ha (i) : vl (ZMod p) (az i) = mono 0 i := (congrArg _ (e_az i)).trans <|
    Q.mono (o := 0) (row := row) (kb := kb) ((congrArg _ c8).trans vone) hf (fun i h => vrow _ (row_lt (Nat.zero_le _) h))
      (H.corr (hFau.congr e_au) (hFka.congr e_ka) (hCau.congr e_CauIn)) (H.corr (hFav.congr e_av) hFkb (hCav.congr e_CavIn))
      (H.corr (hFaw.congr e_aw) (hFkd.congr e_kd) (hCaw.congr e_CawIn)) e_kb i
  have hb (i) : vl (ZMod p) (bz i) = mono nn i := (congrArg _ (e_bz i)).trans <|
    Q.mono (o := nn) (row := row) (kb := kb) ((congrArg _ c8).trans vone) hf (fun i h => vrow _ (row_lt le_rfl h))
      (H.corr (hFbu.congr e_bu) (hFka.congr e_ka) (hCbu.congr e_CbuIn)) (H.corr (hFbv.congr e_bv) hFkb (hCbv.congr e_CbvIn))
      (H.corr (hFbw.congr e_bw) (hFkd.congr e_kd) (hCbw.congr e_CbwIn)) e_kb i
  have all := Q.assemble F (H.vnat c0) (char_big e_p k0) vrow (fun i => (vtw i).trans (by rw [pow_one])) ha hb e_gg c9 c11 c12
    (fun i h => (c10 i h).2.2) (H.corr (hFeu.congr e_eu) (hFev.congr e_ev) (hCe.congr e_CeIn)) hFA hFB hFG (hFD.congr e_gd)
    (hFW.congr e_wd) (hFE.congr e_ey) hFC (hFO.congr e_oy) e_sp e_sc e_ra e_rc e_VR (tot_of _ e_s4 e_s4Term) (tot_of _ e_su e_suTerm)
    e_d0 e_d4 e_d5 (tot_of _ e_s6 e_s6Term) e_r0
    (mean_of e_r1 (tot_of _ e_s1 fun i => (e_s1Term i).trans (e_square _ i)))
    (mean_of e_r2 (tot_of _ e_s2 fun i => (e_s2Term i).trans (e_square _ i)))
    (mean_of e_r3 (tot_of _ e_s3 fun i => (e_s3Term i).trans (e_square _ i))) e_r4 e_r5
    (tot_of _ e_s0 e_s0Term) (tot_of _ e_st e_stTerm) (tot_of _ e_s5 e_s5Term) e_one e_rb
  --> all : (r0 < p ∧ r1 < p ∧ r2 < p ∧ r3 < p ∧ r4 < p ∧ r5 < p) ∧ ↑r0 = ↑(XX 0) ∧ ↑r1 = ↑(XX 1) ∧ ↑r2 = ↑(XX 2) ∧ ↑r3 = ↑(XX 3) ∧ ↑r4 = ↑(XX 4) ∧ ↑r5 = ↑(XX 5)
  exact unpack6 e_p k1 (residue_lt F hq) h' all.1 (fun c r => (r : ZMod p) = XX c) all.2

end Onsager
end

/-! ## The logarithm, and the decimals -/
noncomputable section
namespace Onsager
open Finset Numerics

lemma log_between (P U x n s d : ℕ) (h : 0 < n ∧ 0 < U ∧ x + d ≤ 2 ^ (2 * P + 400) ∧
    squares (2 ^ (2 * P + 400)) 1 (taylor (2 ^ (2 * P + 400)) x 1 n n) s * U ≤ 2 ^ (2 * P + 400) * 2 ^ P ∧
    2 ^ (2 * P + 400) * 2 ^ P ≤ squares (2 ^ (2 * P + 400)) 0 (taylor (2 ^ (2 * P + 400)) (x + d) 0 n n) s * U) :
    x / 2 ^ (2 * P + 400) * 2 ^ s ≤ -Real.log (U / 2 ^ P) ∧ -Real.log (U / 2 ^ P) ≤ (x + d) / 2 ^ (2 * P + 400) * 2 ^ s := by
  generalize 2 * P + 400 = Q at *
  --> Q : ℕ
  --> h : 0 < n ∧ 0 < U ∧ x + d ≤ 2 ^ Q ∧ squares (2 ^ Q) 1 (taylor (2 ^ Q) x 1 n n) s * U ≤ 2 ^ Q * 2 ^ P ∧ 2 ^ Q * 2 ^ P ≤ squares (2 ^ Q) 0 (taylor (2 ^ Q) (x + d) 0 n n) s * U
  --> ⊢ ↑x / 2 ^ Q * 2 ^ s ≤ -Real.log (↑U / 2 ^ P) ∧ -Real.log (↑U / 2 ^ P) ≤ (↑x + ↑d) / 2 ^ Q * 2 ^ s
  obtain ⟨n0, U0, hx, a, b⟩ := h
  --> n0 : 0 < n;  U0 : 0 < U;  hx : x + d ≤ 2 ^ Q
  --> a : squares (2 ^ Q) 1 (taylor (2 ^ Q) x 1 n n) s * U ≤ 2 ^ Q * 2 ^ P
  --> b : 2 ^ Q * 2 ^ P ≤ squares (2 ^ Q) 0 (taylor (2 ^ Q) (x + d) 0 n n) s * U
  have a' := (exp_between (Nat.two_pow_pos Q) (le_of_add_le_left hx) n0 s).2
  --> a' : ↑(2 ^ Q) * Real.exp (↑x / ↑(2 ^ Q) * 2 ^ s) ≤ ↑(squares (2 ^ Q) 1 (taylor (2 ^ Q) x 1 n n) s)
  have b' := (exp_between (Nat.two_pow_pos Q) hx n0 s).1
  --> b' : ↑(squares (2 ^ Q) 0 (taylor (2 ^ Q) (x + d) 0 n n) s) ≤ ↑(2 ^ Q) * Real.exp (↑(x + d) / ↑(2 ^ Q) * 2 ^ s)
  rify at a b U0
  --> a : ↑(squares (2 ^ Q) 1 (taylor (2 ^ Q) x 1 n n) s) * ↑U ≤ 2 ^ Q * 2 ^ P
  --> b : 2 ^ Q * 2 ^ P ≤ ↑(squares (2 ^ Q) 0 (taylor (2 ^ Q) (x + d) 0 n n) s) * ↑U;  U0 : 0 < ↑U
  push_cast at a' b'
  --> a' : 2 ^ Q * Real.exp (↑x / 2 ^ Q * 2 ^ s) ≤ ↑(squares (2 ^ Q) 1 (taylor (2 ^ Q) x 1 n n) s)
  --> b' : ↑(squares (2 ^ Q) 0 (taylor (2 ^ Q) (x + d) 0 n n) s) ≤ 2 ^ Q * Real.exp ((↑x + ↑d) / 2 ^ Q * 2 ^ s)
  rw [← Real.log_inv, inv_div, Real.le_log_iff_exp_le (by positivity), Real.log_le_iff_le_exp (by positivity), le_div_iff₀ U0, div_le_iff₀ U0]
  --> ⊢ Real.exp (↑x / 2 ^ Q * 2 ^ s) * ↑U ≤ 2 ^ P ∧ 2 ^ P ≤ Real.exp ((↑x + ↑d) / 2 ^ Q * 2 ^ s) * ↑U
  constructor <;> refine le_of_mul_le_mul_left ?_ (pow_pos two_pos Q)
  --> ⊢ 2 ^ Q * (Real.exp (↑x / 2 ^ Q * 2 ^ s) * ↑U) ≤ 2 ^ Q * 2 ^ P
  · linarith [mul_le_mul_of_nonneg_right a' U0.le]
  --> ⊢ 2 ^ Q * 2 ^ P ≤ 2 ^ Q * (Real.exp ((↑x + ↑d) / 2 ^ Q * 2 ^ s) * ↑U)
  · linarith [mul_le_mul_of_nonneg_right b' U0.le]

theorem decimals (F : Facts) (P U T e g x n s d a b D t : ℕ) (hU : inverse = U / 2 ^ P) (hT : guess = T / (2 ^ P) ^ 2)
    (he : eps = 1 / 2 ^ e) (hg : growth = 2 ^ g) (ht : target = t / 2 ^ 20)
    (h : x / 2 ^ (2 * P + 400) * 2 ^ s ≤ -Real.log (U / 2 ^ P) ∧ -Real.log (U / 2 ^ P) ≤ (x + d) / 2 ^ (2 * P + 400) * 2 ^ s)
    (m : ℕ) (k : m * 2 ^ e = 2 ^ g * 2 ^ P * 2 ^ 200 ∧ a * 2 ^ 20 ≤ t * 10 ^ D ∧
      a * 2 ^ (2 * P + 400) + (2 ^ (2 * P + 400) + 410 * m ^ 2) * 10 ^ D ≤ (T * (2 ^ 200) ^ 2 + x * 2 ^ s) * 10 ^ D ∧
      (T * (2 ^ 200) ^ 2 + (x + d) * 2 ^ s + 420 * m ^ 2) * 10 ^ D < (b + 10 ^ D) * 2 ^ (2 * P + 400)) :
    Claim (OfScientific.ofScientific a true D) ∧ ¬Claim (OfScientific.ofScientific b true D) := by
  rw [show 2 * P + 400 = (P + 200) * 2 by ring] at h k
  --> h : ↑x / 2 ^ ((P + 200) * 2) * 2 ^ s ≤ -Real.log (↑U / 2 ^ P) ∧ -Real.log (↑U / 2 ^ P) ≤ (↑x + ↑d) / 2 ^ ((P + 200) * 2) * 2 ^ s
  --> k : m * 2 ^ e = 2 ^ g * 2 ^ P * 2 ^ 200 ∧ a * 2 ^ 20 ≤ t * 10 ^ D ∧ a * 2 ^ ((P + 200) * 2) + (2 ^ ((P + 200) * 2) + 410 * m ^ 2) * 10 ^ D ≤ … ∧ … < (b + 10 ^ D) * 2 ^ ((P + 200) * 2)
  generalize 200 = w at h k
  --> w : ℕ
  --> h : ↑x / 2 ^ ((P + w) * 2) * 2 ^ s ≤ -Real.log (↑U / 2 ^ P) ∧ -Real.log (↑U / 2 ^ P) ≤ (↑x + ↑d) / 2 ^ ((P + w) * 2) * 2 ^ s
  --> k : m * 2 ^ e = 2 ^ g * 2 ^ P * 2 ^ w ∧ a * 2 ^ 20 ≤ t * 10 ^ D ∧ a * 2 ^ ((P + w) * 2) + (2 ^ ((P + w) * 2) + 410 * m ^ 2) * 10 ^ D ≤ (T * (2 ^ w) ^ 2 + x * 2 ^ s) * 10 ^ D ∧ (T * (2 ^ w) ^ 2 + (x + d) * 2 ^ s + 420 * m ^ 2) * 10 ^ D < (b + 10 ^ D) * 2 ^ ((P + w) * 2)
  obtain ⟨k0, k1, k2, k3⟩ := k
  --> k0 : m * 2 ^ e = 2 ^ g * 2 ^ P * 2 ^ w;  k1 : a * 2 ^ 20 ≤ t * 10 ^ D
  --> k2 : a * 2 ^ ((P + w) * 2) + (2 ^ ((P + w) * 2) + 410 * m ^ 2) * 10 ^ D ≤ (T * (2 ^ w) ^ 2 + x * 2 ^ s) * 10 ^ D
  --> k3 : (T * (2 ^ w) ^ 2 + (x + d) * 2 ^ s + 420 * m ^ 2) * 10 ^ D < (b + 10 ^ D) * 2 ^ ((P + w) * 2)
  rify at k0 k1 k2 k3
  --> k0 : ↑m * 2 ^ e = 2 ^ g * 2 ^ P * 2 ^ w;  k1 : ↑a * 2 ^ 20 ≤ ↑t * 10 ^ D
  --> k2 : ↑a * 2 ^ ((P + w) * 2) + (2 ^ ((P + w) * 2) + 410 * ↑m ^ 2) * 10 ^ D ≤ (↑T * (2 ^ w) ^ 2 + ↑x * 2 ^ s) * 10 ^ D
  --> k3 : (↑T * (2 ^ w) ^ 2 + (↑x + ↑d) * 2 ^ s + 420 * ↑m ^ 2) * 10 ^ D < (↑b + 10 ^ D) * 2 ^ ((P + w) * 2)
  have S0 : (0 : ℝ) < 2 ^ ((P + w) * 2) := by positivity
  have e1 : (eps * growth) ^ 2 = m ^ 2 / 2 ^ ((P + w) * 2) := by
    rw [he, hg, eq_div_of_mul_eq (by positivity) k0, pow_mul, pow_add]; /-> ⊢ (1 / 2 ^ e * 2 ^ g) ^ 2 = (2 ^ g * 2 ^ P * 2 ^ w / 2 ^ e) ^ 2 / (2 ^ P * 2 ^ w) ^ 2 -/ field_simp
  have e2 : guess = T * (2 ^ w) ^ 2 / 2 ^ ((P + w) * 2) := by rw [hT, pow_mul, pow_add]; /-> ⊢ ↑T / (2 ^ P) ^ 2 = ↑T * (2 ^ w) ^ 2 / (2 ^ P * 2 ^ w) ^ 2 -/ field_simp
  generalize (2 : ℝ) ^ ((P + w) * 2) = S at *
  --> S : ℝ;  h : ↑x / S * 2 ^ s ≤ -Real.log (↑U / 2 ^ P) ∧ -Real.log (↑U / 2 ^ P) ≤ (↑x + ↑d) / S * 2 ^ s
  --> k2 : ↑a * S + (S + 410 * ↑m ^ 2) * 10 ^ D ≤ (↑T * (2 ^ w) ^ 2 + ↑x * 2 ^ s) * 10 ^ D
  --> k3 : (↑T * (2 ^ w) ^ 2 + (↑x + ↑d) * 2 ^ s + 420 * ↑m ^ 2) * 10 ^ D < (↑b + 10 ^ D) * S;  S0 : 0 < S
  --> e1 : (eps * growth) ^ 2 = ↑m ^ 2 / S;  e2 : guess = ↑T * (2 ^ w) ^ 2 / S
  refine conclusion F (residues F) ?_ ?_ ?_ <;> rw [sci]
  --> ⊢ ↑a / 10 ^ D ≤ target
  · rw [ht, div_le_div_iff₀ (by positivity) (by positivity)]; /-> ⊢ ↑a * 2 ^ 20 ≤ ↑t * 10 ^ D -/ linarith only [k1]
  --> ⊢ ↑a / 10 ^ D ≤ guess - 1 - Real.log inverse - 410 * (eps * growth) ^ 2
  · refine le_trans ?_ (show (T * (2 ^ w) ^ 2 - S + x * 2 ^ s - 410 * m ^ 2) / S ≤ _ by
      rw [e1, e2, hU]; /-> ⊢ … ≤ ↑T * (2 ^ w) ^ 2 / S - 1 - Real.log (↑U / 2 ^ P) - 410 * (↑m ^ 2 / S) -/ linear_combination h.1 - div_self S0.ne')
    --> ⊢ ↑a / 10 ^ D ≤ (↑T * (2 ^ w) ^ 2 - S + ↑x * 2 ^ s - 410 * ↑m ^ 2) / S
    rw [div_le_div_iff₀ (by positivity) S0]; /-> ⊢ ↑a * S ≤ (↑T * (2 ^ w) ^ 2 - S + ↑x * 2 ^ s - 410 * ↑m ^ 2) * 10 ^ D -/ linarith only [k2]
  --> ⊢ guess - 1 - Real.log inverse + 420 * (eps * growth) ^ 2 < ↑b / 10 ^ D
  · refine lt_of_le_of_lt (show _ ≤ (T * (2 ^ w) ^ 2 - S + (x + d) * 2 ^ s + 420 * m ^ 2) / S by
      rw [e1, e2, hU]; linear_combination h.2 + div_self S0.ne') ?_
    --> ⊢ (↑T * (2 ^ w) ^ 2 - S + (↑x + ↑d) * 2 ^ s + 420 * ↑m ^ 2) / S < ↑b / 10 ^ D
    rw [div_lt_div_iff₀ S0 (by positivity)]; /-> ⊢ (↑T * (2 ^ w) ^ 2 - S + (↑x + ↑d) * 2 ^ s + 420 * ↑m ^ 2) * 10 ^ D < ↑b * S -/ linarith only [k3]

set_option exponentiation.threshold 200000
lemma inverse_eq : inverse = (841765418839855767319986…(10197 characters) : ℕ) / 2 ^ prec := by
  rw [inverse, ulp]; congr 1
  simp only [nu, sum_range_succ, sum_range_zero]
  norm_num [lit]
lemma guess_eq : guess = (768782534653674614306184…(20397 characters) : ℕ) / (2 ^ prec) ^ 2 := by
  rw [guess, ulp]; congr 1
  simp only [nu, nt, sum_range_succ, sum_range_zero]
  norm_num [lit]

end Onsager
end

theorem main : Facts → Claim (4.135675579839574800095532…(20342 characters)) ∧ ¬Claim (4.135675579839574800095532…(20342 characters)) :=
  fun F => Onsager.decimals F Numerics.prec _ _ 33802 17 _ 274 256 _ _ _ _ 4337181 Onsager.inverse_eq Onsager.guess_eq
    Numerics.eps.eq_1 Numerics.growth.eq_1 (by norm_num [Numerics.target])
    (Onsager.log_between _ _ 272474185657549565344882…(20441 characters) 274 256 2000 (by decide +kernel)) 15914343565113172548972231940698266883214596825515126958094847260581103904401068017057792 (by decide +kernel)
```
